# Confined BeBH₂²⁺: bounds proved in Lean

## Problem

I want rigorous lower and upper bounds on the ground-state energy of the cluster BeBH₂²⁺ under confinement, in hartree. A hard wall, on which the wave function vanishes, keeps the electrons inside a box about the origin, where |x|, |y| and |z| are below 1.8, 3.1 and 7.5 bohr. Otherwise the Hamiltonian is the nonrelativistic Coulomb one, with fixed point nuclei, and the energy includes their repulsion. The Lean file below gives their positions in bohr.

## Result

The exact value is between -39.19945 and -38.8765. The bounds differ by 0.82% of the size of the lower one.

## The claim in Lean 4

```lean
import Mathlib

open MeasureTheory

abbrev Space := EuclideanSpace ℝ (Fin 3)

/-- `N` quantum particles: their masses, their potential energy, and a condition on their wave function. -/
structure Particles (N : ℕ) where
  mass : Fin N → ℝ
  potential : (Fin N → Space) → ℝ
  Allowed : ((Fin N → Space) → ℝ) → Prop

def Particles.IsState {N : ℕ} (S : Particles N) (ψ : (Fin N → Space) → ℝ) : Prop :=
  ContDiff ℝ (⊤ : ℕ∞) ψ ∧ HasCompactSupport ψ ∧ S.Allowed ψ ∧ ∫ x, ψ x ^ 2 = 1

noncomputable def kinetic {N : ℕ} (mass : Fin N → ℝ) (ψ : (Fin N → Space) → ℝ)
    (x : Fin N → Space) : ℝ :=
  ∑ i, ∑ k, fderiv ℝ ψ x (Pi.single i (EuclideanSpace.single k 1)) ^ 2 / (2 * mass i)

noncomputable def Particles.energy {N : ℕ} (S : Particles N) (ψ : (Fin N → Space) → ℝ) : ℝ :=
  ∫ x, (kinetic S.mass ψ x + S.potential x * ψ x ^ 2)

noncomputable def Particles.groundEnergy {N : ℕ} (S : Particles N) : ℝ :=
  sInf (S.energy '' {ψ | S.IsState ψ})

/-- The Pauli principle for electrons, of which the first `up` have spin up and the rest spin down. -/
def Pauli {N : ℕ} (up : ℕ) (ψ : (Fin N → Space) → ℝ) : Prop :=
  ∀ i j : Fin N, i ≠ j → (i.val < up ↔ j.val < up) → ∀ x, ψ (x ∘ Equiv.swap i j) = -ψ x

/-- The Coulomb energy of electrons at `x`, among nuclei given as (charge, position). -/
noncomputable def coulomb {N : ℕ} (nuclei : List (ℝ × Space)) (x : Fin N → Space) : ℝ :=
  ∑ i, ((∑ j ∈ Finset.Iio i, 1 / ‖x i - x j‖) - (nuclei.map fun n => n.1 / ‖x i - n.2‖).sum)

/-- The Coulomb repulsion of the nuclei, with each pair counted once. -/
noncomputable def nuclearRepulsion : List (ℝ × Space) → ℝ
  | [] => 0
  | n :: rest => (rest.map fun m => n.1 * m.1 / ‖n.2 - m.2‖).sum + nuclearRepulsion rest

/-- `N` electrons, `up` of them with spin up, among fixed nuclei. -/
noncomputable def molecule (N up : ℕ) (nuclei : List (ℝ × Space)) : Particles N where
  mass _ := 1
  potential x := coulomb nuclei x + nuclearRepulsion nuclei
  Allowed := Pauli up

/-- The same particles, with a further condition on their wave function. -/
def Particles.restrict {N : ℕ} (S : Particles N) (P : ((Fin N → Space) → ℝ) → Prop) : Particles N :=
  { S with Allowed := fun ψ => S.Allowed ψ ∧ P ψ }

/-- The same particles, with `V` added to their potential energy. -/
def Particles.perturb {N : ℕ} (S : Particles N) (V : (Fin N → Space) → ℝ) : Particles N :=
  { S with potential := fun x => S.potential x + V x }

/-- The energy levels, by the min-max principle. They are counted from 0, with multiplicity. -/
noncomputable def Particles.level {N : ℕ} (S : Particles N) (k : ℕ) : ℝ :=
  sInf {E | ∃ ψ : Fin (k + 1) → (Fin N → Space) → ℝ, ∀ c : Fin (k + 1) → ℝ, ∑ a, c a ^ 2 = 1 →
    S.IsState (∑ a, c a • ψ a) ∧ S.energy (∑ a, c a • ψ a) ≤ E}

noncomputable def mean {N : ℕ} (f ψ : (Fin N → Space) → ℝ) : ℝ :=
  ∫ x, f x * ψ x ^ 2

/-- The value of `A` in the ground state, or its least value if there are several: the lower limit of
`A ψ` as the energy of `ψ` tends to the lowest. -/
noncomputable def Particles.groundValue {N : ℕ} (S : Particles N) (A : ((Fin N → Space) → ℝ) → ℝ) : ℝ :=
  sSup {a | ∃ ε > 0, ∀ ψ, S.IsState ψ → S.energy ψ ≤ S.groundEnergy + ε → a ≤ A ψ}

/-- The same particles, kept inside `region` by a hard wall. -/
def Particles.confine {N : ℕ} (S : Particles N) (region : Set Space) : Particles N :=
  S.restrict fun ψ => ∀ x, ψ x ≠ 0 → ∀ i, x i ∈ region

noncomputable def nuclei : List (ℝ × Space) :=
  [(5, !₂[0, 0, -1.789]), (4, !₂[0, 0, 1.921]), (1, !₂[0, 0, -4.046]),
   (1, !₂[0, 0, 5.308])]

def region : Set Space :=
  {r | |r 0| < 1.8 ∧ |r 1| < 3.1 ∧ |r 2| < 7.5}

noncomputable def quantity : ℝ :=
  ((molecule 9 5 nuclei).confine region).groundEnergy

def Claim (bound : ℝ) : Prop :=
  bound ≤ quantity
```

## Numerical facts

These assertions were checked in ball arithmetic. The proof assumes them, as the proposition `Facts` about exact real numbers, with their definitions in the namespace `Numerics`. A body of `...` stands for an array in the certificate.

```python
bits = 64
def ndl(i: Nat, j: Nat) -> Real:
    return real(1) if i==j else 0
def nsg(i: Nat) -> Real:
    return (-1)**i
def ncz(d: Nat, a: Nat) -> Real:
    return (5 if a==0 else 4 if a==1 else real(1)) if d==2 else 1
def ncp(d: Nat, a: Nat) -> Real:
    return (-1.789 if a==0 else 1.921 if a==1 else -4.046 if a==2 else 5.308) if d==2 else 0
def ncn(d: Nat) -> Nat:
    return 4 if d==2 else 1
def nGI(a: Real, x: Real) -> Real:
    return sqrt(pi)/(2*sqrt(a))*erf(sqrt(a)*x)
def nEN() -> Real:
    return 20/3.71+5/2.257+5/7.097+4/5.967+4/3.387+1/9.354
def nod(a: Nat, b: Nat, c: Nat, d: Nat) -> Nat:
    return (a+b+c+d)%2+(a//2+b//2+c//2+d//2)%2
def nlam() -> Real: ...
assert 0<=nlam()  # lam
def fuK_() -> Nat: ...
fuK = fuK_()
def fun_() -> Nat: ...
fun = fun_()
def fuw(i: Nat) -> Real: ...
def fue(i: Nat) -> Real: ...
def fud() -> Real: ...
def fus() -> Real: ...
@table(fuK)
def fua(k: Nat) -> Real:
    return exp(fue(k))
def fuS(r: Real) -> Real:
    return sum(fuw(k)*exp(-fua(k)*r**2) for k in range(fuK))
def fux(i: Nat) -> Real:
    return fud()*exp(i*fus())
assert 0<fud() and 17<fux(fun)  # fu0
assert all(0<=fuw(k) for k in range(fuK))  # fu1
assert all(1/fux(i)-fud()/fux(i+1)**2<=fuS(fux(i+1)) for i in range(fun))  # fu2
def feK_() -> Nat: ...
feK = feK_()
def fen_() -> Nat: ...
fen = fen_()
def few(i: Nat) -> Real: ...
def fee(i: Nat) -> Real: ...
def fed() -> Real: ...
def fes() -> Real: ...
@table(feK)
def fea(k: Nat) -> Real:
    return exp(fee(k))
def feS(r: Real) -> Real:
    return sum(few(k)*exp(-fea(k)*r**2) for k in range(feK))
def fex(i: Nat) -> Real:
    return fed()*exp(i*fes())
assert 0<fed() and 17<fex(fen)  # fe0
assert all(0<=few(k) for k in range(feK))  # fe1
assert all(1/fex(i)-fed()/fex(i+1)**2<=feS(fex(i+1)) for i in range(fen))  # fe2
def flK_() -> Nat: ...
flK = flK_()
def fln_() -> Nat: ...
fln = fln_()
def flw(i: Nat) -> Real: ...
def fle(i: Nat) -> Real: ...
def fld() -> Real: ...
def fls() -> Real: ...
@table(flK)
def fla(k: Nat) -> Real:
    return exp(fle(k))
def flS(r: Real) -> Real:
    return sum(flw(k)*exp(-fla(k)*r**2) for k in range(flK))
def flx(i: Nat) -> Real:
    return fld()*exp(i*fls())
assert 0<fld() and 17<flx(fln)  # fl0
assert all(0<=flw(k) for k in range(flK))  # fl1
assert flS(0)<=1/fld() and all(flS(flx(i))<=1/flx(i+1) for i in range(fln))  # fl2
def frK_() -> Nat: ...
frK = frK_()
def frn_() -> Nat: ...
frn = frn_()
def frw(i: Nat) -> Real: ...
def fre(i: Nat) -> Real: ...
def frd() -> Real: ...
def frs() -> Real: ...
@table(frK)
def fra(k: Nat) -> Real:
    return fre(k)
def frS(r: Real) -> Real:
    return sum(frw(k)*exp(-fra(k)*r**2) for k in range(frK))
def frx(i: Nat) -> Real:
    return frd()*exp(i*frs())
assert 0<frd() and 17<frx(frn)  # fr0
assert all(0<=fra(k) and 0<=-frw(k)*fra(k) for k in range(frK))  # fr1
assert frd()+0.00000001<=frS(0) and all(frx(i+1)+0.00000001<=frS(frx(i)) for i in range(frn))  # fr2
def lka() -> Real:
    return 1/2+-1*(44*fud()+18*real(0))
def uka() -> Real:
    return 1/2+1*(44*real(0)+18*fed())
def d2n_() -> Nat: ...
d2n = d2n_()
def d2m_() -> Nat: ...
d2m = d2m_()
def d2x(i: Nat) -> Real: ...
def d2s(i: Nat, j: Nat) -> Real: ...
def d2e(i: Nat, j: Nat) -> Real: ...
def d2sl(i: Nat, j: Nat) -> Real: ...
def d2T(i: Nat, j: Nat) -> Real: ...
def d2G(i: Nat, j: Nat, k: Nat) -> Real: ...
def d2Y(i: Nat, j: Nat, k: Nat) -> Real: ...
def d2ga(i: Nat) -> Real: ...
@table(d2n)
def d2h(c: Nat) -> Real:
    return d2x(c+1)-d2x(c)
assert 0<d2n and d2x(0)==-d2x(d2n) and all(d2x(c)<d2x(c+1) for c in range(d2n))  # d2M
assert 7.5<=d2x(d2n)  # d2L
@table(fuK,d2n)
def d2I(k: Nat, c: Nat) -> Real:
    return sum(ncz(2,i)*(nGI(fua(k),d2x(c+1)-ncp(2,i))-nGI(fua(k),d2x(c)-ncp(2,i))) for i in range(ncn(2)))
@table(fuK,d2n)
def d2lo(k: Nat, c: Nat) -> Real:
    return sum(ncz(2,i)*exp(-fua(k)*max(d2x(c+1)-ncp(2,i),ncp(2,i)-d2x(c))**2) for i in range(ncn(2)))
@table(fuK,d2n)
def d2hi(k: Nat, c: Nat) -> Real:
    return sum(ncz(2,i)*exp(-fua(k)*max(0,max(d2x(c)-ncp(2,i),ncp(2,i)-d2x(c+1)))**2) for i in range(ncn(2)))
@table(d2n)
def d2La(c: Nat) -> Real:
    return sum(fuw(k)*(d2hi(k,c)+d2sl(k,c)) for k in range(fuK))
assert psd(d2m,lambda i,j: ndl(i,j)-sum(d2s(i,c)*d2h(c)*d2s(j,c) for c in range(d2n)))  # d2B
assert all(0<=d2ga(k) and all(0<d2sl(k,c) for c in range(d2n)) and (psd(d2m,lambda i,j: d2G(k,i,j)) and all(d2G(k,i,j)==d2G(k,j,i) for i in range(d2m) for j in range(d2m))) and psd(d2m,lambda i,j: d2ga(k)*ndl(i,j)-d2G(k,i,j)) for k in range(fuK))  # d2P0
@table(fuK,d2m,d2n)
def d2sg(k: Nat, i: Nat, c: Nat) -> Real:
    return sum(d2Y(k,l,i)*d2s(l,c) for l in range(d2m))
@table(fuK,d2n)
def d2A1(k: Nat, c: Nat) -> Real:
    return d2I(k,c)+((d2lo(k,c)+d2hi(k,c))*d2I(k,c)-d2lo(k,c)*d2hi(k,c)*d2h(c))/d2sl(k,c)
@table(fuK,d2m,d2n)
def d2A2(k: Nat, i: Nat, c: Nat) -> Real:
    return d2A1(k,c)*d2e(i,c)-2*(d2h(c)+d2I(k,c)/d2sl(k,c))*d2sg(k,i,c)
@table(fuK,d2n)
def d2A3(k: Nat, c: Nat) -> Real:
    return d2h(c)/d2sl(k,c)
assert all(psd(d2m,lambda i,j: d2G(k,i,j)-2*d2Y(k,i,j)-sum(d2A2(k,i,c)*d2e(j,c)+d2A3(k,c)*(d2sg(k,i,c)*d2sg(k,j,c)) for c in range(d2n))) for k in range(fuK))  # d2P1
assert all(0<=d2La(c) and 0<lka()-d2La(c)*d2h(c)**2/8 for c in range(d2n))  # d2K0
assert psd(d2m,lambda i,j: d2T(i,j)) and all(d2T(i,j)==d2T(j,i) for i in range(d2m) for j in range(d2m))  # d2K1
def d2r(c: Nat) -> Real:
    return d2h(c)/(2*(lka()-d2La(c)*d2h(c)**2/8))
def d2q(j: Nat) -> Real:
    return 1/((0 if j==0 else d2r(j-1))+(d2r(j) if j<d2n else 0))
@table(d2m,d2m)
def d2T2(i: Nat, j: Nat) -> Real:
    return d2T(i,j)+sum(d2La(c)*d2h(c)*(d2e(i,c)*d2e(j,c)) for c in range(d2n))
@table(d2n,d2m)
def d2hs(a: Nat, i: Nat) -> Real:
    return d2s(i,a)*d2h(a)
@table(d2n,d2m)
def d2U(b: Nat, i: Nat) -> Real:
    return 2*(d2La(b)*d2h(b)*d2e(i,b))-sum(d2T2(i,j)*d2hs(b,j) for j in range(d2m))
assert psd(d2n,lambda a,b: (d2q(a)+d2q(a+1) if a==b else -2*d2q(b) if b==a+1 else 0)-d2La(a)*d2h(a)*ndl(a,b)+sum(d2hs(a,i)*d2U(b,i) for i in range(d2m)))  # d2K2
def d1n_() -> Nat: ...
d1n = d1n_()
def d1m_() -> Nat: ...
d1m = d1m_()
def d1x(i: Nat) -> Real: ...
def d1s(i: Nat, j: Nat) -> Real: ...
def d1e(i: Nat, j: Nat) -> Real: ...
def d1sl(i: Nat, j: Nat) -> Real: ...
def d1T(i: Nat, j: Nat) -> Real: ...
def d1G(i: Nat, j: Nat, k: Nat) -> Real: ...
def d1Y(i: Nat, j: Nat, k: Nat) -> Real: ...
def d1ga(i: Nat) -> Real: ...
@table(d1n)
def d1h(c: Nat) -> Real:
    return d1x(c+1)-d1x(c)
assert 0<d1n and d1x(0)==-d1x(d1n) and all(d1x(c)<d1x(c+1) for c in range(d1n))  # d1M
assert 3.1<=d1x(d1n)  # d1L
@table(fuK,d1n)
def d1I(k: Nat, c: Nat) -> Real:
    return sum(ncz(1,i)*(nGI(fua(k),d1x(c+1)-ncp(1,i))-nGI(fua(k),d1x(c)-ncp(1,i))) for i in range(ncn(1)))
@table(fuK,d1n)
def d1lo(k: Nat, c: Nat) -> Real:
    return sum(ncz(1,i)*exp(-fua(k)*max(d1x(c+1)-ncp(1,i),ncp(1,i)-d1x(c))**2) for i in range(ncn(1)))
@table(fuK,d1n)
def d1hi(k: Nat, c: Nat) -> Real:
    return sum(ncz(1,i)*exp(-fua(k)*max(0,max(d1x(c)-ncp(1,i),ncp(1,i)-d1x(c+1)))**2) for i in range(ncn(1)))
@table(d1n)
def d1La(c: Nat) -> Real:
    return sum(fuw(k)*d2ga(k)*(d1hi(k,c)+d1sl(k,c)) for k in range(fuK))
# Left out here: 57 repetitive lines, which define d1sg, d1A1, d1A2, d1A3, d1r, d1q, d1T2, d1hs, d1U, d0n_, d0m_, d0x and more.

@table(d0n)
def d0La(c: Nat) -> Real:
    return sum(fuw(k)*d2ga(k)*d1ga(k)*(d0hi(k,c)+d0sl(k,c)) for k in range(fuK))
# Left out here: 31 repetitive lines, which define d0sg, d0A1, d0A2, d0A3, d0r, d0q, d0T2, d0hs, d0U.

def cq_() -> Nat: ...
cq = cq_()
def cub(i: Nat) -> Nat: ...
def cmb(i: Nat) -> Nat: ...
def cP(i: Nat, j: Nat) -> Real: ...
def cE(i: Nat, j: Nat) -> Real: ...
def cTh(i: Nat, j: Nat) -> Real: ...
def cMh(i: Nat, j: Nat) -> Real: ...
def cGh(i: Nat, j: Nat, k: Nat) -> Real: ...
def cep(i: Nat, j: Nat) -> Real: ...
def cT(u: Nat, v: Nat) -> Real:
    return d0T(u//d1m,v//d1m)*ndl(u%d1m,v%d1m)+ndl(u//d1m,v//d1m)*d1T(u%d1m,v%d1m)
def cG(k: Nat, u: Nat, v: Nat) -> Real:
    return d0G(k,u//d1m,v//d1m)*d1G(k,u%d1m,v%d1m)
@table(d0m*d1m,d0m*d1m)
def cTt(u: Nat, v: Nat) -> Real:
    return cT(u,v)
def cN(k: Nat, u: Nat, v: Nat) -> Real:
    return cG(k,u,v)+cep(k,cub(u))*cTt(u,v)
@table(fuK,cq,d0m*d1m)
def cEN(k: Nat, a: Nat, v: Nat) -> Real:
    return sum(cE(a,u)*cN(k,v,u) if cub(u)==cmb(a) else 0 for u in range(d0m*d1m)) if cub(v)==cmb(a) else 0
@table(fuK,cq,cq)
def cEE(k: Nat, a: Nat, b: Nat) -> Real:
    return sum(cEN(k,a,u)*cE(b,u) for u in range(d0m*d1m))+0.000003*cep(k,cmb(a))*cTh(a,b) if cmb(a)==cmb(b) else 0
@table(fuK,d0m*d1m,cq)
def cX(k: Nat, v: Nat, a: Nat) -> Real:
    return sum(cEE(k,a,b)*cP(b,v) for b in range(cq))-2*cEN(k,a,v) if cub(v)==cmb(a) else 0
def cst(i: Nat) -> Nat: ...
def cR(k: Nat, u: Nat, v: Nat) -> Real:
    return cN(k,u,v)+sum(cP(cst(cub(u))+a,u)*cX(k,v,cst(cub(u))+a) for a in range(cst(cub(u)+1)-cst(cub(u)))) if cub(u)==cub(v) else 0
@table(d0m*d1m,cq)
def cPt(u: Nat, a: Nat) -> Real:
    return cP(a,u)
@table(fuK,d0m*d1m,cq)
def cGP(k: Nat, j: Nat, a: Nat) -> Real:
    return sum(-cGh(k,a,b)*cPt(j,b) for b in range(cq))
@table(d0m*d1m,cq)
def cTP(j: Nat, a: Nat) -> Real:
    return sum(cTh(a,b)*cP(b,j) for b in range(cq))
@table(d0m*d1m,cq)
def cMP(j: Nat, a: Nat) -> Real:
    return sum(cMh(a,b)*cP(b,j) for b in range(cq))
assert all(psd(d0m*d1m,lambda i,j: cR(k,i,j)) and psd(d0m*d1m,lambda i,j: -cG(k,i,j)- -cR(k,i,j)-sum(cPt(i,a)*cGP(k,j,a) for a in range(cq))) for k in range(fuK))  # c1
assert psd(d0m*d1m,lambda i,j: cT(i,j)-sum(fuw(k)*d2ga(k)*cR(k,i,j) for k in range(fuK))-sum(cP(a,i)*cTP(j,a) for a in range(cq)))  # c2
assert psd(d0m*d1m,lambda i,j: ndl(i,j)-0-sum(cP(a,i)*cMP(j,a) for a in range(cq)))  # c3
def npe(a: Real, b: Real, c: Real, d: Real) -> Real:
    return exp(-(a*c/(a+c))*(b-d)**2)
def npc(a: Real, b: Real, c: Real, d: Real) -> Real:
    return (a*b+c*d)/(a+c)
def nga(a: Real, b: Real, x: Real) -> Real:
    return exp(-a*(x-b)**2)
def ng0(L: Real, a: Real, b: Real) -> Real:
    return nGI(a,L-b)-nGI(a,-L-b)
def nkA(p: Real, m: Real, b: Real, d: Real, x: Real) -> Real:
    return ((m-b)*(m-d)+1/(2*p))*nGI(p,x-m)-(x+m-b-d)/(2*p)*nga(p,m,x)
def nkI(L: Real, a: Real, b: Real, c: Real, d: Real) -> Real:
    return 4*a*c*npe(a,b,c,d)*(nkA(a+c,npc(a,b,c,d),b,d,L)-nkA(a+c,npc(a,b,c,d),b,d,-L))
def nvI(L: Real, a: Real, b: Real, c: Real, d: Real, k: Real, e: Real) -> Real:
    return npe(a,b,c,d)*(npe(a+c,npc(a,b,c,d),k,e)*ng0(L,a+c+k,npc(a+c,npc(a,b,c,d),k,e)))
def ng2(k: Real, p: Real, m: Real, q: Real, n: Real) -> Real:
    z = p*q+k*(p+q)
    return pi/sqrt(z)*exp(-(k*p*q/z)*(m-n)**2)
def ntc(L: Real, j: Nat) -> Real:
    return 1 if j==0 else -(1/(1+nga(100000000,L,-L)))
def nta(j: Nat) -> Real:
    return real(0) if j==0 else 100000000
def ntb(L: Real, j: Nat) -> Real:
    return L if j==1 else -L
def l0n_() -> Nat: ...
l0n = l0n_()
def l0np_() -> Nat: ...
l0np = l0np_()
def l0t(i: Nat) -> Nat: ...
def l0p(i: Nat) -> Nat: ...
def l0Pi(i: Nat, j: Nat) -> Nat: ...
def l0Pa(i: Nat) -> Nat: ...
def l0Pb(i: Nat) -> Nat: ...
assert all((l0Pa(l0Pi(i,j))==i and l0Pb(l0Pi(i,j))==j) or (l0Pa(l0Pi(i,j))==j and l0Pb(l0Pi(i,j))==i) for i in range(l0n) for j in range(l0n))  # l0PPI
def l0m_() -> Nat: ...
l0m = l0m_()
def l0F(i: Nat, j: Nat) -> Real: ...
def l0X(i: Nat) -> Real: ...
def l0W(i: Nat, j: Nat) -> Real: ...
@table(l0n,d0n)
def l0f(i: Nat, c: Nat) -> Real:
    return sum(l0F(i,j)*d0s(j,c) for j in range(d0m))
def l0Or(i: Nat, j: Nat) -> Real:
    return sum(l0f(i,c)*d0h(c)*l0f(j,c) for c in range(d0n))
assert all(all(0<=l0W(c,a) for a in range(l0m)) and sum(l0W(c,a) for a in range(l0m))==1 and sum(l0W(c,a)*l0X(a) for a in range(l0m))==d0x(c) for c in range(d0n+1))  # l0Pb
assert all(abs(l0X(a))<=1.9 for a in range(l0m))  # l0Xb
@table(l0m,d0n)
def l0w(a: Nat, c: Nat) -> Real:
    return (l0W(c,a)+l0W(c+1,a))*d0h(c)/2
@table(l0np,d0n)
def l0ff(u: Nat, c: Nat) -> Real:
    return l0f(l0Pa(u),c)*l0f(l0Pb(u),c)
@table(l0np,l0m)
def l0H(u: Nat, a: Nat) -> Real:
    return sum(l0w(a,c)*l0ff(u,c) for c in range(d0n))
@table(frK,l0m,l0m)
def l0E(k: Nat, a: Nat, b: Nat) -> Real:
    return exp(-fra(k)*(l0X(a)-l0X(b))**2)
@table(frK,l0np,l0m)
def l0EH(k: Nat, v: Nat, a: Nat) -> Real:
    return sum(l0E(k,a,b)*l0H(v,b) for b in range(l0m))
def l0Jr(u: Nat, v: Nat, k: Nat) -> Real:
    return sum(l0H(u,a)*l0EH(k,v,a) for a in range(l0m))
assert all(d0h(d0n-1-c)==d0h(c) for c in range(d0n)) and all(l0X(l0m-1-a)==-l0X(a) for a in range(l0m)) and all(l0W(d0n-c,l0m-1-a)==l0W(c,a) for c in range(d0n+1) for a in range(l0m)) and all(l0F(i,j)*d0s(j,d0n-1-c)==nsg(l0p(i))*(l0F(i,j)*d0s(j,c)) for i in range(l0n) for j in range(d0m) for c in range(d0n))  # l0Sy
@table(l0n,l0n)
def l0O(i: Nat, j: Nat) -> Real:
    return 0 if (l0p(i)+l0p(j))%2==1 else l0Or(i,j)
@table(l0np,l0np,frK)
def l0J(u: Nat, v: Nat, k: Nat) -> Real:
    return 0 if (l0p(l0Pa(u))+l0p(l0Pb(u))+(l0p(l0Pa(v))+l0p(l0Pb(v))))%2==1 else l0Jr(u,v,k)
# Left out here: 51 repetitive lines, which define l1n_, l1np_, l1t, l1p, l1Pi, l1Pa, l1Pb, l1m_, l1F, l1X, l1W, l1f and more.

def l2p(i: Nat) -> Nat:
    return 0
# Left out here: 39 repetitive lines, which define l2Pi, l2Pa, l2Pb, l2m_, l2F, l2X, l2W, l2f, l2Or, l2w, l2ff, l2H and more.

def lN_() -> Nat: ...
lN = lN_()
def lM_() -> Nat: ...
lM = lM_()
def lso(i: Nat) -> Nat: ...
def lQi(i: Nat, j: Nat) -> Nat: ...
def lQa(i: Nat) -> Nat: ...
def lQb(i: Nat) -> Nat: ...
def lD(i: Nat, j: Nat) -> Real: ...
def llab(i: Nat) -> Nat: ...
def lloc(i: Nat) -> Nat: ...
def lcnt(i: Nat) -> Nat: ...
def lidx(i: Nat, j: Nat) -> Nat: ...
assert all(llab(u)<4 and lloc(u)<lcnt(llab(u)) and lidx(llab(u),lloc(u))==u for u in range(lN)) and all(lidx(b,i)<lN and llab(lidx(b,i))==b and lloc(lidx(b,i))==i for b in range(4) for i in range(lcnt(b)))  # lPt
def lPi(i: Nat, j: Nat) -> Nat: ...
def lPa(i: Nat) -> Nat: ...
def lPb(i: Nat) -> Nat: ...
assert all((lPa(lPi(i,j))==i and lPb(lPi(i,j))==j) or (lPa(lPi(i,j))==j and lPb(lPi(i,j))==i) for i in range(lN) for j in range(lN))  # lPPI
def lAi(i: Nat, j: Nat) -> Nat: ...
def lAa(i: Nat) -> Nat: ...
def lAb(i: Nat) -> Nat: ...
assert all((lAa(lAi(i,j))==i and lAb(lAi(i,j))==j) or (lAa(lAi(i,j))==j and lAb(lAi(i,j))==i) for i in range(lM) for j in range(lM))  # lAPI
assert all(l0t(p)<l0n and l1t(p)<l1n and l2t(p)<l2n and llab(p)//2==l0p(l0t(p)) and llab(p)%2==l1p(l1t(p)) for p in range(lN))  # lt
assert all(lQa(lQi(p,a))==p and lQb(lQi(p,a))==a for p in range(lN) for a in range(lM))  # lQ
@table(lN,lN)
def lO(p: Nat, q: Nat) -> Real:
    return l0O(l0t(p),l0t(q))*l1O(l1t(p),l1t(q))*l2O(l2t(p),l2t(q))
@table(lM,lN)
def lOD(j: Nat, p: Nat) -> Real:
    return sum(lD(j,q)*lO(p,q) for q in range(lN))
@table(lM,lM)
def lS(i: Nat, j: Nat) -> Real:
    return sum(lD(i,p)*lOD(j,p) for p in range(lN))
@table(lM,lM)
def lL(i: Nat, j: Nat) -> Real:
    return (lS(i,j)-sum(lL(i,k)*lL(j,k) for k in range(j)))/lL(j,j) if j<i else sqrt(lS(i,j)-sum(lL(i,k)*lL(i,k) for k in range(j))) if j==i else 0
@table(lM,lN)
def lC(i: Nat, p: Nat) -> Real:
    return (lD(i,p)-sum(lL(i,k)*lC(k,p) for k in range(i)))/lL(i,i)
assert all(0<lL(i,i) for i in range(lM))  # lL
assert all(lso(a)<4 and all(llab(p)==lso(a) or lC(a,p)==0 for p in range(lN)) for a in range(lM))  # lC
def u0n_() -> Nat: ...
u0n = u0n_()
def u0np_() -> Nat: ...
u0np = u0np_()
def u0t(i: Nat) -> Nat: ...
def u0p(i: Nat) -> Nat: ...
def u0Pi(i: Nat, j: Nat) -> Nat: ...
def u0Pa(i: Nat) -> Nat: ...
def u0Pb(i: Nat) -> Nat: ...
assert all((u0Pa(u0Pi(i,j))==i and u0Pb(u0Pi(i,j))==j) or (u0Pa(u0Pi(i,j))==j and u0Pb(u0Pi(i,j))==i) for i in range(u0n) for j in range(u0n))  # u0PPI
def u0l(i: Nat) -> Nat: ...
def u0c(i: Nat, j: Nat) -> Real: ...
def u0e(i: Nat, j: Nat) -> Real: ...
def u0b(i: Nat, j: Nat) -> Real: ...
@table(u0n,9)
def u0a(i: Nat, l: Nat) -> Real:
    return exp(u0e(i,l))
@table(u0n,27)
def u0C(i: Nat, u: Nat) -> Real:
    return u0c(i,u//3)*ntc(1.8,u%3)*npe(u0a(i,u//3),u0b(i,u//3),nta(u%3),ntb(1.8,u%3))
@table(u0n,27)
def u0A(i: Nat, u: Nat) -> Real:
    return u0a(i,u//3)+nta(u%3)
@table(u0n,27)
def u0B(i: Nat, u: Nat) -> Real:
    return npc(u0a(i,u//3),u0b(i,u//3),nta(u%3),ntb(1.8,u%3))
def u0v(i: Nat, j: Nat, k: Real, e: Real) -> Real:
    return sum(u0C(i,u)*sum(u0C(j,v)*nvI(1.8,u0A(i,u),u0B(i,u),u0A(j,v),u0B(j,v),k,e) for v in range(u0l(j)*3)) for u in range(u0l(i)*3))
def u0Or(i: Nat, j: Nat) -> Real:
    return u0v(i,j,0,0)
@table(u0n,u0n,flK)
def u0V(i: Nat, j: Nat, k: Nat) -> Real:
    return sum(ncz(0,a)*u0v(i,j,fla(k),ncp(0,a)) for a in range(ncn(0)))
@table(u0n,u0n)
def u0K(i: Nat, j: Nat) -> Real:
    return sum(u0C(i,u)*sum(u0C(j,v)*nkI(1.8,u0A(i,u),u0B(i,u),u0A(j,v),u0B(j,v)) for v in range(u0l(j)*3)) for u in range(u0l(i)*3))
@table(u0n,u0n,9,9)
def u0qe(i: Nat, j: Nat, x: Nat, y: Nat) -> Real:
    return npe(u0a(i,x),u0b(i,x),u0a(j,y),u0b(j,y))
@table(u0n,u0n,9,9)
def u0qc(i: Nat, j: Nat, x: Nat, y: Nat) -> Real:
    return npc(u0a(i,x),u0b(i,x),u0a(j,y),u0b(j,y))
def u0Jr(u: Nat, v: Nat, k: Nat) -> Real:
    i = u0Pa(u)
    j = u0Pb(u)
    l = u0Pa(v)
    m = u0Pb(v)
    return sum(u0c(i,x)*sum(u0c(j,y)*sum(u0c(l,z)*sum(u0c(m,w)*(u0qe(i,j,x,y)*u0qe(l,m,z,w)*ng2(fea(k),u0a(i,x)+u0a(j,y),u0qc(i,j,x,y),u0a(l,z)+u0a(m,w),u0qc(l,m,z,w))) for w in range(u0l(m))) for z in range(u0l(l))) for y in range(u0l(j))) for x in range(u0l(i)))
assert all(u0c(i,u0l(i)-1-l)==nsg(u0p(i))*u0c(i,l) and u0e(i,u0l(i)-1-l)==u0e(i,l) and u0b(i,u0l(i)-1-l)==-u0b(i,l) for i in range(u0n) for l in range(u0l(i)))  # u0Sy
@table(u0n,u0n)
def u0O(i: Nat, j: Nat) -> Real:
    return 0 if (u0p(i)+u0p(j))%2==1 else u0Or(i,j)
@table(u0np,u0np,feK)
def u0J(u: Nat, v: Nat, k: Nat) -> Real:
    return 0 if (u0p(u0Pa(u))+u0p(u0Pb(u))+(u0p(u0Pa(v))+u0p(u0Pb(v))))%2==1 else u0Jr(u,v,k)
# Left out here: 60 repetitive lines, which define u1n_, u1np_, u1t, u1p, u1Pi, u1Pa, u1Pb, u1l, u1c, u1e, u1b, u1a and more.

def u2p(i: Nat) -> Nat:
    return 0
# Left out here: 49 repetitive lines, which define u2Pi, u2Pa, u2Pb, u2l, u2c, u2e, u2b, u2a, u2C, u2A, u2B, u2v and more.

uN = uN_()
def uM_() -> Nat: ...
uM = uM_()
def uso(i: Nat) -> Nat: ...
def uQi(i: Nat, j: Nat) -> Nat: ...
def uQa(i: Nat) -> Nat: ...
def uQb(i: Nat) -> Nat: ...
def uD(i: Nat, j: Nat) -> Real: ...
def ulab(i: Nat) -> Nat: ...
def uloc(i: Nat) -> Nat: ...
def ucnt(i: Nat) -> Nat: ...
def uidx(i: Nat, j: Nat) -> Nat: ...
assert all(ulab(u)<4 and uloc(u)<ucnt(ulab(u)) and uidx(ulab(u),uloc(u))==u for u in range(uN)) and all(uidx(b,i)<uN and ulab(uidx(b,i))==b and uloc(uidx(b,i))==i for b in range(4) for i in range(ucnt(b)))  # uPt
def uPi(i: Nat, j: Nat) -> Nat: ...
def uPa(i: Nat) -> Nat: ...
def uPb(i: Nat) -> Nat: ...
assert all((uPa(uPi(i,j))==i and uPb(uPi(i,j))==j) or (uPa(uPi(i,j))==j and uPb(uPi(i,j))==i) for i in range(uN) for j in range(uN))  # uPPI
def uAi(i: Nat, j: Nat) -> Nat: ...
def uAa(i: Nat) -> Nat: ...
def uAb(i: Nat) -> Nat: ...
assert all((uAa(uAi(i,j))==i and uAb(uAi(i,j))==j) or (uAa(uAi(i,j))==j and uAb(uAi(i,j))==i) for i in range(uM) for j in range(uM))  # uAPI
assert all(u0t(p)<u0n and u1t(p)<u1n and u2t(p)<u2n and ulab(p)//2==u0p(u0t(p)) and ulab(p)%2==u1p(u1t(p)) for p in range(uN))  # ut
assert all(uQa(uQi(p,a))==p and uQb(uQi(p,a))==a for p in range(uN) for a in range(uM))  # uQ
@table(uN,uN)
def uO(p: Nat, q: Nat) -> Real:
    return u0O(u0t(p),u0t(q))*u1O(u1t(p),u1t(q))*u2O(u2t(p),u2t(q))
@table(uM,uN)
def uOD(j: Nat, p: Nat) -> Real:
    return sum(uD(j,q)*uO(p,q) for q in range(uN))
@table(uM,uM)
def uS(i: Nat, j: Nat) -> Real:
    return sum(uD(i,p)*uOD(j,p) for p in range(uN))
@table(uM,uM)
def uL(i: Nat, j: Nat) -> Real:
    return (uS(i,j)-sum(uL(i,k)*uL(j,k) for k in range(j)))/uL(j,j) if j<i else sqrt(uS(i,j)-sum(uL(i,k)*uL(i,k) for k in range(j))) if j==i else 0
@table(uM,uN)
def uC(i: Nat, p: Nat) -> Real:
    return (uD(i,p)-sum(uL(i,k)*uC(k,p) for k in range(i)))/uL(i,i)
assert all(0<uL(i,i) for i in range(uM))  # uL
assert all(uso(a)<4 and all(ulab(p)==uso(a) or uC(a,p)==0 for p in range(uN)) for a in range(uM))  # uC
def lm_() -> Nat: ...
lm = lm_()
def lmi(i: Nat) -> Nat: ...
def lh(i: Nat, j: Nat) -> Real: ...
def lk(i: Nat, j: Nat) -> Real: ...
assert all(lmi(p)<cq and all(cP(lmi(p),u)==l0F(l0t(p),u//d1m)*l1F(l1t(p),u%d1m) for u in range(d0m*d1m)) for p in range(lN))  # b0
def blab(u: Nat) -> Nat:
    return cmb(u//d2m)
def bloc(i: Nat) -> Nat: ...
def bcnt(i: Nat) -> Nat: ...
def bidx(i: Nat, j: Nat) -> Nat: ...
assert all(blab(u)<4 and bloc(u)<bcnt(blab(u)) and bidx(blab(u),bloc(u))==u for u in range(cq*d2m)) and all(bidx(b,i)<cq*d2m and blab(bidx(b,i))==b and bloc(bidx(b,i))==i for b in range(4) for i in range(bcnt(b)))  # bPt
@table(lM,lN)
def bHC(a: Nat, q: Nat) -> Real:
    return sum(lh(a,b)*lC(b,q) for b in range(lM))
@table(lN,lN)
def bA(p: Nat, q: Nat) -> Real:
    return sum(lC(a,p)*bHC(a,q) for a in range(lM))+sum(lk(l,p)*lk(l,q) for l in range(lm))
def bB(p: Nat, v: Nat) -> Real:
    return l2F(l2t(p),v%d2m) if lmi(p)==v//d2m else 0
@table(cq*d2m,lN)
def bAB(v: Nat, p: Nat) -> Real:
    return sum(bA(p,q)*bB(q,v) for q in range(lN))
def bH(u: Nat, v: Nat) -> Real:
    a = u//d2m
    b = v//d2m
    y = u%d2m
    z = v%d2m
    return cTh(a,b)*ndl(y,z)+cMh(a,b)*d2T(y,z)+nlam()*(cMh(a,b)*ndl(y,z))-sum(fuw(k)*(cGh(k,a,b)*d2G(k,y,z)) for k in range(fuK))-sum(l2F(l2t(p),y)*bAB(v,p) if lmi(p)==a else 0 for p in range(lN))
assert all(cmb(a)==cmb(b) or (cTh(a,b)==0 and cMh(a,b)==0 and all(cGh(k,a,b)==0 for k in range(fuK))) for a in range(cq) for b in range(cq))  # b1
assert all(cmb(lmi(p))==blab(v) or bAB(v,p)==0 for v in range(cq*d2m) for p in range(lN))  # b2
assert all(psd(bcnt(b),lambda i,j: bH(bidx(b,i),bidx(b,j))) for b in range(4))  # b3
def lT0f(u: Nat, v: Nat) -> Real:
    u0 = l0Pi(l0t(lPa(u)),l0t(lPb(u)))
    u1 = l1Pi(l1t(lPa(u)),l1t(lPb(u)))
    u2 = l2Pi(l2t(lPa(u)),l2t(lPb(u)))
    v0 = l0Pi(l0t(lPa(v)),l0t(lPb(v)))
    v1 = l1Pi(l1t(lPa(v)),l1t(lPb(v)))
    v2 = l2Pi(l2t(lPa(v)),l2t(lPb(v)))
    return sum(frw(k)*(l0J(u0,v0,k)*l1J(u1,v1,k)*l2J(u2,v2,k)) for k in range(frK))
def lT0n_() -> Nat: ...
lT0n = lT0n_()
def lT0o(i: Nat) -> Nat: ...
def lT0l(i: Nat) -> Nat: ...
def lT0r(i: Nat) -> Nat: ...
@table(lT0n)
def lT0c(t: Nat) -> Nat:
    return t+lT0l(lT0r(t))-lT0o(lT0r(t))
@table(lT0n,16,16)
def lT0t(t: Nat, i: Nat, j: Nat) -> Real:
    return lT0f(lT0r(t)*16+i,lT0c(t)*16+j)
def lT0m(u: Nat, v: Nat) -> Real:
    t = lT0o(u//16)+v//16-lT0l(u//16)
    return lT0t(t,u%16,v%16) if lT0r(t)==u//16 and lT0c(t)==v//16 else lT0f(u,v)
def lG(u: Nat, v: Nat) -> Real:
    return lT0m(v,u) if u<v else lT0m(u,v)
def lT1f(u: Nat, v: Nat) -> Real:
    q = lQa(v)
    a = lQb(v)
    b = lso(a)
    return sum(lC(a,lidx(b,i))*lG(u,lPi(q,lidx(b,i))) for i in range(lcnt(b)))
def lT1n_() -> Nat: ...
lT1n = lT1n_()
def lT1o(i: Nat) -> Nat: ...
def lT1l(i: Nat) -> Nat: ...
def lT1r(i: Nat) -> Nat: ...
@table(lT1n)
def lT1c(t: Nat) -> Nat:
    return t+lT1l(lT1r(t))-lT1o(lT1r(t))
@table(lT1n,16,16)
def lT1t(t: Nat, i: Nat, j: Nat) -> Real:
    return lT1f(lT1r(t)*16+i,lT1c(t)*16+j)
def lT1m(u: Nat, v: Nat) -> Real:
    t = lT1o(u//16)+v//16-lT1l(u//16)
    return lT1t(t,u%16,v%16) if lT1r(t)==u//16 and lT1c(t)==v//16 else lT1f(u,v)
def lT2f(u: Nat, v: Nat) -> Real:
    c = lAa(v)
    a = lAb(v)
    b = lso(a)
    return sum(lC(a,lidx(b,i))*lT1m(u,lQi(lidx(b,i),c)) for i in range(lcnt(b)))
def lT2n_() -> Nat: ...
lT2n = lT2n_()
def lT2o(i: Nat) -> Nat: ...
def lT2l(i: Nat) -> Nat: ...
def lT2r(i: Nat) -> Nat: ...
@table(lT2n)
def lT2c(t: Nat) -> Nat:
    return t+lT2l(lT2r(t))-lT2o(lT2r(t))
@table(lT2n,16,16)
def lT2t(t: Nat, i: Nat, j: Nat) -> Real:
    return lT2f(lT2r(t)*16+i,lT2c(t)*16+j)
def lT2m(u: Nat, v: Nat) -> Real:
    t = lT2o(u//16)+v//16-lT2l(u//16)
    return lT2t(t,u%16,v%16) if lT2r(t)==u//16 and lT2c(t)==v//16 else lT2f(u,v)
def lT3f(u: Nat, v: Nat) -> Real:
    q = lQa(v)
    a = lQb(v)
    b = lso(a)
    return sum(lC(a,lidx(b,i))*lT2m(lPi(q,lidx(b,i)),u) for i in range(lcnt(b)))
def lT3n_() -> Nat: ...
lT3n = lT3n_()
def lT3o(i: Nat) -> Nat: ...
def lT3l(i: Nat) -> Nat: ...
def lT3r(i: Nat) -> Nat: ...
@table(lT3n)
def lT3c(t: Nat) -> Nat:
    return t+lT3l(lT3r(t))-lT3o(lT3r(t))
@table(lT3n,16,16)
def lT3t(t: Nat, i: Nat, j: Nat) -> Real:
    return lT3f(lT3r(t)*16+i,lT3c(t)*16+j)
def lT3m(u: Nat, v: Nat) -> Real:
    t = lT3o(u//16)+v//16-lT3l(u//16)
    return lT3t(t,u%16,v%16) if lT3r(t)==u//16 and lT3c(t)==v//16 else lT3f(u,v)
def lT4f(u: Nat, v: Nat) -> Real:
    c = lAa(v)
    a = lAb(v)
    b = lso(a)
    return sum(lC(a,lidx(b,i))*lT3m(u,lQi(lidx(b,i),c)) for i in range(lcnt(b)))
def lT4n_() -> Nat: ...
lT4n = lT4n_()
def lT4o(i: Nat) -> Nat: ...
def lT4l(i: Nat) -> Nat: ...
def lT4r(i: Nat) -> Nat: ...
@table(lT4n)
def lT4c(t: Nat) -> Nat:
    return t+lT4l(lT4r(t))-lT4o(lT4r(t))
@table(lT4n,16,16)
def lT4t(t: Nat, i: Nat, j: Nat) -> Real:
    return lT4f(lT4r(t)*16+i,lT4c(t)*16+j)
def lT4m(u: Nat, v: Nat) -> Real:
    t = lT4o(u//16)+v//16-lT4l(u//16)
    return lT4t(t,u%16,v%16) if lT4r(t)==u//16 and lT4c(t)==v//16 else lT4f(u,v)
def lW(a: Nat, b: Nat, c: Nat, d: Nat) -> Real:
    return lT4m(lAi(b,d),lAi(a,c)) if nod(lso(a),lso(c),lso(b),lso(d))==0 else 0
def wn_() -> Nat: ...
wn = wn_()
def wb_() -> Nat: ...
wb = wb_()
def zb_() -> Nat: ...
zb = zb_()
def wxi(i: Nat, j: Nat, k: Nat) -> Real: ...
def wUq(i: Nat, j: Nat) -> Real: ...
def wUs() -> Real: ...
def wlab(i: Nat) -> Nat: ...
def wloc(i: Nat) -> Nat: ...
def wcnt(i: Nat) -> Nat: ...
def widx(i: Nat, j: Nat) -> Nat: ...
assert all(wlab(u)<8 and wloc(u)<wcnt(wlab(u)) and widx(wlab(u),wloc(u))==u for u in range(lM*lM+wn)) and all(widx(b,i)<lM*lM+wn and wlab(widx(b,i))==b and wloc(widx(b,i))==i for b in range(8) for i in range(wcnt(b)))  # wPt
def zlab(i: Nat) -> Nat: ...
def zloc(i: Nat) -> Nat: ...
def zcnt(i: Nat) -> Nat: ...
def zidx(i: Nat, j: Nat) -> Nat: ...
assert all(zlab(u)<4 and zloc(u)<zcnt(zlab(u)) and zidx(zlab(u),zloc(u))==u for u in range(lM*lM)) and all(zidx(b,i)<lM*lM and zlab(zidx(b,i))==b and zloc(zidx(b,i))==i for b in range(4) for i in range(zcnt(b)))  # zPt
@table(lM*lM+wn)
def wsg(u: Nat) -> Real:
    return nsg(wlab(u))
@table(wn,lN,lN)
def wY(x: Nat, p: Nat, q: Nat) -> Real:
    return sum(lk(l,p)*wxi(x,l,q) for l in range(lm))
@table(wn,lN,lN)
def wX(x: Nat, p: Nat, q: Nat) -> Real:
    return wY(x,p,q)+wsg(lM*lM+x)*wY(x,q,p)
assert all(llab(p)==llab(q) or wX(x,p,q)==0 for x in range(wn) for p in range(lN) for q in range(lN))  # w0
@table(lN,lN,wn)
def wRh(p: Nat, q: Nat, x: Nat) -> Real:
    return sum(wX(x,r,lidx(llab(r),i))*lG(lPi(r,p),lPi(lidx(llab(r),i),q)) for r in range(lN) for i in range(lcnt(llab(r)))) if llab(p)==llab(q) and p<=q else 0
@table(wn,lN,lN)
def wRX(x: Nat, p: Nat, q: Nat) -> Real:
    return wRh(p,q,x) if p<=q else wsg(lM*lM+x)*wRh(q,p,x)
@table(wn,lM,lN)
def wR1(x: Nat, b: Nat, p: Nat) -> Real:
    return sum(lC(b,q)*wRX(x,p,q) for q in range(lN))
@table(wn,lM*lM+wn)
def wR2(x: Nat, u: Nat) -> Real:
    return sum(lC(u//lM,p)*wR1(x,u%lM,p) for p in range(lN)) if u<lM*lM else sum(wY(u-lM*lM,p,q)*wRX(x,p,q) for p in range(lN) for q in range(lN))
def wR(u: Nat, v: Nat) -> Real:
    return (1+wsg(u)*wsg(v))*((lW(u//lM,u%lM,v//lM,v%lM)+wsg(v)*lW(u//lM,u%lM,v%lM,v//lM) if u<lM*lM else wR2(u-lM*lM,v)) if v<lM*lM else wR2(v-lM*lM,u))
@table(wn,lm,lN)
def wO1(y: Nat, l: Nat, p: Nat) -> Real:
    return sum(wxi(y,l,q)*lO(p,q) for q in range(lN))
@table(wn,wn)
def wO(x: Nat, y: Nat) -> Real:
    return sum(wxi(x,l,p)*wO1(y,l,p) for l in range(lm) for p in range(lN))
def wRN(u: Nat, v: Nat) -> Real:
    return wR(u,v)+(0 if u<lM*lM or v<lM*lM else 8*(1+wsg(u)*wsg(v))*wO(u-lM*lM,v-lM*lM))
assert all(wlab(u)==wlab(v) or wRN(u,v)==0 for u in range(lM*lM+wn) for v in range(lM*lM+wn))  # w1
@table(8,wb,wb)
def wRb(b: Nat, i: Nat, j: Nat) -> Real:
    return wRN(widx(b,i),widx(b,j)) if i<wcnt(b) and j<wcnt(b) else 0
@table(lM*lM,wb)
def wU(v: Nat, i: Nat) -> Real:
    return wUs()*wUq(max(v,widx(wlab(v),i)),min(i,wloc(v)))
@table(lM*lM,wb)
def wRU(w: Nat, i: Nat) -> Real:
    return sum(wRb(wlab(w),i,j)*wU(w,j) for j in range(wcnt(wlab(w)))) if i<wcnt(wlab(w)) else 0
@table(lM*lM,wb)
def wWt(v: Nat, j: Nat) -> Real:
    w = widx(wlab(v),j)
    return 2*wU(v,j)-sum(wU(v,i)*wRU(w,i) for i in range(wcnt(wlab(v)))) if w<lM*lM else 0
def wWe(v: Nat, w: Nat) -> Real:
    return wWt(v,wloc(w)) if wlab(v)==wlab(w) else 0
def nsw(u: Nat) -> Nat:
    return u%lM*lM+u//lM
def wPu(u: Nat, v: Nat) -> Real:
    return wWe(u,v)+wsg(nsw(v))*wWe(u,nsw(v))+wsg(nsw(u))*(wWe(nsw(u),v)+wsg(nsw(v))*wWe(nsw(u),nsw(v)))
def wW(a: Nat, b: Nat, c: Nat, d: Nat) -> Real:
    return 1/2*wPu(a*lM+b,c*lM+d)
def zQm_() -> Nat: ...
zQm = zQm_()
def zQr(i: Nat) -> Nat: ...
def zQq(i: Nat, j: Nat) -> Real: ...
def zQs(i: Nat) -> Real: ...
@table(lM*lM,zQm)
def zQL(u: Nat, l: Nat) -> Real:
    return zQs(u)*zQq(l,u)
@table(lM*lM,zb)
def zQt(u: Nat, j: Nat) -> Real:
    v = zidx(zlab(u),j)
    return sum(zQL(u,l)*zQL(v,l) for l in range(zQr(zlab(u)))) if j<=zloc(u) else 0
def zQZ(u: Nat, v: Nat) -> Real:
    return (zQt(u,zloc(v)) if zloc(v)<=zloc(u) else zQt(v,zloc(u))) if zlab(u)==zlab(v) else 0
def zQ(a: Nat, b: Nat, c: Nat, d: Nat) -> Real:
    return zQZ(a*lM+b,c*lM+d)
def zAm_() -> Nat: ...
zAm = zAm_()
def zAr(i: Nat) -> Nat: ...
def zAq(i: Nat, j: Nat) -> Real: ...
def zAs(i: Nat) -> Real: ...
@table(lM*lM,zAm)
def zAL(u: Nat, l: Nat) -> Real:
    return zAs(u)*zAq(l,u)
@table(lM*lM,zb)
def zAt(u: Nat, j: Nat) -> Real:
    v = zidx(zlab(u),j)
    return sum(zAL(u,l)*zAL(v,l) for l in range(zAr(zlab(u)))) if j<=zloc(u) else 0
def zAZ(u: Nat, v: Nat) -> Real:
    return (zAt(u,zloc(v)) if zloc(v)<=zloc(u) else zAt(v,zloc(u))) if zlab(u)==zlab(v) else 0
def zA(a: Nat, b: Nat, c: Nat, d: Nat) -> Real:
    return zAZ(a*lM+b,c*lM+d)
def zBm_() -> Nat: ...
zBm = zBm_()
def zBr(i: Nat) -> Nat: ...
def zBq(i: Nat, j: Nat) -> Real: ...
def zBs(i: Nat) -> Real: ...
@table(lM*lM,zBm)
def zBL(u: Nat, l: Nat) -> Real:
    return zBs(u)*zBq(l,u)
@table(lM*lM,zb)
def zBt(u: Nat, j: Nat) -> Real:
    v = zidx(zlab(u),j)
    return sum(zBL(u,l)*zBL(v,l) for l in range(zBr(zlab(u)))) if j<=zloc(u) else 0
def zBZ(u: Nat, v: Nat) -> Real:
    return (zBt(u,zloc(v)) if zloc(v)<=zloc(u) else zBt(v,zloc(u))) if zlab(u)==zlab(v) else 0
def zB(a: Nat, b: Nat, c: Nat, d: Nat) -> Real:
    return zBZ(a*lM+b,c*lM+d)
def zY(i: Nat, j: Nat) -> Real: ...
def zf(i: Nat, j: Nat) -> Real: ...
def znu() -> Real: ...
assert 0<=znu() and psd(lM,lambda a,b: zY(a,b))  # z0
def zR(a: Nat, b: Nat, c: Nat, d: Nat) -> Real:
    return wW(a,b,c,d)-zQ(a,b,c,d)-zA(c,a,b,d)+zB(d,a,b,c)+1/2*zB(c,a,b,d)+ndl(b,d)*zY(a,c)
def zD(u: Nat, v: Nat) -> Real:
    return zR(u//lM,u%lM,v//lM,v%lM)+zR(u%lM,u//lM,v%lM,v//lM)
assert all(zlab(u)==zlab(v) or zD(u,v)==0 for u in range(lM*lM) for v in range(lM*lM))  # z1
assert all(psd(zcnt(b),lambda i,j: zD(zidx(b,i),zidx(b,j))) for b in range(4))  # z2
def zF(a: Nat, b: Nat) -> Real:
    return sum(zA(a,b,c,d)*zf(c,d) for c in range(lM) for d in range(lM))
assert psd(lM,lambda a,b: lh(a,b)+znu()*ndl(a,b)-8*zY(a,b)+2*sum(zQ(a,p,b,p) for p in range(lM))+2*sum(zQ(p,a,p,b) for p in range(lM))-sum(zQ(p,a,b,p) for p in range(lM))-sum(zQ(a,p,p,b) for p in range(lM))-sum(zA(p,a,p,b) for p in range(lM))-3/2*sum(zB(p,a,p,b) for p in range(lM))+zF(a,b)+sum(zA(c,d,a,b)*zf(c,d) for c in range(lM) for d in range(lM)))  # z3
def zE() -> Real:
    return 2*sum(sum(zQ(a,p,p,c) for p in range(lM))*ndl(a,c) for a in range(lM) for c in range(lM))-4*sum(sum(zQ(a,p,c,p) for p in range(lM))*ndl(a,c) for a in range(lM) for c in range(lM))-sum(zF(a,b)*zf(a,b) for a in range(lM) for b in range(lM))-9*znu()
def zlo() -> Real: ...
def uhi() -> Real: ...
assert zlo()<=show(nEN()-9*nlam()+zE())  # z4
def uT0f(u: Nat, v: Nat) -> Real:
    u0 = u0Pi(u0t(uPa(u)),u0t(uPb(u)))
    u1 = u1Pi(u1t(uPa(u)),u1t(uPb(u)))
    u2 = u2Pi(u2t(uPa(u)),u2t(uPb(u)))
    v0 = u0Pi(u0t(uPa(v)),u0t(uPb(v)))
    v1 = u1Pi(u1t(uPa(v)),u1t(uPb(v)))
    v2 = u2Pi(u2t(uPa(v)),u2t(uPb(v)))
    return sum(few(k)*(u0J(u0,v0,k)*u1J(u1,v1,k)*u2J(u2,v2,k)) for k in range(feK))
def uT0n_() -> Nat: ...
uT0n = uT0n_()
def uT0o(i: Nat) -> Nat: ...
def uT0l(i: Nat) -> Nat: ...
def uT0r(i: Nat) -> Nat: ...
@table(uT0n)
def uT0c(t: Nat) -> Nat:
    return t+uT0l(uT0r(t))-uT0o(uT0r(t))
@table(uT0n,16,16)
def uT0t(t: Nat, i: Nat, j: Nat) -> Real:
    return uT0f(uT0r(t)*16+i,uT0c(t)*16+j)
def uT0m(u: Nat, v: Nat) -> Real:
    t = uT0o(u//16)+v//16-uT0l(u//16)
    return uT0t(t,u%16,v%16) if uT0r(t)==u//16 and uT0c(t)==v//16 else uT0f(u,v)
def uG(u: Nat, v: Nat) -> Real:
    return uT0m(v,u) if u<v else uT0m(u,v)
def uT1f(u: Nat, v: Nat) -> Real:
    q = uQa(v)
    a = uQb(v)
    b = uso(a)
    return sum(uC(a,uidx(b,i))*uG(u,uPi(q,uidx(b,i))) for i in range(ucnt(b)))
def uT1n_() -> Nat: ...
uT1n = uT1n_()
def uT1o(i: Nat) -> Nat: ...
def uT1l(i: Nat) -> Nat: ...
def uT1r(i: Nat) -> Nat: ...
@table(uT1n)
def uT1c(t: Nat) -> Nat:
    return t+uT1l(uT1r(t))-uT1o(uT1r(t))
@table(uT1n,16,16)
def uT1t(t: Nat, i: Nat, j: Nat) -> Real:
    return uT1f(uT1r(t)*16+i,uT1c(t)*16+j)
def uT1m(u: Nat, v: Nat) -> Real:
    t = uT1o(u//16)+v//16-uT1l(u//16)
    return uT1t(t,u%16,v%16) if uT1r(t)==u//16 and uT1c(t)==v//16 else uT1f(u,v)
def uT2f(u: Nat, v: Nat) -> Real:
    c = uAa(v)
    a = uAb(v)
    b = uso(a)
    return sum(uC(a,uidx(b,i))*uT1m(u,uQi(uidx(b,i),c)) for i in range(ucnt(b)))
def uT2n_() -> Nat: ...
uT2n = uT2n_()
def uT2o(i: Nat) -> Nat: ...
def uT2l(i: Nat) -> Nat: ...
def uT2r(i: Nat) -> Nat: ...
@table(uT2n)
def uT2c(t: Nat) -> Nat:
    return t+uT2l(uT2r(t))-uT2o(uT2r(t))
@table(uT2n,16,16)
def uT2t(t: Nat, i: Nat, j: Nat) -> Real:
    return uT2f(uT2r(t)*16+i,uT2c(t)*16+j)
def uT2m(u: Nat, v: Nat) -> Real:
    t = uT2o(u//16)+v//16-uT2l(u//16)
    return uT2t(t,u%16,v%16) if uT2r(t)==u//16 and uT2c(t)==v//16 else uT2f(u,v)
def uT3f(u: Nat, v: Nat) -> Real:
    q = uQa(v)
    a = uQb(v)
    b = uso(a)
    return sum(uC(a,uidx(b,i))*uT2m(uPi(q,uidx(b,i)),u) for i in range(ucnt(b)))
def uT3n_() -> Nat: ...
uT3n = uT3n_()
def uT3o(i: Nat) -> Nat: ...
def uT3l(i: Nat) -> Nat: ...
def uT3r(i: Nat) -> Nat: ...
@table(uT3n)
def uT3c(t: Nat) -> Nat:
    return t+uT3l(uT3r(t))-uT3o(uT3r(t))
@table(uT3n,16,16)
def uT3t(t: Nat, i: Nat, j: Nat) -> Real:
    return uT3f(uT3r(t)*16+i,uT3c(t)*16+j)
def uT3m(u: Nat, v: Nat) -> Real:
    t = uT3o(u//16)+v//16-uT3l(u//16)
    return uT3t(t,u%16,v%16) if uT3r(t)==u//16 and uT3c(t)==v//16 else uT3f(u,v)
def uT4f(u: Nat, v: Nat) -> Real:
    c = uAa(v)
    a = uAb(v)
    b = uso(a)
    return sum(uC(a,uidx(b,i))*uT3m(u,uQi(uidx(b,i),c)) for i in range(ucnt(b)))
def uT4n_() -> Nat: ...
uT4n = uT4n_()
def uT4o(i: Nat) -> Nat: ...
def uT4l(i: Nat) -> Nat: ...
def uT4r(i: Nat) -> Nat: ...
@table(uT4n)
def uT4c(t: Nat) -> Nat:
    return t+uT4l(uT4r(t))-uT4o(uT4r(t))
@table(uT4n,16,16)
def uT4t(t: Nat, i: Nat, j: Nat) -> Real:
    return uT4f(uT4r(t)*16+i,uT4c(t)*16+j)
def uT4m(u: Nat, v: Nat) -> Real:
    t = uT4o(u//16)+v//16-uT4l(u//16)
    return uT4t(t,u%16,v%16) if uT4r(t)==u//16 and uT4c(t)==v//16 else uT4f(u,v)
def uW(a: Nat, b: Nat, c: Nat, d: Nat) -> Real:
    return uT4m(uAi(b,d),uAi(a,c)) if nod(uso(a),uso(c),uso(b),uso(d))==0 else 0
@table(uN,uN)
def uH(p: Nat, q: Nat) -> Real:
    a = u0t(p)
    b = u1t(p)
    c = u2t(p)
    d = u0t(q)
    e = u1t(q)
    f = u2t(q)
    return uka()*(u0K(a,d)*u1O(b,e)*u2O(c,f)+u0O(a,d)*u1K(b,e)*u2O(c,f)+u0O(a,d)*u1O(b,e)*u2K(c,f))-sum(flw(k)*(u0V(a,d,k)*u1V(b,e,k)*u2V(c,f,k)) for k in range(flK))
@table(uM,uN)
def uHC(b: Nat, p: Nat) -> Real:
    return sum(uH(p,q)*uC(b,q) for q in range(uN))
@table(uM,uM)
def uh(a: Nat, b: Nat) -> Real:
    return sum(uC(a,p)*uHC(b,p) for p in range(uN))
def un_() -> Nat: ...
un = un_()
def ul(i: Nat, j: Nat) -> Nat: ...
def ux(i: Nat) -> Real: ...
def nsk(a: Nat, t: Nat) -> Nat:
    return t if t<a else t+1
@table(un,uM*2)
def uo(j: Nat, p: Nat) -> Nat:
    return min(1,prod(0 if ul(j,t)==p else 1 for t in range(9)))
assert all((all(ul(i,t)<uM*2 for t in range(9)) and all(ul(i,s)<ul(i,t) for t in range(9) for s in range(t))) and sum(ul(i,t)%2 for t in range(9))==4 for i in range(un))  # u0
assert all(uo(j,ul(j,t))==0 for j in range(un) for t in range(9))  # u1
def uv1(p: Nat, q: Nat) -> Real:
    return uh(p//2,q//2) if p%2==q%2 else 0
def uv2(p: Nat, q: Nat, r: Nat, s: Nat) -> Real:
    return 1/2*uW(p//2,q//2,r//2,s//2) if p%2==r%2 and q%2==s%2 else 0
def uE(i: Nat, j: Nat) -> Real:
    m = sum(uo(j,ul(i,t)) for t in range(9))
    return 0 if 2<m else (nEN()-uhi())*(real(1) if sum(0 if ul(i,t)==ul(j,t) else 1 for t in range(9))==0 else 0)+sum(sum(nsg(a+c)*(uv1(ul(i,a),ul(j,c))*(real(1) if sum(0 if ul(i,nsk(a,t))==ul(j,nsk(c,t)) else 1 for t in range(8))==0 else 0)) for c in range(9)) if m==uo(j,ul(i,a)) else 0 for a in range(9))+sum(sum(nsg(a+c)*(nsg(b+d)*uv2(ul(i,a),ul(i,nsk(a,b)),ul(j,c),ul(j,nsk(c,d)))) if sum(0 if ul(i,nsk(a,nsk(b,t)))==ul(j,nsk(c,nsk(d,t))) else 1 for t in range(7))==0 else 0 for c in range(9) for d in range(8)) if m==uo(j,ul(i,a))+uo(j,ul(i,nsk(a,b))) else 0 for a in range(9) for b in range(8))
assert show(sum(ux(i)*uE(i,j)*ux(j) for j in range(un) for i in range(un)))<0  # u2
assert -39.19945<=zlo() and uhi()<=-38.8765  # fin
```

The certificate's arrays, by value or by size: fuK_ = 25; fun_ = 4116602; fuw: 25; fue: 25; fud = 1.2e-06; fus = 4e-06; feK_ = 16; fen_ = 832438; few: 16; fee: 16; fed = 1e-06; fes = 2e-05; flK_ = 40; fln_ = 3790263; flw: 40; fle: 40; fld = 1e-07; fls = 5e-06; frK_ = 9; frn_ = 602179; frw: 9; fre: 9; frd = 0.0001; frs = 2e-05; nlam = 0.55006; d0n_ = 1900; d0m_ = 30; d0x: 1901; d0s: 30 × 1900; d0e: 30 × 1900; d0sl: 25 × 1900; d0T: 30 × 30; d0G: 25 × 30 × 30; d0Y: 25 × 30 × 30; d0ga: 25; l0F: 12 × 30; l0X: 161; l0W: 1901 × 161; l0m_ = 161; d1n_ = 2100; d1m_ = 32; d1x: 2101; d1s: 32 × 2100; d1e: 32 × 2100; d1sl: 25 × 2100; d1T: 32 × 32; d1G: 25 × 32 × 32; d1Y: 25 × 32 × 32; d1ga: 25; l1F: 15 × 32; l1X: 191; l1W: 2101 × 191; l1m_ = 191; d2n_ = 3600; d2m_ = 96; d2x: 3601; d2s: 96 × 3600; d2e: 96 × 3600; d2sl: 25 × 3600; d2T: 96 × 96; d2G: 25 × 96 × 96; d2Y: 25 × 96 × 96; d2ga: 25; l2F: 33 × 96; l2X: 401; l2W: 3601 × 401; l2m_ = 401; cq_ = 107; cub: 960; cmb: 107; cP: 107 × 960; cE: 107 × 960; cTh: 107 × 107; cMh: 107 × 107; cGh: 25 × 107 × 107; cep: 25 × 4; cst = [0, 42, 68, 93, 107]; bloc: 10272; bcnt = [4032, 2496, 2400, 1344]; bidx: 4 × 4032; ….

The calls to `show` printed:

```text
[-39.19944510727481138886996 +/- 2.68e-16]
[-0.0001280474486320086173261530 +/- 1.95e-10]
```

## Proof

Comments that start with `-->` or `/->` are Lean's own output: what is new in the first goal and its hypotheses before the next tactic, apart from very long entries. In them, … is a subterm that hasn't changed since that goal or hypothesis was last shown.

```lean
section
open MeasureTheory Finset
set_option maxHeartbeats 1000000
noncomputable section
notation "rg" => Finset.range
abbrev Mx := ℕ → ℕ → ℝ
def dl (i j : ℕ) : ℝ := if i = j then 1 else 0
def qf (n : ℕ) (A : Mx) (x : ℕ → ℝ) : ℝ := ∑ i ∈ rg n, ∑ j ∈ rg n, x i * A i j * x j
def PS (n : ℕ) (A : Mx) : Prop := ∀ x, 0 ≤ qf n A x
def Sy (n : ℕ) (A : Mx) : Prop := ∀ i < n, ∀ j < n, A i j = A j i
lemma sc {n} {f g : ℕ → ℝ} (h : ∀ i < n, f i = g i) : ∑ i ∈ rg n, f i = ∑ i ∈ rg n, g i := sum_congr rfl fun i hi => h i (mem_range.1 hi)
lemma sle {n} {f g : ℕ → ℝ} (h : ∀ i < n, f i ≤ g i) : ∑ i ∈ rg n, f i ≤ ∑ i ∈ rg n, g i := sum_le_sum fun i hi => h i (mem_range.1 hi)
lemma sz {n} {f : ℕ → ℝ} (h : ∀ i < n, f i = 0) : ∑ i ∈ rg n, f i = 0 := sum_eq_zero fun i hi => h i (mem_range.1 hi)
macro "sring" : tactic => `(tactic| ((repeat (with_reducible refine Finset.sum_congr rfl fun _ _ => ?_)); (try beta_reduce); ring))
lemma c3 {α β γ} (s : Finset α) (t : Finset β) (u : Finset γ) (f : α → β → γ → ℝ) : ∑ a ∈ s, ∑ b ∈ t, ∑ c ∈ u, f a b c = ∑ c ∈ u, ∑ a ∈ s, ∑ b ∈ t, f a b c := by
  rw [sum_comm (s := u)]; exact sum_congr rfl fun _ _ => sum_comm
lemma c4 {α β γ δ} (s : Finset α) (t : Finset β) (u : Finset γ) (v : Finset δ) (f : α → β → γ → δ → ℝ) : ∑ a ∈ s, ∑ b ∈ t, ∑ c ∈ u, ∑ d ∈ v, f a b c d = ∑ c ∈ u, ∑ d ∈ v, ∑ a ∈ s, ∑ b ∈ t, f a b c d := by
  rw [c3]; exact sum_congr rfl fun _ _ => c3 ..
lemma sdl {n i} (h : i < n) (f : ℕ → ℝ) : ∑ j ∈ rg n, dl i j * f j = f i := by simp [dl, h]
lemma flat (n m) (f : ℕ → ℝ) : ∑ u ∈ rg (n*m), f u = ∑ i ∈ rg n, ∑ j ∈ rg m, f (i*m+j) := by
  induction n with
  | zero => simp
  | succ n h => rw [Nat.succ_mul, sum_range_add, h, sum_range_succ]
lemma fdv {i j m : ℕ} (h : j < m) : (i*m+j)/m = i := by rw [mul_comm, Nat.mul_add_div (by omega), Nat.div_eq_of_lt h]; rfl
lemma fmd {i j m : ℕ} (h : j < m) : (i*m+j)%m = j := by simp [Nat.mod_eq_of_lt h]
lemma flt {i j n m : ℕ} (hi : i < n) (h : j < m) : i*m+j < n*m := by nlinarith
lemma flat' (n m) (f : Mx) : ∑ u ∈ rg (n*m), f (u/m) (u%m) = ∑ i ∈ rg n, ∑ j ∈ rg m, f i j := by
  rw [flat]; exact sc fun i _ => sc fun j h => by rw [fdv h, fmd h]
section
variable {n m : ℕ} {A B : Mx} {x y : ℕ → ℝ}
lemma qf_add : qf n (fun i j => A i j + B i j) x = qf n A x + qf n B x := by simp only [qf, ← sum_add_distrib]; sring
lemma qf_sub : qf n (fun i j => A i j - B i j) x = qf n A x - qf n B x := by simp only [qf, ← sum_sub_distrib]; sring
lemma qf_mul {c} : qf n (fun i j => c * A i j) x = c * qf n A x := by simp only [qf, mul_sum]; /-> ⊢ ∑ x_1 ∈ rg n, ∑ x_2 ∈ rg n, x x_1 * (c * A x_1 x_2) * x x_2 = ∑ x_1 ∈ rg n, ∑ i ∈ rg n, c * (x x_1 * A x_1 i * x i) -/ sring
lemma qf_sum {ι} {s : Finset ι} {A : ι → Mx} : qf n (fun i j => ∑ k ∈ s, A k i j) x = ∑ k ∈ s, qf n (A k) x := by simp only [qf, mul_sum, sum_mul]; /-> ⊢ ∑ x_1 ∈ rg n, ∑ x_2 ∈ rg n, ∑ i ∈ s, x x_1 * A i x_1 x_2 * x x_2 = ∑ k ∈ s, ∑ i ∈ rg n, ∑ j ∈ rg n, x i * A k i j * x j -/ exact c3 ..
lemma qf_one {u v : ℕ → ℝ} : qf n (fun i j => u i * v j) x = (∑ i ∈ rg n, u i * x i) * ∑ i ∈ rg n, v i * x i := by rw [sum_mul_sum, qf]; /-> ⊢ ∑ i ∈ rg n, ∑ j ∈ rg n, x i * (u i * v j) * x j = ∑ i ∈ rg n, ∑ j ∈ rg n, u i * x i * (v j * x j) -/ sring
lemma qf_dl : qf n dl x = ∑ i ∈ rg n, x i ^ 2 := sc fun i h => by simp [dl, h, sq]
lemma qf_cg (h : ∀ i < n, ∀ j < n, A i j = B i j) : qf n A x = qf n B x := sc fun i a => sc fun j b => by rw [h i a j b]
lemma qf_cx (h : ∀ i < n, x i = y i) : qf n A x = qf n A y := sc fun i a => sc fun j b => by rw [h i a, h j b]
lemma qf_con {P : Mx} : qf n (fun i j => ∑ a ∈ rg m, P a i * ∑ b ∈ rg m, A a b * P b j) x = qf m A fun a => ∑ i ∈ rg n, P a i * x i := by
  simp only [mul_sum]; simp only [qf_sum]; rw [qf]; refine sc fun a _ => sc fun b _ => ?_
  --> a : ℕ;  x✝¹ : a < m;  b : ℕ;  x✝ : b < m
  --> ⊢ qf n (fun i j => P a i * (A a b * P b j)) x = (∑ i ∈ rg n, P a i * x i) * A a b * ∑ i ∈ rg n, P b i * x i
  rw [mul_right_comm, sum_mul_sum]; simp only [qf, sum_mul]; /-> ⊢ ∑ x_1 ∈ rg n, ∑ x_2 ∈ rg n, x x_1 * (P a x_1 * (A a b * P b x_2)) * x x_2 = ∑ x_1 ∈ rg n, ∑ i ∈ rg n, P a x_1 * x x_1 * (P b i * x i) * A a b -/ sring
lemma PS.dec (h : PS n A) (s : Sy n A) : ∃ (m : ℕ) (v : Mx), ∀ i < n, ∀ j < n, A i j = ∑ l ∈ rg m, v l i * v l j := by
  have : (Matrix.of fun i j : Fin n => A i j).PosSemidef := by
    refine .of_dotProduct_mulVec_nonneg (by ext i j; simp [s i i.2 j j.2]) fun x => ?_
    --> x : Fin n → ℝ  ⊢ 0 ≤ star x ⬝ᵥ (Matrix.of fun i j => A ↑i ↑j).mulVec x
    simpa [qf, Finset.sum_range, dotProduct, Matrix.mulVec, mul_sum, mul_assoc] using h fun i => if h : i < n then x ⟨i, h⟩ else 0
  obtain ⟨m, v, e⟩ := Matrix.posSemidef_iff_eq_sum_vecMulVec.1 this
  --> m : ℕ;  v : Fin m → Fin n → ℝ
  --> e : (Matrix.of fun i j => A ↑i ↑j) = ∑ i, Matrix.vecMulVec (v i) (star (v i))
  refine ⟨m, fun l i => if h : l < m ∧ i < n then v ⟨l, h.1⟩ ⟨i, h.2⟩ else 0, fun i a j b => ?_⟩
  --> i : ℕ;  a : i < n;  j : ℕ;  b : j < n
  --> ⊢ A i j = ∑ l ∈ rg m, (fun l i => if h : l < m ∧ i < n then v ⟨l, ⋯⟩ ⟨i, ⋯⟩ else 0) l i * (fun l i => if h : l < m ∧ i < n then v ⟨l, ⋯⟩ ⟨i, ⋯⟩ else 0) l j
  simpa [Matrix.sum_apply, Matrix.vecMulVec_apply, Finset.sum_range, a, b] using congrFun₂ e ⟨i, a⟩ ⟨j, b⟩
lemma qf_dec {v : Mx} (h : ∀ i < n, ∀ j < n, A i j = ∑ l ∈ rg m, v l i * v l j) (x) : qf n A x = ∑ l ∈ rg m, (∑ i ∈ rg n, v l i * x i)^2 := by
  rw [qf_cg h]; /-> ⊢ qf n (fun i j => ∑ l ∈ rg m, v l i * v l j) x = ∑ l ∈ rg m, (∑ i ∈ rg n, v l i * x i) ^ 2 -/ simp only [qf_sum, qf_one, sq]
end
def Pt (n nb : ℕ) (lab loc cnt : ℕ → ℕ) (idx : ℕ → ℕ → ℕ) : Prop :=
  (∀ u < n, lab u < nb ∧ loc u < cnt (lab u) ∧ idx (lab u) (loc u) = u) ∧ ∀ b < nb, ∀ i < cnt b, idx b i < n ∧ lab (idx b i) = b ∧ loc (idx b i) = i
section
variable {n nb : ℕ} {lab loc cnt : ℕ → ℕ} {idx : ℕ → ℕ → ℕ} (P : Pt n nb lab loc cnt idx)
include P
lemma Pt.sum (f : ℕ → ℝ) : ∑ u ∈ rg n, f u = ∑ b ∈ rg nb, ∑ i ∈ rg (cnt b), f (idx b i) := by
  rw [sum_sigma']
  --> ⊢ ∑ u ∈ rg n, f u = ∑ x ∈ (rg nb).sigma fun b => rg (cnt b), f (idx x.fst x.snd)
  refine sum_nbij' (fun u => ⟨lab u, loc u⟩) (fun p => idx p.1 p.2) ?_ ?_ ?_ ?_ ?_ <;> simp only [mem_sigma, mem_range]
  --> ⊢ ∀ a < n, lab a < nb ∧ loc a < cnt (lab a)
  · exact fun u h => ⟨(P.1 u h).1, (P.1 u h).2.1⟩
  --> ⊢ ∀ (a : (_ : ℕ) × ℕ), a.fst < nb ∧ a.snd < cnt a.fst → idx a.fst a.snd < n
  · exact fun p h => (P.2 _ h.1 _ h.2).1
  --> ⊢ ∀ a < n, idx (lab a) (loc a) = a
  · exact fun u h => (P.1 u h).2.2
  --> ⊢ ∀ (a : (_ : ℕ) × ℕ), a.fst < nb ∧ a.snd < cnt a.fst → ⟨lab (idx a.fst a.snd), loc (idx a.fst a.snd)⟩ = a
  · intro p h; /-> p : (_ : ℕ) × ℕ;  h : p.fst < nb ∧ p.snd < cnt p.fst  ⊢ ⟨lab (idx p.fst p.snd), loc (idx p.fst p.snd)⟩ = p -/ simp [P.2 _ h.1 _ h.2]
  --> ⊢ ∀ a < n, f a = f (idx (lab a) (loc a))
  · intro u h; /-> u : ℕ;  h : u < n  ⊢ f u = f (idx (lab u) (loc u)) -/ rw [(P.1 u h).2.2]
lemma Pt.win {b} (hb : b < nb) {f : ℕ → ℝ} (h : ∀ u < n, lab u ≠ b → f u = 0) : ∑ u ∈ rg n, f u = ∑ i ∈ rg (cnt b), f (idx b i) := by
  rw [P.sum, sum_eq_single_of_mem b (mem_range.2 hb)]
  exact fun c hc e => sz fun i hi => have t := P.2 c (mem_range.1 hc) i hi; h _ t.1 (by omega)
lemma Pt.ps {A : Mx} (z : ∀ u < n, ∀ v < n, lab u = lab v ∨ A u v = 0) (h : ∀ b < nb, PS (cnt b) fun i j => A (idx b i) (idx b j)) : PS n A := by
  intro x; rw [qf, P.sum]; refine sum_nonneg fun b hb => ?_
  --> x : ℕ → ℝ;  b : ℕ;  hb : b ∈ rg nb
  --> ⊢ 0 ≤ ∑ i ∈ rg (cnt b), ∑ j ∈ rg n, x (idx b i) * A (idx b i) j * x j
  rw [mem_range] at hb
  --> hb : b < nb
  refine (h b hb fun i => x (idx b i)).trans (sle fun i hi => ?_)
  --> i : ℕ;  hi : i < cnt b
  --> ⊢ ∑ j ∈ rg (cnt b), (fun i => x (idx b i)) i * (fun i j => A (idx b i) (idx b j)) i j * (fun i => x (idx b i)) j ≤ …
  have t := P.2 b hb i hi
  --> t : idx b i < n ∧ lab (idx b i) = b ∧ loc (idx b i) = i
  rw [P.win hb]; intro u hu e; /-> u : ℕ;  hu : u < n;  e : lab u ≠ b  ⊢ x (idx b i) * A (idx b i) u * x u = 0 -/ simp [(z _ t.1 u hu).resolve_left (by omega)]
end
section
variable {α β γ δ : Type} [MeasurableSpace α] [MeasurableSpace β] [MeasurableSpace γ] [MeasurableSpace δ] {f g : α → ℝ} {μ : Measure α} {ν : Measure β}
def HI (μ : Measure α) (f : α → ℝ) (v : ℝ) : Prop := Integrable f μ ∧ ∫ x, f x ∂μ = v
lemma HI.sum {n} {f : ℕ → α → ℝ} {v : ℕ → ℝ} (h : ∀ i < n, HI μ (f i) (v i)) : HI μ (fun x => ∑ i ∈ rg n, f i x) (∑ i ∈ rg n, v i) :=
  have t := fun i (hi : i ∈ rg n) => (h i (mem_range.1 hi)).1
  ⟨integrable_finset_sum _ t, (integral_finset_sum _ t).trans (sc fun i hi => (h i hi).2)⟩
lemma HI.mul {v} (h : HI μ f v) (c) : HI μ (fun x => c * f x) (c*v) := ⟨h.1.const_mul c, by rw [integral_const_mul, h.2]⟩
lemma HI.add {v w} (h : HI μ f v) (k : HI μ g w) : HI μ (fun x => f x + g x) (v+w) := ⟨h.1.add k.1, by rw [integral_add h.1 k.1, h.2, k.2]⟩
lemma HI.sub {v w} (h : HI μ f v) (k : HI μ g w) : HI μ (fun x => f x - g x) (v-w) := ⟨h.1.sub k.1, by rw [integral_sub h.1 k.1, h.2, k.2]⟩
lemma HI.cf {v} (h : HI μ f v) (e : ∀ x, f x = g x) : HI μ g v := funext e ▸ h
lemma HI.cv {v w} (h : HI μ f v) (e : v = w) : HI μ f w := e ▸ h
lemma HI.le {v w} (h : HI μ f v) (k : HI μ g w) (e : ∀ x, f x ≤ g x) : v ≤ w := h.2 ▸ k.2 ▸ integral_mono h.1 k.1 e
lemma HI.lea {v w} (h : HI μ f v) (k : HI μ g w) (e : ∀ᵐ x ∂μ, f x ≤ g x) : v ≤ w := h.2 ▸ k.2 ▸ integral_mono_ae h.1 k.1 e
lemma MeasureTheory.Integrable.hi (h : Integrable f μ) : HI μ f (∫ x, f x ∂μ) := ⟨h, rfl⟩
lemma HI.lin {n} {f : ℕ → α → ℝ} {v : ℕ → ℝ} (c : ℕ → ℝ) (h : ∀ i < n, HI μ (f i) (v i)) : HI μ (fun x => ∑ i ∈ rg n, c i * f i x) (∑ i ∈ rg n, c i * v i) := HI.sum fun i hi => (h i hi).mul _
lemma HI.qf {n} {w : α → ℝ} {f : ℕ → α → ℝ} {A : Mx} (h : ∀ i < n, ∀ j < n, HI μ (fun x => w x * (f i x * f j x)) (A i j)) (c : ℕ → ℝ) : HI μ (fun x => w x * (∑ i ∈ rg n, c i * f i x)^2) (qf n A c) :=
  ((HI.sum fun i a => HI.sum fun j b => (h i a j b).mul (c i * c j)).cf fun x => by rw [sq, sum_mul_sum]; simp only [mul_sum]; sring).cv (by unfold _root_.qf; /-> ⊢ ∑ i ∈ rg n, ∑ i_1 ∈ rg n, c i * c i_1 * A i i_1 = ∑ i ∈ rg n, ∑ j ∈ rg n, c i * A i j * c j -/ sring)
structure Bd (f : α → ℝ) : Prop where
  m : Measurable f
  b : ∃ C, ∀ x, |f x| ≤ C
lemma Bd.const (c : ℝ) : Bd fun _ : α => c := ⟨measurable_const, _, fun _ => le_rfl⟩
lemma Bd.add : Bd f → Bd g → Bd fun x => f x + g x := fun ⟨a,_,b⟩ ⟨c,_,d⟩ => ⟨a.add c, _, fun x => (abs_add_le _ _).trans (add_le_add (b x) (d x))⟩
lemma Bd.mul : Bd f → Bd g → Bd fun x => f x * g x := …  -- left out, as it's much like another proof
lemma Bd.neg (h : Bd f) : Bd fun x => -f x := by simpa using (Bd.const (-1)).mul h
lemma Bd.sub (h : Bd f) (k : Bd g) : Bd fun x => f x - g x := h.add k.neg
lemma Bd.sq (h : Bd f) : Bd fun x => f x ^ 2 := by simpa [pow_two] using h.mul h
lemma Bd.sum {ι : Type} {s : Finset ι} {f : ι → α → ℝ} (h : ∀ i, Bd (f i)) : Bd fun x => ∑ i ∈ s, f i x := …  -- left out, as it's much like another proof
lemma Bd.comp {u : β → α} (h : Bd f) (k : Measurable u) : Bd fun x => f (u x) := ⟨h.m.comp k, h.b.imp fun _ b _ => b _⟩
def Bd2 (F : α → β → ℝ) := Bd fun p : α × β => F p.1 p.2
def Bd3 (F : α → β → γ → ℝ) := Bd fun p : α × β × γ => F p.1 p.2.1 p.2.2
lemma Bd2.comp {F : α → β → ℝ} {u : δ → α} {v : δ → β} (h : Bd2 F) (a : Measurable u) (b : Measurable v) : Bd fun x => F (u x) (v x) := Bd.comp h (a.prodMk b)
lemma Bd3.comp {F : α → β → γ → ℝ} {u : δ → α} {v : δ → β} {w : δ → γ} (h : Bd3 F) (a : Measurable u) (b : Measurable v) (c : Measurable w) : Bd fun x => F (u x) (v x) (w x) := Bd.comp h (a.prodMk (b.prodMk c))
lemma Bd.ci {f : ℕ → α → ℝ} {u : β → α} (h : ∀ i, Bd (f i)) {i} (k : Measurable u) : Bd fun x => f i (u x) := (h i).comp k
variable [IsFiniteMeasure μ] [IsFiniteMeasure ν]
lemma Bd.int {F : α → β → ℝ} (h : Bd fun p : α × β => F p.1 p.2) : Bd fun x => ∫ y, F x y ∂ν :=
  let ⟨a,_,b⟩ := h
  ⟨a.stronglyMeasurable.integral_prod_right'.measurable, _, fun x => norm_integral_le_of_norm_le_const (f := F x) (ae_of_all _ fun y => b (x,y))⟩
lemma Bd.i (h : Bd f) : Integrable f μ := let ⟨a,C,b⟩ := h; .of_bound a.aestronglyMeasurable C (ae_of_all _ b)
@[fun_prop] lemma mcons {n} {u : β → α} {v : β → Fin n → α} (a : Measurable u) (b : Measurable v) : Measurable fun x => Matrix.vecCons (u x) (v x) :=
  measurable_pi_iff.2 fun i => Fin.cases (by simpa) (fun j => by simpa using b.eval) i
open Lean Elab Tactic Meta in
elab "bdh" : tactic => withMainContext do
  for d in ← getLCtx do
    if d.isImplementationDetail then continue
    let t ← instantiateMVars d.type
    let some c := t.consumeMData.getForallBody.getAppFn.constName? | continue
    unless c == ``Bd || c == ``Bd2 || c == ``Bd3 do continue
    let s ← saveState
    try
      let (xs, _, _) ← forallMetaTelescope t
      let e ← mkConstWithFreshMVarLevels (c ++ `comp)
      let (ys, bs, r) ← forallMetaTelescope (← inferType e)
      let k := (bs.findIdx? (·.isExplicit)).get!
      let g ← getMainGoal
      unless ← isDefEq ys[k]! (mkAppN d.toExpr xs) do throwError "a"
      unless ← withReducibleAndInstances (isDefEq r (← g.getType)) do throwError "b"
      g.assign (mkAppN e ys)
      for y in ys.toList.drop (k+1) do
        let [] ← Lean.Elab.Tactic.run y.mvarId! (withoutRecover (evalTactic (← `(tactic| fun_prop)))) | throwError "c"
      replaceMainGoal []
      return
    catch _ => s.restore
  throwError "bdh"
syntax "bd" : tactic
macro_rules | `(tactic| bd) => `(tactic| first
  | with_reducible assumption
  | with_reducible exact Bd.const _
  | (with_reducible first | apply Bd.mul | apply Bd.add | apply Bd.sub | apply Bd.sq | apply Bd.neg | (apply Bd.sum; intro _) | apply Bd.int) <;> bd
  | bdh
  | ((first | unfold Bd2 | unfold Bd3 | unfold qf | (with_reducible apply Bd.i) | fail_if_no_progress dsimp only); bd))
lemma iadd (a : Bd f) (b : Bd g) : ∫ x, f x + g x ∂μ = ∫ x, f x ∂μ + ∫ x, g x ∂μ := integral_add a.i b.i
lemma isub (a : Bd f) (b : Bd g) : ∫ x, f x - g x ∂μ = ∫ x, f x ∂μ - ∫ x, g x ∂μ := integral_sub a.i b.i
lemma isum {ι : Type} {s : Finset ι} {f : ι → α → ℝ} (h : ∀ i, Bd (f i)) : ∫ x, ∑ i ∈ s, f i x ∂μ = ∑ i ∈ s, ∫ x, f i x ∂μ := integral_finset_sum _ fun i _ => (h i).i
lemma imono (μ : Measure α) [IsFiniteMeasure μ] (h : ∀ x, f x ≤ g x) (a : Bd f := by bd) (b : Bd g := by bd) : ∫ x, f x ∂μ ≤ ∫ x, g x ∂μ := integral_mono a.i b.i h
lemma iswap (μ : Measure α) (ν : Measure β) [IsFiniteMeasure μ] [IsFiniteMeasure ν] (F : α → β → ℝ) (h : Bd2 F := by bd) : ∫ x, ∫ y, F x y ∂ν ∂μ = ∫ y, ∫ x, F x y ∂μ ∂ν := integral_integral_swap (Bd.i h)
omit [IsFiniteMeasure μ] in
lemma ic (h : ∀ x, f x = g x) : ∫ x, f x ∂μ = ∫ x, g x ∂μ := by simp only [h]
macro "ilin" l:(Lean.Parser.Tactic.location)? : tactic => `(tactic| simp (disch := (intros; bd)) only [iadd, isub, isum, integral_const_mul, integral_neg] $[$l]?)
lemma hb (μ : Measure α) [IsFiniteMeasure μ] (f : α → ℝ) (h : Bd f := by bd) : HI μ f (∫ x, f x ∂μ) := h.i.hi
lemma ilc {n} {u : ℕ → α → ℝ} (hu : ∀ i, Bd (u i)) (hf : Bd f) (c : ℕ → ℝ) : ∫ x, (∑ i ∈ rg n, c i * u i x) * f x ∂μ = ∑ i ∈ rg n, c i * ∫ x, u i x * f x ∂μ := by
  simp only [sum_mul, mul_assoc]; /-> ⊢ ∫ (x : α), ∑ x_1 ∈ rg n, c x_1 * (u x_1 x * f x) ∂μ = ∑ i ∈ rg n, c i * ∫ (x : α), u i x * f x ∂μ -/ ilin
lemma irc {n} {u : ℕ → α → ℝ} (hu : ∀ i, Bd (u i)) (hf : Bd f) (c : ℕ → ℝ) : ∫ x, f x * (∑ i ∈ rg n, c i * u i x) ∂μ = ∑ i ∈ rg n, c i * ∫ x, f x * u i x ∂μ := by
  simpa only [mul_comm] using ilc (μ := μ) (n := n) hu hf c
lemma bessel {n} {u : ℕ → α → ℝ} (hu : ∀ i, Bd (u i)) {A : Mx} (e : ∀ i < n, ∀ j < n, ∫ x, u i x * u j x ∂μ = A i j) (p : PS n fun i j => dl i j - A i j) (hf : Bd f) : ∑ i ∈ rg n, (∫ x, u i x * f x ∂μ)^2 ≤ ∫ x, f x^2 ∂μ := by
  let c := fun i => ∫ x, u i x * f x ∂μ
  have a := HI.qf (μ := μ) (w := fun _ => 1) (f := u) (A := A) (n := n) (fun i a j b => ⟨by bd, by simpa using e i a j b⟩) c
  --> a : HI μ (fun x => 1 * (∑ i ∈ rg n, c i * u i x) ^ 2) (qf n A c)
  have b := ((hb μ fun x => (∑ i ∈ rg n, c i * u i x) * f x).mul 2).le (a.add (hb μ fun x => f x^2)) fun x => by nlinarith [sq_nonneg (f x - ∑ i ∈ rg n, c i * u i x)]
  --> b : 2 * ∫ (x : α), (∑ i ∈ rg n, c i * u i x) * f x ∂μ ≤ qf n A c + ∫ (x : α), f x ^ 2 ∂μ
  have := p c
  --> this : 0 ≤ qf n (fun i j => dl i j - A i j) c
  rw [qf_sub, qf_dl] at this; rw [ilc hu hf] at b; simp only [c, ← sq] at *; /-> a : HI μ (fun x => 1 * (∑ x_1 ∈ rg n, (∫ (x : α), u x_1 x * f x ∂μ) * u x_1 x) ^ 2) (qf n A fun i => ∫ (x : α), u i x * f x ∂μ);  b : 2 * ∑ x ∈ rg n, (∫ (x_1 : α), u x x_1 * f x_1 ∂μ) ^ 2 ≤ (qf n A fun i => ∫ (x : α), u i x * f x ∂μ) + ∫ (x : α), f x ^ 2 ∂μ;  this : 0 ≤ ∑ x ∈ rg n, (∫ (x_1 : α), u x x_1 * f x_1 ∂μ) ^ 2 - qf n A fun i => ∫ (x : α), u i x * f x ∂μ -/ linarith
lemma icons {n} (μ : Measure α) [SigmaFinite μ] {F : (Fin (n+1) → α) → ℝ} (h : Integrable F (Measure.pi fun _ => μ)) : HI (Measure.pi fun _ => μ) (fun x => ∫ y, F (Matrix.vecCons y x) ∂μ) (∫ x, F x ∂Measure.pi fun _ => μ) := by
  have m := (measurePreserving_piFinSuccAbove (fun _ : Fin (n+1) => μ) 0).symm
  --> m : MeasurePreserving (⇑(MeasurableEquiv.piFinSuccAbove (fun x => α) 0).symm) (μ.prod (Measure.pi fun j => μ)) (Measure.pi fun x => μ)
  have i := m.integrable_comp_of_integrable h
  --> i : Integrable (F ∘ ⇑(MeasurableEquiv.piFinSuccAbove (fun x => α) 0).symm) (μ.prod (Measure.pi fun j => μ))
  have e : ∀ p, (MeasurableEquiv.piFinSuccAbove (fun _ : Fin (n+1) => α) 0).symm p = Matrix.vecCons p.1 p.2 := fun p => by simp [MeasurableEquiv.piFinSuccAbove, Fin.insertNthEquiv, Matrix.vecCons]
  --> e : ∀ (p : α × (Fin n → α)), (MeasurableEquiv.piFinSuccAbove (fun x => α) 0).symm p = Matrix.vecCons p.1 p.2
  rw [← m.integral_comp']; simp only [Function.comp_def, e] at i ⊢
  --> i : Integrable (fun x => F (Matrix.vecCons x.1 x.2)) (μ.prod (Measure.pi fun j => μ))
  --> ⊢ HI (Measure.pi fun x => μ) … (∫ (x : α × (Fin n → α)), F (Matrix.vecCons x.1 x.2) ∂μ.prod (Measure.pi fun x => μ))
  exact ⟨i.integral_prod_right, (integral_prod_symm _ i).symm⟩
end
lemma bdc {α : Type} [MeasurableSpace α] [TopologicalSpace α] [OpensMeasurableSpace α] {f : α → ℝ} (c : Continuous f) (h : HasCompactSupport f) : Bd f := ⟨c.measurable, c.bounded_above_of_compact_support h⟩
lemma bdg {α : Type} [MeasurableSpace α] {f : α → ℝ} (c : Measurable f) {a : ℝ} (h : 0 ≤ a) : Bd fun x => Real.exp (-a * f x^2) :=
  ⟨by fun_prop, 1, fun x => by rw [Real.abs_exp, Real.exp_le_one_iff]; /-> ⊢ -a * f x ^ 2 ≤ 0 -/ nlinarith [sq_nonneg (f x)]⟩

end
end
section
open MeasureTheory Finset
set_option maxHeartbeats 1000000
noncomputable section
infixr:67 " ∷ " => Matrix.vecCons
abbrev pm {X : Type} [MeasurableSpace X] (μ : Measure X) (n : ℕ) : Measure (Fin n → X) := Measure.pi fun _ => μ
section
variable {X : Type} {n : ℕ}
def Alt (Φ : (Fin n → X) → ℝ) : Prop := ∀ i j, i ≠ j → ∀ x, Φ (x ∘ Equiv.swap i j) = -Φ x
lemma Alt.perm {Φ : (Fin n → X) → ℝ} (h : Alt Φ) (p : Equiv.Perm (Fin n)) : ∀ x, Φ (x ∘ p) = ((Equiv.Perm.sign p : ℤ) : ℝ) * Φ x := by
  induction p using Equiv.Perm.swap_induction_on with
  | one => simp
  | swap_mul p i j e k => intro x; rw [Equiv.Perm.coe_mul, ← Function.comp_assoc, k, h i j e]; simp [e]
lemma csw (y : X) (x : Fin n → X) (i j : Fin n) : (y ∷ x) ∘ Equiv.swap i.succ j.succ = y ∷ (x ∘ Equiv.swap i j) := (Matrix.cons_swap ..).symm
lemma csw0 (y z : X) (x : Fin n → X) : (y ∷ z ∷ x) ∘ Equiv.swap 0 1 = z ∷ y ∷ x := Matrix.cons_cons_comp_swap_zero_one ..
lemma Alt.sl {Φ : (Fin (n+1) → X) → ℝ} (h : Alt Φ) (y) : Alt fun x => Φ (y ∷ x) := fun i j e x => by
  --> ⊢ (fun x => Φ (y ∷ x)) (x ∘ ⇑(Equiv.swap i j)) = -(fun x => Φ (y ∷ x)) x
  simp only [← csw]; /-> ⊢ Φ ((y ∷ x) ∘ ⇑(Equiv.swap i.succ j.succ)) = -Φ (y ∷ x) -/ exact h _ _ (by simpa) _
lemma Alt.top {Φ : (Fin (n+2) → X) → ℝ} (h : Alt Φ) (y z x) : Φ (y ∷ z ∷ x) = -Φ (z ∷ y ∷ x) := by rw [← h 0 1 (by simp), csw0]
lemma exc (x : Fin (n+1) → X) : ∃ y z, x = y ∷ z := ⟨_, _, (Matrix.cons_head_tail x).symm⟩
lemma alt_of {Φ : (Fin (n+2) → X) → ℝ} (a : ∀ y, Alt fun x => Φ (y ∷ x)) (b : ∀ y z x, Φ (y ∷ z ∷ x) = -Φ (z ∷ y ∷ x)) : Alt Φ := by
  have (p : Equiv.Perm (Fin (n+2))) : ∀ x, Φ (x ∘ p) = ((Equiv.Perm.sign p : ℤ) : ℝ) * Φ x := by
    have m : p ∈ (⊤ : Submonoid _) := trivial
    --> m : p ∈ ⊤
    rw [← Equiv.Perm.mclosure_swap_castSucc_succ] at m
    --> m : p ∈ Submonoid.closure (Set.range fun i => Equiv.swap i.castSucc i.succ)
    induction m using Submonoid.closure_induction with
    --> ⊢ ∀ (x : Fin (n + 2) → X), Φ (x ∘ ⇑1) = ↑↑(Equiv.Perm.sign 1) * Φ x
    | one => simp
    --> q : Equiv.Perm (Fin (n + 2))
    --> hy✝ : q ∈ Submonoid.closure (Set.range fun i => Equiv.swap i.castSucc i.succ)
    --> h : ∀ (x : Fin (n + 2) → X), Φ (x ∘ ⇑p) = ↑↑(Equiv.Perm.sign p) * Φ x
    --> k : ∀ (x : Fin (n + 2) → X), Φ (x ∘ ⇑q) = ↑↑(Equiv.Perm.sign q) * Φ x
    --> ⊢ ∀ (x : Fin (n + 2) → X), Φ (x ∘ ⇑(p * q)) = ↑↑(Equiv.Perm.sign (p * q)) * Φ x
    | mul p q _ _ h k => intro x; rw [Equiv.Perm.coe_mul, ← Function.comp_assoc, k, h]; simp; /-> x : Fin (n + 2) → X  ⊢ ↑↑(Equiv.Perm.sign q) * (↑↑(Equiv.Perm.sign p) * Φ x) = ↑↑(Equiv.Perm.sign p) * ↑↑(Equiv.Perm.sign q) * Φ x -/ ring
    | mem p h =>
      --> h : p ∈ Set.range fun i => Equiv.swap i.castSucc i.succ
      obtain ⟨i, rfl⟩ := h; intro x; obtain ⟨y, x, rfl⟩ := exc x
      --> i : Fin (n + 1);  y : X;  x : Fin (n + 1) → X
      --> ⊢ Φ ((y ∷ x) ∘ ⇑((fun i => Equiv.swap i.castSucc i.succ) i)) = ↑↑(Equiv.Perm.sign ((fun i => Equiv.swap i.castSucc i.succ) i)) * Φ (y ∷ x)
      rw [Equiv.Perm.sign_swap Fin.castSucc_lt_succ.ne]
      --> ⊢ Φ ((y ∷ x) ∘ ⇑((fun i => Equiv.swap i.castSucc i.succ) i)) = ↑↑(-1) * Φ (y ∷ x)
      cases i using Fin.cases with
      --> ⊢ Φ ((y ∷ x) ∘ ⇑((fun i => Equiv.swap i.castSucc i.succ) 0)) = ↑↑(-1) * Φ (y ∷ x)
      | zero => obtain ⟨z, x, rfl⟩ := exc x; /-> z : X;  x : Fin n → X  ⊢ Φ ((y ∷ z ∷ x) ∘ ⇑((fun i => Equiv.swap i.castSucc i.succ) 0)) = ↑↑(-1) * Φ (y ∷ z ∷ x) -/ simpa [csw0] using b z y x
      --> i : Fin n  ⊢ Φ ((y ∷ x) ∘ ⇑((fun i => Equiv.swap i.castSucc i.succ) i.succ)) = ↑↑(-1) * Φ (y ∷ x)
      | succ i => beta_reduce; rw [← Fin.succ_castSucc, csw]; /-> ⊢ Φ (y ∷ x ∘ ⇑(Equiv.swap i.castSucc i.succ)) = ↑↑(-1) * Φ (y ∷ x) -/ simpa using a y i.castSucc i.succ Fin.castSucc_lt_succ.ne x
  intro i j e x; /-> i j : Fin (n + 2);  e : i ≠ j;  x : Fin (n + 2) → X  ⊢ Φ (x ∘ ⇑(Equiv.swap i j)) = -Φ x -/ simp [this, e]
def cre (f : X → ℝ) : ∀ {n}, ((Fin n → X) → ℝ) → (Fin (n+1) → X) → ℝ
  | 0, Φ, x => f (x 0) * Φ (fun i => x i.succ)
  | _+1, Φ, x => f (x 0) * Φ (fun i => x i.succ) - cre f (fun z => Φ (x 0 ∷ z)) (fun i => x i.succ)
variable {f g : X → ℝ}
lemma cre0 (Φ : (Fin 0 → X) → ℝ) (y x) : cre f Φ (y ∷ x) = f y * Φ x := by rw [cre]; /-> ⊢ (f ((y ∷ x) 0) * Φ fun i => (y ∷ x) i.succ) = f y * Φ x -/ simp only [Matrix.cons_val_zero, Matrix.cons_val_succ]
lemma cre1 (Φ : (Fin (n+1) → X) → ℝ) (y x) : cre f Φ (y ∷ x) = f y * Φ x - cre f (fun z => Φ (y ∷ z)) x := by rw [cre]; /-> ⊢ ((f ((y ∷ x) 0) * Φ fun i => (y ∷ x) i.succ) - cre f (fun z => Φ ((y ∷ x) 0 ∷ z)) fun i => (y ∷ x) i.succ) = … -/ simp only [Matrix.cons_val_zero, Matrix.cons_val_succ]
lemma cre_ex (f : X → ℝ) (x : Fin (n+1) → X) : ∃ (c : ℕ → ℝ) (z : ℕ → Fin n → X), ∀ Φ, cre f Φ x = ∑ i ∈ rg (n+1), c i * Φ (z i) := by
  induction n with
  --> x : Fin (0 + 1) → X  ⊢ ∃ c z, ∀ (Φ : (Fin 0 → X) → ℝ), cre f Φ x = ∑ i ∈ rg (0 + 1), c i * Φ (z i)
  | zero => obtain ⟨y, x, rfl⟩ := exc x; /-> y : X;  x : Fin 0 → X  ⊢ ∃ c z, ∀ (Φ : (Fin 0 → X) → ℝ), cre f Φ (y ∷ x) = ∑ i ∈ rg (0 + 1), c i * Φ (z i) -/ exact ⟨fun _ => f y, fun _ => x, fun Φ => by simp [cre0]⟩
  | succ n h =>
    --> h : ∀ (x : Fin (n + 1) → X), ∃ c z, ∀ (Φ : (Fin n → X) → ℝ), cre f Φ x = ∑ i ∈ rg (n + 1), c i * Φ (z i)
    --> x : Fin (n + 1 + 1) → X
    --> ⊢ ∃ c z, ∀ (Φ : (Fin (n + 1) → X) → ℝ), cre f Φ x = ∑ i ∈ rg (n + 1 + 1), c i * Φ (z i)
    obtain ⟨y, x, rfl⟩ := exc x; obtain ⟨c, z, e⟩ := h x
    --> y : X;  x : Fin (n + 1) → X;  c : ℕ → ℝ;  z : ℕ → Fin n → X
    --> e : ∀ (Φ : (Fin n → X) → ℝ), cre f Φ x = ∑ i ∈ rg (n + 1), c i * Φ (z i)
    --> ⊢ ∃ c z, ∀ (Φ : (Fin (n + 1) → X) → ℝ), cre f Φ (y ∷ x) = ∑ i ∈ rg (n + 1 + 1), c i * Φ (z i)
    refine ⟨fun i => i.casesOn (f y) (-c ·), fun i => i.casesOn x (y ∷ z ·), fun Φ => ?_⟩
    --> Φ : (Fin (n + 1) → X) → ℝ
    --> ⊢ cre f Φ (y ∷ x) = ∑ i ∈ rg (n + 1 + 1), (fun i => Nat.casesOn i (f y) fun x => -c x) i * Φ ((fun i => Nat.casesOn (motive := fun x => Fin (n + 1) → X) i x fun x => y ∷ z x) i)
    rw [sum_range_succ', cre1, e]; simp; /-> ⊢ f y * Φ x - ∑ i ∈ rg (n + 1), c i * Φ (y ∷ z i) = -∑ x ∈ rg (n + 1), c x * Φ (y ∷ z x) + f y * Φ x -/ ring
lemma cre_neg (Φ : (Fin n → X) → ℝ) (x) : cre f (fun z => -Φ z) x = -cre f Φ x := by obtain ⟨c,z,e⟩ := cre_ex f x; /-> c : ℕ → ℝ;  z : ℕ → Fin n → X;  e : ∀ (Φ : (Fin n → X) → ℝ), cre f Φ x = ∑ i ∈ rg (n + 1), c i * Φ (z i) -/ simp [e]
lemma Alt.cre {Φ : (Fin n → X) → ℝ} (h : Alt Φ) : Alt (cre f Φ) := by
  induction n with
  --> Φ : (Fin 0 → X) → ℝ
  | zero => intro i j e; /-> i j : Fin (0 + 1);  e : i ≠ j  ⊢ ∀ (x : Fin (0 + 1) → X), _root_.cre f Φ (x ∘ ⇑(Equiv.swap i j)) = -_root_.cre f Φ x -/ omega
  | succ n k =>
    --> k : ∀ {Φ : (Fin n → X) → ℝ}, Alt Φ → Alt (_root_.cre f Φ);  Φ : (Fin (n + 1) → X) → ℝ
    refine alt_of (fun y i j e x => ?_) fun y z x => ?_
    --> y : X;  i j : Fin (n + 1);  e : i ≠ j;  x : Fin (n + 1) → X
    --> ⊢ (fun x => _root_.cre f Φ (y ∷ x)) (x ∘ ⇑(Equiv.swap i j)) = -(fun x => _root_.cre f Φ (y ∷ x)) x
    · simp only [cre1]; rw [h i j e, k (h.sl y) i j e]; /-> ⊢ f y * -Φ x - -_root_.cre f (fun x => Φ (y ∷ x)) x = -(f y * Φ x - _root_.cre f (fun z => Φ (y ∷ z)) x) -/ ring
    --> y z : X;  x : Fin n → X  ⊢ _root_.cre f Φ (y ∷ z ∷ x) = -_root_.cre f Φ (z ∷ y ∷ x)
    · cases n with
      --> k : ∀ {Φ : (Fin 0 → X) → ℝ}, Alt Φ → Alt (_root_.cre f Φ);  Φ : (Fin (0 + 1) → X) → ℝ;  x : Fin 0 → X
      | zero => simp only [cre1, cre0]; /-> ⊢ f y * Φ (z ∷ x) - f z * Φ (y ∷ x) = -(f z * Φ (y ∷ x) - f y * Φ (z ∷ x)) -/ ring
      --> k : ∀ {Φ : (Fin (n + 1) → X) → ℝ}, Alt Φ → Alt (_root_.cre f Φ);  Φ : (Fin (n + 1 + 1) → X) → ℝ
      --> x : Fin (n + 1) → X
      | succ n => simp only [cre1, h.top y z, cre_neg]; /-> ⊢ f y * Φ (z ∷ x) - (f z * Φ (y ∷ x) - -_root_.cre f (fun z_1 => Φ (z ∷ y ∷ z_1)) x) = -(f z * Φ (y ∷ x) - (f y * Φ (z ∷ x) - _root_.cre f (fun z_1 => Φ (z ∷ y ∷ z_1)) x)) -/ ring
variable [MeasurableSpace X]
lemma bcre (hf : Bd f) {β : Type} [MeasurableSpace β] {F : β → (Fin n → X) → ℝ} (h : Bd2 F) {u : β → Fin (n+1) → X} (m : Measurable u) : Bd fun b => cre f (F b) (u b) := by
  induction n with
  --> F : β → (Fin 0 → X) → ℝ;  u : β → Fin (0 + 1) → X
  | zero => simp only [cre]; /-> ⊢ Bd fun b => f (u b 0) * F b fun i => u b i.succ -/ bd
  --> k : ∀ {F : β → (Fin n → X) → ℝ}, Bd2 F → ∀ {u : β → Fin (n + 1) → X}, Measurable u → Bd fun b => cre f (F b) (u b)
  --> F : β → (Fin (n + 1) → X) → ℝ;  u : β → Fin (n + 1 + 1) → X
  | succ n k => simp only [cre]; /-> ⊢ Bd fun b => (f (u b 0) * F b fun i => u b i.succ) - cre f (fun z => F b (u b 0 ∷ z)) fun i => u b i.succ -/ exact Bd.sub (by bd) (k (F := fun b z => F b (u b 0 ∷ z)) (by bd) (by fun_prop))
lemma Bd.cre {Φ : (Fin n → X) → ℝ} (h : Bd Φ) (hf : Bd f) : Bd (cre f Φ) := bcre hf (F := fun _ => Φ) (by bd) measurable_id
variable (μ : Measure X) [IsFiniteMeasure μ]
lemma ics {F : (Fin (n+1) → X) → ℝ} (h : Bd F) : ∫ x, F x ∂pm μ _ = ∫ y, ∫ x, F (y ∷ x) ∂pm μ _ ∂μ := (icons μ h.i).2.symm.trans (iswap _ _ _)
lemma adj (hf : Bd f) {Ψ : (Fin n → X) → ℝ} {Φ : (Fin (n+1) → X) → ℝ} (a : Bd Ψ) (b : Bd Φ) (h : Alt Φ) : ∫ x, cre f Ψ x * Φ x ∂pm μ _ = (n+1) * ∫ x, Ψ x * ∫ y, f y * Φ (y ∷ x) ∂μ ∂pm μ _ := by
  induction n with
  --> Ψ : (Fin 0 → X) → ℝ;  Φ : (Fin (0 + 1) → X) → ℝ
  --> ⊢ ∫ (x : Fin (0 + 1) → X), cre f Ψ x * Φ x ∂pm μ (0 + 1) = (↑0 + 1) * ∫ (x : Fin 0 → X), Ψ x * ∫ (y : X), f y * Φ (y ∷ x) ∂μ ∂pm μ 0
  | zero => rw [← (icons μ ((a.cre hf).mul b).i).2]; simp only [cre0, ← integral_const_mul]; /-> ⊢ (∫ (x : Fin 0 → X), ∫ (y : X), f y * Ψ x * Φ (y ∷ x) ∂μ ∂Measure.pi fun x => μ) = ∫ (a : Fin 0 → X), ∫ (a_1 : X), (↑0 + 1) * (Ψ a * (f a_1 * Φ (a_1 ∷ a))) ∂μ ∂pm μ 0 -/ exact ic fun _ => ic fun _ => by push_cast; /-> x✝¹ : Fin 0 → X;  x✝ : X  ⊢ f x✝ * Ψ x✝¹ * Φ (x✝ ∷ x✝¹) = (0 + 1) * (Ψ x✝¹ * (f x✝ * Φ (x✝ ∷ x✝¹))) -/ ring
  | succ n k =>
    --> k : ∀ {Ψ : (Fin n → X) → ℝ} {Φ : (Fin (n + 1) → X) → ℝ}, Bd Ψ → Bd Φ → Alt Φ → ∫ (x : Fin (n + 1) → X), cre f Ψ x * Φ x ∂pm μ (n + 1) = (↑n + 1) * ∫ (x : Fin n → X), Ψ x * ∫ (y : X), f y * Φ (y ∷ x) ∂μ ∂pm μ n
    --> Ψ : (Fin (n + 1) → X) → ℝ;  Φ : (Fin (n + 1 + 1) → X) → ℝ
    --> ⊢ ∫ (x : Fin (n + 1 + 1) → X), cre f Ψ x * Φ x ∂pm μ (n + 1 + 1) = (↑(n + 1) + 1) * ∫ (x : Fin (n + 1) → X), Ψ x * ∫ (y : X), f y * Φ (y ∷ x) ∂μ ∂pm μ (n + 1)
    have e (y) : ∫ x, cre f Ψ (y ∷ x) * Φ (y ∷ x) ∂pm μ _ = ∫ x, Ψ x * (f y * Φ (y ∷ x)) ∂pm μ _ + (n+1) * ∫ x, Ψ (y ∷ x) * ∫ z, f z * Φ (z ∷ y ∷ x) ∂μ ∂pm μ _ := by
      have c : Bd fun z => Ψ (y ∷ z) := by bd
      simp only [cre1, sub_mul]; rw [isub (by bd) ((c.cre hf).mul (by bd)), k c (by bd) (h.sl y)]
      --> ⊢ ∫ (x : Fin (n + 1) → X), f y * Ψ x * Φ (y ∷ x) ∂pm μ (n + 1) - (↑n + 1) * ∫ (x : Fin n → X), Ψ (y ∷ x) * ∫ (y_1 : X), f y_1 * Φ (y ∷ y_1 ∷ x) ∂μ ∂pm μ n = …
      simp only [h.top y, mul_neg, integral_neg, sub_neg_eq_add, mul_assoc, mul_left_comm (f y)]
    --> e : ∀ (y : X), ∫ (x : Fin (n + 1) → X), cre f Ψ (y ∷ x) * Φ (y ∷ x) ∂pm μ (n + 1) = ∫ (x : Fin (n + 1) → X), Ψ x * (f y * Φ (y ∷ x)) ∂pm μ (n + 1) + (↑n + 1) * ∫ (x : Fin n → X), Ψ (y ∷ x) * ∫ (z : X), f z * Φ (z ∷ y ∷ x) ∂μ ∂pm μ n
    rw [ics μ ((a.cre hf).mul b), ic e, iadd (by bd) (by bd), iswap μ (pm μ _) fun y x => Ψ x * (f y * Φ (y ∷ x))]
    --> ⊢ ∫ (y : Fin (n + 1) → X), ∫ (x : X), Ψ y * (f x * Φ (x ∷ y)) ∂μ ∂pm μ (n + 1) + ∫ (x : X), (↑n + 1) * ∫ (x_1 : Fin n → X), Ψ (x ∷ x_1) * ∫ (z : X), f z * Φ (z ∷ x ∷ x_1) ∂μ ∂pm μ n ∂μ = …
    simp only [integral_const_mul]
    --> ⊢ ∫ (y : Fin (n + 1) → X), Ψ y * ∫ (a : X), f a * Φ (a ∷ y) ∂μ ∂pm μ (n + 1) + (↑n + 1) * ∫ (a : X), ∫ (x : Fin n → X), Ψ (a ∷ x) * ∫ (z : X), f z * Φ (z ∷ a ∷ x) ∂μ ∂pm μ n ∂μ = …
    rw [ics μ (F := fun x => Ψ x * ∫ y, f y * Φ (y ∷ x) ∂μ) (by bd)]; push_cast; /-> ⊢ ∫ (y : X), ∫ (x : Fin n → X), Ψ (y ∷ x) * ∫ (y_1 : X), f y_1 * Φ (y_1 ∷ y ∷ x) ∂μ ∂pm μ n ∂μ + (↑n + 1) * ∫ (y : X), ∫ (x : Fin n → X), Ψ (y ∷ x) * ∫ (y_1 : X), f y_1 * Φ (y_1 ∷ y ∷ x) ∂μ ∂pm μ n ∂μ = (↑n + 1 + 1) * ∫ (y : X), ∫ (x : Fin n → X), Ψ (y ∷ x) * ∫ (y_1 : X), f y_1 * Φ (y_1 ∷ y ∷ x) ∂μ ∂pm μ n ∂μ -/ ring
def FS (X : Type) [MeasurableSpace X] (n : ℕ) : Submodule ℝ ((Fin n → X) → ℝ) where
  carrier := {Φ | Bd Φ ∧ Alt Φ}
  zero_mem' := ⟨Bd.const 0, fun _ _ _ _ => by simp⟩
  add_mem' a b := ⟨a.1.add b.1, fun i j e x => by simp [a.2 i j e, b.2 i j e, add_comm]⟩
  smul_mem' c _ a := ⟨(Bd.const c).mul a.1, fun i j e x => by simp [a.2 i j e]⟩
def An (hf : Bd f) : FS X (n+1) →ₗ[ℝ] FS X n where
  toFun Φ := ⟨fun x => ∫ y, f y * Φ.1 (y ∷ x) ∂μ, by have := Φ.2.1; bd, fun i j e x => by
    --> ⊢ (fun x => ∫ (y : X), f y * ↑Φ (y ∷ x) ∂μ) (x ∘ ⇑(Equiv.swap i j)) = -(fun x => ∫ (y : X), f y * ↑Φ (y ∷ x) ∂μ) x
    simp only [← integral_neg, ← mul_neg]; /-> ⊢ ∫ (y : X), f y * ↑Φ (y ∷ x ∘ ⇑(Equiv.swap i j)) ∂μ = ∫ (a : X), f a * -↑Φ (a ∷ x) ∂μ -/ exact ic fun y => congrArg _ (Φ.2.2.sl y i j e x)⟩
  map_add' a b := by have := a.2.1; have := b.2.1; ext x; simp [mul_add]; /-> this✝ : Bd ↑a;  this : Bd ↑b;  x : Fin n → X  ⊢ ∫ (y : X), f y * ↑a (y ∷ x) + f y * ↑b (y ∷ x) ∂μ = ∫ (y : X), f y * ↑a (y ∷ x) ∂μ + ∫ (y : X), f y * ↑b (y ∷ x) ∂μ -/ ilin
  map_smul' c a := by ext x; /-> x : Fin n → X  ⊢ ↑⟨fun x => ∫ (y : X), f y * ↑(c • a) (y ∷ x) ∂μ, ⋯⟩ x = ↑((RingHom.id ℝ) c • ⟨fun x => ∫ (y : X), f y * ↑a (y ∷ x) ∂μ, ⋯⟩) x -/ simp [mul_left_comm _ c, integral_const_mul]
def Cr (hf : Bd f) : FS X n →ₗ[ℝ] FS X (n+1) where
  toFun Φ := ⟨cre f Φ.1, Φ.2.1.cre hf, Φ.2.2.cre⟩
  map_add' a b := by ext x; obtain ⟨c,z,e⟩ := cre_ex f x; /-> x : Fin (n + 1) → X;  c : ℕ → ℝ;  z : ℕ → Fin n → X;  e : ∀ (Φ : (Fin n → X) → ℝ), cre f Φ x = ∑ i ∈ rg (n + 1), c i * Φ (z i)  ⊢ ↑⟨cre f ↑(a + b), ⋯⟩ x = ↑(⟨cre f ↑a, ⋯⟩ + ⟨cre f ↑b, ⋯⟩) x -/ simp [e, mul_add, sum_add_distrib]
  map_smul' c a := by ext x; obtain ⟨c,z,e⟩ := cre_ex f x; /-> x : Fin (n + 1) → X;  c : ℕ → ℝ;  z : ℕ → Fin n → X;  e : ∀ (Φ : (Fin n → X) → ℝ), cre f Φ x = ∑ i ∈ rg (n + 1), c i * Φ (z i)  ⊢ ↑⟨cre f ↑(c✝ • a), ⋯⟩ x = ↑((RingHom.id ℝ) c✝ • ⟨cre f ↑a, ⋯⟩) x -/ simp [e, mul_sum, mul_left_comm]
def ip : FS X n →ₗ[ℝ] FS X n →ₗ[ℝ] ℝ := LinearMap.mk₂ ℝ (fun a b => (∫ x, a.1 x * b.1 x ∂pm μ n) / n.factorial)
  (fun a b c => by simp [add_mul, iadd (a.2.1.mul c.2.1) (b.2.1.mul c.2.1), add_div])
  (fun c a b => by simp [mul_assoc, integral_const_mul, mul_div_assoc])
  (fun a b c => by simp [mul_add, iadd (a.2.1.mul b.2.1) (a.2.1.mul c.2.1), add_div])
  (fun c a b => by simp [mul_left_comm _ c, integral_const_mul, mul_div_assoc])
lemma ipe (a b : FS X n) : ip μ a b = (∫ x, a.1 x * b.1 x ∂pm μ n) / n.factorial := rfl
lemma Ane (hf : Bd f) (a : FS X (n+1)) (x) : (An μ hf a).1 x = ∫ y, f y * a.1 (y ∷ x) ∂μ := rfl
lemma Cre (hf : Bd f) (a : FS X n) : (Cr hf a).1 = cre f a.1 := rfl
lemma ips (a b : FS X n) : ip μ a b = ip μ b a := by simp only [ipe, mul_comm]
lemma ipp (a : FS X n) : 0 ≤ ip μ a a := div_nonneg (integral_nonneg fun _ => mul_self_nonneg _) (by positivity)
variable (hf : Bd f) (hg : Bd g)
lemma ipc (a : FS X n) (b) : ip μ (Cr hf a) b = ip μ a (An μ hf b) := by
  simp only [ipe, Ane, Cre, adj μ hf a.2.1 b.2.1 b.2.2, Nat.factorial_succ]; push_cast; /-> ⊢ ((↑n + 1) * ∫ (x : Fin n → X), ↑a x * ∫ (y : X), f y * ↑b (y ∷ x) ∂μ ∂pm μ n) / ((↑n + 1) * ↑n.factorial) = (∫ (x : Fin n → X), ↑a x * ∫ (y : X), f y * ↑b (y ∷ x) ∂μ ∂pm μ n) / ↑n.factorial -/ field_simp
lemma car (a : FS X (n+1)) : An μ hf (Cr hg a) = (∫ y, f y * g y ∂μ) • a - Cr hg (An μ hf a) := by
  ext x; obtain ⟨c,z,e⟩ := cre_ex g x; have := a.2.1
  --> x : Fin (n + 1) → X;  c : ℕ → ℝ;  z : ℕ → Fin n → X
  --> e : ∀ (Φ : (Fin n → X) → ℝ), cre g Φ x = ∑ i ∈ rg (n + 1), c i * Φ (z i);  this : Bd ↑a
  --> ⊢ ↑((An μ hf) ((Cr hg) a)) x = ↑((∫ (y : X), f y * g y ∂μ) • a - (Cr hg) ((An μ hf) a)) x
  simp only [Ane, Cre, cre1, Submodule.coe_sub, Submodule.coe_smul, Pi.sub_apply, Pi.smul_apply, smul_eq_mul, e, mul_sub, mul_sum]
  --> ⊢ ∫ (y : X), f y * (g y * ↑a x) - ∑ i ∈ rg (n + 1), f y * (c i * ↑a (y ∷ z i)) ∂μ = (∫ (y : X), f y * g y ∂μ) * ↑a x - ∑ i ∈ rg (n + 1), c i * ∫ (y : X), f y * ↑a (y ∷ z i) ∂μ
  simp only [mul_left_comm (f _) (c _)]; ilin; /-> ⊢ ∫ (x_1 : X), f x_1 * (g x_1 * ↑a x) ∂μ - ∑ x ∈ rg (n + 1), c x * ∫ (a_1 : X), f a_1 * ↑a (a_1 ∷ z x) ∂μ = … -/ simp only [← mul_assoc, integral_mul_const]
lemma car0 (a : FS X 0) : An μ hf (Cr hg a) = (∫ y, f y * g y ∂μ) • a := by
  ext x; /-> x : Fin 0 → X  ⊢ ↑((An μ hf) ((Cr hg) a)) x = ↑((∫ (y : X), f y * g y ∂μ) • a) x -/ simp [Ane, Cre, cre0, ← mul_assoc, integral_mul_const]
lemma aan (a : FS X (n+2)) : An μ hf (An μ hg a) = -An μ hg (An μ hf a) := by
  ext x; have := a.2.1
  --> x : Fin n → X;  this : Bd ↑a  ⊢ ↑((An μ hf) ((An μ hg) a)) x = ↑(-(An μ hg) ((An μ hf) a)) x
  simp only [Ane, Submodule.coe_neg, Pi.neg_apply, ← integral_const_mul, ← integral_neg]
  --> ⊢ ∫ (y : X), ∫ (a_1 : X), f y * (g a_1 * ↑a (a_1 ∷ y ∷ x)) ∂μ ∂μ = ∫ (a_1 : X), ∫ (a_2 : X), -(g a_1 * (f a_2 * ↑a (a_2 ∷ a_1 ∷ x))) ∂μ ∂μ
  rw [iswap μ μ _ (by bd)]; /-> ⊢ ∫ (y : X), ∫ (x_1 : X), f x_1 * (g y * ↑a (y ∷ x_1 ∷ x)) ∂μ ∂μ = … -/ exact ic fun y => ic fun z => by rw [a.2.2.top]; /-> y z : X  ⊢ f z * (g y * -↑a (z ∷ y ∷ x)) = -(g y * (f z * ↑a (z ∷ y ∷ x))) -/ ring
lemma nbes {m} {u : ℕ → X → ℝ} (hu : ∀ i, Bd (u i)) (e : ∀ i < m, ∀ j < m, ∫ x, u i x * u j x ∂μ = dl i j) (a : FS X (n+1)) : ∑ i ∈ rg m, ip μ (An μ (hu i) a) (An μ (hu i) a) ≤ (n+1) * ip μ a a := by
  have b := a.2.1
  --> b : Bd ↑a
  have := imono (pm μ n) fun x => bessel hu e (by simp [PS, qf]) (f := fun y => a.1 (y ∷ x)) (by bd)
  --> this : ∫ (x : Fin n → X), ∑ i ∈ rg m, (∫ (x_1 : X), u i x_1 * ↑a (x_1 ∷ x) ∂μ) ^ 2 ∂pm μ n ≤ ∫ (x : Fin n → X), ∫ (x_1 : X), ↑a (x_1 ∷ x) ^ 2 ∂μ ∂pm μ n
  rw [(icons μ b.sq.i).2] at this; ilin at this
  --> this : ∑ i ∈ rg m, ∫ (x : Fin n → X), … ∂pm μ n ≤ ∫ (x : Fin (n + 1) → X), ↑a x ^ 2 ∂Measure.pi fun x => μ
  simp only [ipe, Ane, ← sq, ← sum_div, Nat.factorial_succ]; push_cast; field_simp; /-> ⊢ ∑ x ∈ rg m, ∫ (x_1 : Fin n → X), (∫ (y : X), u x y * ↑a (y ∷ x_1) ∂μ) ^ 2 ∂pm μ n ≤ ∫ (x : Fin (n + 1) → X), ↑a x ^ 2 ∂pm μ (n + 1) -/ exact this
end

end
end
section
open MeasureTheory Finset
set_option maxHeartbeats 1000000
noncomputable section
abbrev T4 := ℕ → ℕ → Mx
def P2 (n : ℕ) (A B : Mx) : ℝ := ∑ a ∈ rg n, ∑ b ∈ rg n, A a b * B a b
def P4 (n : ℕ) (A B : T4) : ℝ := ∑ a ∈ rg n, ∑ b ∈ rg n, ∑ c ∈ rg n, ∑ d ∈ rg n, A a b c d * B a b c d
def fl (n : ℕ) (A : T4) : Mx := fun u v => A (u/n) (u%n) (v/n) (v%n)
lemma P2p {n A B} (a : PS n A) (b : PS n B) (s : Sy n B) : 0 ≤ P2 n A B := by
  obtain ⟨m,v,e⟩ := b.dec s
  --> m : ℕ;  v : Mx;  e : ∀ i < n, ∀ j < n, B i j = ∑ l ∈ rg m, v l i * v l j
  refine (sum_nonneg (s := rg m) fun l _ => a (v l)).trans_eq ?_
  --> ⊢ ∑ i ∈ rg m, qf n A (v i) = P2 n A B
  simp only [qf]; rw [← c3]; /-> ⊢ ∑ a ∈ rg n, ∑ b ∈ rg n, ∑ c ∈ rg m, v c a * A a b * v c b = P2 n A B -/ exact sc fun i a => sc fun j b => by rw [e i a j b, mul_sum]; /-> i : ℕ;  a : i < n;  j : ℕ;  b : j < n  ⊢ ∑ c ∈ rg m, v c i * A i j * v c j = ∑ i_1 ∈ rg m, A i j * (v i_1 i * v i_1 j) -/ sring
lemma P4f {n A B} : P2 (n*n) (fl n A) (fl n B) = P4 n A B := by
  rw [P4, ← flat']; /-> ⊢ P2 (n * n) (fl n A) (fl n B) = ∑ u ∈ rg (n * n), ∑ c ∈ rg n, ∑ d ∈ rg n, A (u / n) (u % n) c d * B (u / n) (u % n) c d -/ exact sc fun _ _ => by rw [← flat']; /-> x✝ : x✝¹ < n * n  ⊢ ∑ b ∈ rg (n * n), fl n A x✝¹ b * fl n B x✝¹ b = ∑ u ∈ rg (n * n), A (x✝¹ / n) (x✝¹ % n) (u / n) (u % n) * B (x✝¹ / n) (x✝¹ % n) (u / n) (u % n) -/ rfl
section
variable {M : ℕ} {Z A B : T4} {g : Mx}
lemma P4c (h : ∀ a < M, ∀ b < M, ∀ c < M, ∀ d < M, A a b c d = B a b c d) : P4 M Z A = P4 M Z B := sc fun a i => sc fun b j => sc fun c k => sc fun d l => by rw [h a i b j c k d l]
lemma P4a : P4 M Z (fun a b c d => A a b c d + B a b c d) = P4 M Z A + P4 M Z B := by simp only [P4, mul_add, sum_add_distrib]
lemma P4s : P4 M Z (fun a b c d => A a b c d - B a b c d) = P4 M Z A - P4 M Z B := by simp only [P4, mul_sub, sum_sub_distrib]
lemma P4m {k} : P4 M Z (fun a b c d => k * A a b c d) = k * P4 M Z A := by simp only [P4, mul_sum]; /-> ⊢ ∑ x ∈ rg M, ∑ x_1 ∈ rg M, ∑ x_2 ∈ rg M, ∑ x_3 ∈ rg M, Z x x_1 x_2 x_3 * (k * A x x_1 x_2 x_3) = ∑ x ∈ rg M, ∑ x_1 ∈ rg M, ∑ x_2 ∈ rg M, ∑ i ∈ rg M, k * (Z x x_1 x_2 i * A x x_1 x_2 i) -/ sring
lemma P4x : P4 M Z A = P4 M A Z := by simp only [P4]; /-> ⊢ ∑ a ∈ rg M, ∑ b ∈ rg M, ∑ c ∈ rg M, ∑ d ∈ rg M, Z a b c d * A a b c d = ∑ a ∈ rg M, ∑ b ∈ rg M, ∑ c ∈ rg M, ∑ d ∈ rg M, A a b c d * Z a b c d -/ sring
lemma P2x {A B} : P2 M A B = P2 M B A := by simp only [P2]; sring
lemma P2a {A B : Mx} : P2 M (fun a b => A a b + B a b) g = P2 M A g + P2 M B g := by simp only [P2, add_mul, sum_add_distrib]
lemma P2s {A B : Mx} : P2 M (fun a b => A a b - B a b) g = P2 M A g - P2 M B g := by simp only [P2, sub_mul, sum_sub_distrib]
lemma P2m {A : Mx} {k} : P2 M (fun a b => k * A a b) g = k * P2 M A g := by simp only [P2, mul_sum]; /-> ⊢ ∑ x ∈ rg M, ∑ x_1 ∈ rg M, k * A x x_1 * g x x_1 = ∑ x ∈ rg M, ∑ i ∈ rg M, k * (A x i * g x i) -/ sring
lemma P4l : P4 M Z A = P4 M (fun a b c d => Z b a c d) fun a b c d => A b a c d := sum_comm
lemma P4i : P4 M Z A = P4 M (fun a b c d => Z a c b d) fun a b c d => A a c b d := sc fun _ _ => sum_comm
lemma P4r : P4 M Z A = P4 M (fun a b c d => Z a b d c) fun a b c d => A a b d c := sc fun _ _ => sc fun _ _ => sum_comm
lemma k0 {f : Mx} : P4 M Z (fun a b c d => g a b * f c d) = P2 M (fun a b => P2 M (Z a b) f) g := by simp only [P4, P2, sum_mul]; /-> ⊢ ∑ x ∈ rg M, ∑ x_1 ∈ rg M, ∑ x_2 ∈ rg M, ∑ x_3 ∈ rg M, Z x x_1 x_2 x_3 * (g x x_1 * f x_2 x_3) = ∑ x ∈ rg M, ∑ b ∈ rg M, ∑ x_1 ∈ rg M, ∑ i ∈ rg M, Z x b x_1 i * f x_1 i * g x b -/ sring
lemma k0' {f : Mx} : P4 M Z (fun a b c d => g c d * f a b) = P2 M (fun c d => P2 M (fun a b => Z a b c d) f) g := by rw [← k0]; /-> ⊢ (P4 M Z fun a b c d => g c d * f a b) = P4 M (fun c d a b => Z a b c d) fun a b c d => g a b * f c d -/ exact c4 ..
lemma k1 : P4 M Z (fun a b c d => dl b d * g a c) = P2 M (fun a c => ∑ p ∈ rg M, Z a p c p) g := by
  rw [P4i]; simp only [P4, P2, sum_mul]; /-> ⊢ ∑ x ∈ rg M, ∑ x_1 ∈ rg M, ∑ x_2 ∈ rg M, ∑ x_3 ∈ rg M, Z x x_2 x_1 x_3 * (dl x_2 x_3 * g x x_1) = ∑ x ∈ rg M, ∑ x_1 ∈ rg M, ∑ i ∈ rg M, Z x i x_1 i * g x x_1 -/ exact sc fun _ _ => sc fun _ _ => sc fun _ h => by simp [dl, h]
lemma k2 : P4 M Z (fun a b c d => dl a d * g b c) = P2 M (fun a c => ∑ p ∈ rg M, Z p a c p) g := by rw [P4l]; /-> ⊢ (P4 M (fun a b c d => Z b a c d) fun a b c d => dl b d * g a c) = P2 M (fun a c => ∑ p ∈ rg M, Z p a c p) g -/ exact k1
lemma k3 : P4 M Z (fun a b c d => dl b c * g a d) = P2 M (fun a c => ∑ p ∈ rg M, Z a p p c) g := by rw [P4r]; /-> ⊢ (P4 M (fun a b c d => Z a b d c) fun a b c d => dl b d * g a c) = P2 M (fun a c => ∑ p ∈ rg M, Z a p p c) g -/ exact k1
lemma k4 : P4 M Z (fun a b c d => dl a c * g b d) = P2 M (fun a c => ∑ p ∈ rg M, Z p a p c) g := by rw [P4r]; /-> ⊢ (P4 M (fun a b c d => Z a b d c) fun a b c d => dl a d * g b c) = P2 M (fun a c => ∑ p ∈ rg M, Z p a p c) g -/ exact k2
end
def REM (W Q Z0 Z1 : T4) (Y : Mx) : T4 := fun a b c d => W a b c d - Q a b c d - Z0 c a b d + Z1 d a b c + 1/2 * Z1 c a b d + dl b d * Y a c
section
variable {X : Type} [MeasurableSpace X] (μ : Measure X) [IsFiniteMeasure μ] {u : ℕ → X → ℝ} (hu : ∀ i, Bd (u i)) {M n : ℕ}
lemma gram {m Z} (z : PS m Z) (v : ℕ → FS X n) : 0 ≤ P2 m Z fun i j => ip μ (v i) (v j) := by
  refine P2p z (fun x => (ipp μ (∑ i ∈ rg m, x i • v i)).trans_eq ?_) fun _ _ _ _ => ips ..
  --> x : ℕ → ℝ
  --> ⊢ ((ip μ) (∑ i ∈ rg m, x i • v i)) (∑ i ∈ rg m, x i • v i) = qf m (fun i j => ((ip μ) (v i)) (v j)) x
  simp only [map_sum, LinearMap.sum_apply, map_smul, LinearMap.smul_apply, smul_eq_mul, qf, mul_sum]; rw [sum_comm]; /-> ⊢ ∑ y ∈ rg m, ∑ x_1 ∈ rg m, x x_1 * (x y * ((ip μ) (v y)) (v x_1)) = ∑ x_1 ∈ rg m, ∑ x_2 ∈ rg m, x x_1 * ((ip μ) (v x_1)) (v x_2) * x x_2 -/ sring
lemma gram4 {Z} (z : PS (M*M) (fl M Z)) (v : ℕ → ℕ → FS X n) : 0 ≤ P4 M Z fun a b c d => ip μ (v a b) (v c d) := by rw [← P4f]; /-> ⊢ 0 ≤ P2 (M * M) (fl M Z) (fl M fun a b c d => ((ip μ) (v a b)) (v c d)) -/ exact gram μ z fun i => v (i/M) (i%M)
def AA (p s : ℕ) : FS X (n+1) →ₗ[ℝ] FS X n := An μ (hu (p*2+s))
def CC (p s : ℕ) : FS X n →ₗ[ℝ] FS X (n+1) := Cr (hu (p*2+s))
def R1 (Ψ : FS X 9) : Mx := fun a b => ∑ s ∈ rg 2, ip μ (AA μ hu a s Ψ) (AA μ hu b s Ψ)
def R2 (Ψ : FS X 9) : T4 := fun a b c d => ∑ s ∈ rg 2, ∑ t ∈ rg 2, ip μ (AA μ hu b t (AA μ hu a s Ψ)) (AA μ hu d t (AA μ hu c s Ψ))
lemma s2 (f : ℕ → ℝ) : ∑ s ∈ rg 2, f s = f 0 + f 1 := by simp [sum_range_succ]
lemma dls (i j) : dl i j = dl j i := by simp [dl, eq_comm]
theorem sdp (o : ∀ i < M*2, ∀ j < M*2, ∫ x, u i x * u j x ∂μ = dl i j) {W Q Z0 Z1 : T4} {h Y f : Mx} {ν : ℝ}
  (hQ : PS (M*M) (fl M Q)) (h0 : PS (M*M) (fl M Z0)) (h1 : PS (M*M) (fl M Z1)) (hY : PS M Y) (hν : 0 ≤ ν)
  (hD : PS (M*M) (fl M fun a b c d => REM W Q Z0 Z1 Y a b c d + REM W Q Z0 Z1 Y b a d c))
  (hg : PS M fun a b => h a b + ν * dl a b - 8 * Y a b + 2 * (∑ p ∈ rg M, Q a p b p) + 2 * (∑ p ∈ rg M, Q p a p b) - (∑ p ∈ rg M, Q p a b p) - (∑ p ∈ rg M, Q a p p b) - (∑ p ∈ rg M, Z0 p a p b) - 3/2 * (∑ p ∈ rg M, Z1 p a p b) + P2 M (Z0 a b) f + P2 M (fun c d => Z0 c d a b) f) (Ψ : FS X 9) :
  (2 * P2 M (fun a c => ∑ p ∈ rg M, Q a p p c) dl - 4 * P2 M (fun a c => ∑ p ∈ rg M, Q a p c p) dl - P2 M (fun a b => P2 M (Z0 a b) f) f - 9 * ν) * ip μ Ψ Ψ ≤ P2 M h (R1 μ hu Ψ) + P4 M W (R2 μ hu Ψ) := by
  have ca {n} (v : FS X (n+1)) (p q s t) (a : p < M) (b : q < M) (c : s < 2) (d : t < 2) : AA μ hu p s (CC hu q t v) = (dl p q * dl s t) • v - CC hu q t (AA μ hu p s v) := by
    simp only [AA, CC, car]; rw [o _ (by omega) _ (by omega)]; congr 2; unfold dl; /-> ⊢ (if p * 2 + s = q * 2 + t then 1 else 0) = (if p = q then 1 else 0) * if s = t then 1 else 0 -/ split_ifs <;> first | omega | simp
  have ad {n} (v : FS X n) (w p s) : ip μ (CC hu p s v) w = ip μ v (AA μ hu p s w) := ipc ..
  have ad' {n} (v : FS X n) (w p s) : ip μ w (CC hu p s v) = ip μ (AA μ hu p s w) v := by rw [ips, ad, ips]
  have an (p q s t) : AA μ hu p s (AA μ hu q t Ψ) = -AA μ hu q t (AA μ hu p s Ψ) := aan ..
  have d00 : dl 0 0 = 1 ∧ dl 1 1 = 1 ∧ dl 0 1 = 0 ∧ dl 1 0 = 0 := by simp [dl]
  have gs (a b) : R1 μ hu Ψ a b = R1 μ hu Ψ b a := sc fun _ _ => ips ..
  have Gs (a b c d) : R2 μ hu Ψ a b c d = R2 μ hu Ψ c d a b := sc fun _ _ => sc fun _ _ => ips ..
  have Gw (a b c d) : R2 μ hu Ψ b a d c = R2 μ hu Ψ a b c d := by simp only [R2, s2, an a b, an c d, map_neg, LinearMap.neg_apply]; ring
  have eD := by
    have t := fun s t => gram4 μ hD fun a b => AA μ hu b t (AA μ hu a s Ψ)
    --> t : ∀ (s t : ℕ), 0 ≤ P4 M (fun a b c d => REM W Q Z0 Z1 Y a b c d + REM W Q Z0 Z1 Y b a d c) fun a b c d => ((ip μ) ((AA μ hu b t) ((AA μ hu a s) Ψ))) ((AA μ hu d t) ((AA μ hu c s) Ψ))
    exact add_nonneg (add_nonneg (t 0 0) (t 0 1)) (add_nonneg (t 1 0) (t 1 1))
  simp only [← P4a] at eD
  --> eD : 0 ≤ P4 M (fun a b c d => REM W Q Z0 Z1 Y a b c d + REM W Q Z0 Z1 Y b a d c) fun a b c d => ((ip μ) ((AA μ hu b 0) ((AA μ hu a 0) Ψ))) ((AA μ hu d 0) ((AA μ hu c 0) Ψ)) + ((ip μ) ((AA μ hu b 1) ((AA μ hu a 0) Ψ))) ((AA μ hu d 1) ((AA μ hu c 0) Ψ)) + (((ip μ) ((AA μ hu b 0) ((AA μ hu a 1) Ψ))) ((AA μ hu d 0) ((AA μ hu c 1) Ψ)) + ((ip μ) ((AA μ hu b 1) ((AA μ hu a 1) Ψ))) ((AA μ hu d 1) ((AA μ hu c 1) Ψ)))
  rw [P4c (B := R2 μ hu Ψ) (by intros; simp only [R2, s2]), P4x, P4a] at eD
  --> eD : 0 ≤ P4 M (R2 μ hu Ψ) (REM W Q Z0 Z1 Y) + P4 M (R2 μ hu Ψ) fun a b c d => REM W Q Z0 Z1 Y b a d c
  have : P4 M (R2 μ hu Ψ) (fun a b c d => REM W Q Z0 Z1 Y b a d c) = P4 M (R2 μ hu Ψ) (REM W Q Z0 Z1 Y) := by
    rw [P4l, P4r]; congr 1; funext a b c d; /-> a b c d : ℕ  ⊢ R2 μ hu Ψ b a d c = R2 μ hu Ψ a b c d -/ exact Gw ..
  rw [this] at eD; unfold REM at eD; simp only [P4a, P4s, P4m, k1] at eD; simp only [P4x (Z := R2 μ hu Ψ)] at eD
  have eQ := by
    have t := fun s t => gram4 μ hQ fun a b => CC hu b t (CC hu a s Ψ)
    --> t : ∀ (s t : ℕ), 0 ≤ P4 M Q fun a b c d => ((ip μ) ((CC hu b t) ((CC hu a s) Ψ))) ((CC hu d t) ((CC hu c s) Ψ))
    exact add_nonneg (add_nonneg (t 0 0) (t 0 1)) (add_nonneg (t 1 0) (t 1 1))
  --> eQ : 0 ≤ ((P4 M Q fun a b c d => ((ip μ) ((CC hu b 0) ((CC hu a 0) Ψ))) ((CC hu d 0) ((CC hu c 0) Ψ))) + P4 M Q fun a b c d => ((ip μ) ((CC hu b 1) ((CC hu a 0) Ψ))) ((CC hu d 1) ((CC hu c 0) Ψ))) + ((P4 M Q fun a b c d => ((ip μ) ((CC hu b 0) ((CC hu a 1) Ψ))) ((CC hu d 0) ((CC hu c 1) Ψ))) + P4 M Q fun a b c d => ((ip μ) ((CC hu b 1) ((CC hu a 1) Ψ))) ((CC hu d 1) ((CC hu c 1) Ψ)))
  simp only [← P4a] at eQ
  --> eQ : 0 ≤ P4 M Q fun a b c d => … + … + (… + …)
  rw [P4c (B := fun a b c d => R2 μ hu Ψ a b c d + ip μ Ψ Ψ * (4 * (dl b d * dl a c) - 2 * (dl b c * dl a d)) - 2 * (dl b d * R1 μ hu Ψ a c) - 2 * (dl a c * R1 μ hu Ψ b d) + dl a d * R1 μ hu Ψ b c + dl b c * R1 μ hu Ψ a d) (by
    intro a _ b _ c _ d _; rw [Gs, ← Gw, gs a c, gs b d, gs b c, gs a d]; simp only [ad]
    --> a : ℕ;  a✝³ : a < M;  b : ℕ;  a✝² : b < M;  c : ℕ;  a✝¹ : c < M;  d : ℕ;  a✝ : d < M  ⊢ (long)
    simp (disch := omega) only [ca, map_sub, map_smul, smul_eq_mul]; simp only [ad', R1, R2, s2, d00]; ring)] at eQ
  --> eQ : 0 ≤ P4 M Q fun a b c d => R2 μ hu Ψ a b c d + ((ip μ) Ψ) Ψ * (4 * (dl b d * dl a c) - 2 * (dl b c * dl a d)) - 2 * (dl b d * R1 μ hu Ψ a c) - 2 * (dl a c * R1 μ hu Ψ b d) + dl a d * R1 μ hu Ψ b c + dl b c * R1 μ hu Ψ a d
  simp only [P4a, P4s, P4m, k1, k2, k3, k4] at eQ
  --> eQ : 0 ≤ P4 M Q (R2 μ hu Ψ) + ((ip μ) Ψ) Ψ * (4 * P2 M (fun a c => ∑ p ∈ rg M, Q a p c p) dl - 2 * P2 M (fun a c => ∑ p ∈ rg M, Q a p p c) dl) - 2 * P2 M (fun a c => ∑ p ∈ rg M, Q a p c p) (R1 μ hu Ψ) - 2 * P2 M (fun a c => ∑ p ∈ rg M, Q p a p c) (R1 μ hu Ψ) + P2 M (fun a c => ∑ p ∈ rg M, Q p a c p) (R1 μ hu Ψ) + P2 M (fun a c => ∑ p ∈ rg M, Q a p p c) (R1 μ hu Ψ)
  have e0 := gram4 μ h0 fun a b => CC hu a 0 (AA μ hu b 0 Ψ) + CC hu a 1 (AA μ hu b 1 Ψ) - f a b • Ψ
  --> e0 : 0 ≤ P4 M Z0 fun a b c d => ((ip μ) ((CC hu a 0) ((AA μ hu b 0) Ψ) + (CC hu a 1) ((AA μ hu b 1) Ψ) - f a b • Ψ)) ((CC hu c 0) ((AA μ hu d 0) Ψ) + (CC hu c 1) ((AA μ hu d 1) Ψ) - f c d • Ψ)
  rw [P4c (B := fun a b c d => dl a c * R1 μ hu Ψ b d + R2 μ hu Ψ b c a d - R1 μ hu Ψ a b * f c d - R1 μ hu Ψ c d * f a b + ip μ Ψ Ψ * (f a b * f c d)) (by
    --> ⊢ ∀ a < M, ∀ b < M, ∀ c < M, ∀ d < M, ((ip μ) ((CC hu a 0) ((AA μ hu b 0) Ψ) + (CC hu a 1) ((AA μ hu b 1) Ψ) - f a b • Ψ)) ((CC hu c 0) ((AA μ hu d 0) Ψ) + (CC hu c 1) ((AA μ hu d 1) Ψ) - f c d • Ψ) = dl a c * R1 μ hu Ψ b d + R2 μ hu Ψ b c a d - R1 μ hu Ψ a b * f c d - R1 μ hu Ψ c d * f a b + ((ip μ) Ψ) Ψ * (f a b * f c d)
    intro a _ b _ c _ d _; rw [gs a b]
    --> a : ℕ;  a✝³ : a < M;  b : ℕ;  a✝² : b < M;  c : ℕ;  a✝¹ : c < M;  d : ℕ;  a✝ : d < M
    --> ⊢ … = … - R1 μ hu Ψ b a * f c d - R1 μ hu Ψ c d * f a b + ((ip μ) Ψ) Ψ * (f a b * f c d)
    simp only [map_add, map_sub, map_smul, LinearMap.add_apply, LinearMap.sub_apply, LinearMap.smul_apply, ad]
    simp (disch := omega) only [ca, map_sub, map_smul, smul_eq_mul]; simp only [ad', R1, R2, s2, d00, an a d, map_neg]; ring)] at e0
  --> e0 : 0 ≤ P4 M Z0 fun a b c d => dl a c * R1 μ hu Ψ b d + R2 μ hu Ψ b c a d - R1 μ hu Ψ a b * f c d - R1 μ hu Ψ c d * f a b + ((ip μ) Ψ) Ψ * (f a b * f c d)
  simp only [P4a, P4s, P4m, k4, k0, k0'] at e0
  --> e0 : 0 ≤ (P2 M (fun a c => ∑ p ∈ rg M, Z0 p a p c) (R1 μ hu Ψ) + P4 M Z0 fun a b c => R2 μ hu Ψ b c a) - P2 M (fun a b => P2 M (Z0 a b) f) (R1 μ hu Ψ) - P2 M (fun c d => P2 M (fun a b => Z0 a b c d) f) (R1 μ hu Ψ) + ((ip μ) Ψ) Ψ * P2 M (fun a b => P2 M (Z0 a b) f) f
  have e1 := by
    have t := fun s t => gram4 μ h1 fun a b => CC hu a s (AA μ hu b t Ψ)
    --> t : ∀ (s t : ℕ), 0 ≤ P4 M Z1 fun a b c d => ((ip μ) ((CC hu a s) ((AA μ hu b t) Ψ))) ((CC hu c s) ((AA μ hu d t) Ψ))
    exact add_nonneg (add_nonneg (t 0 1) (t 1 0)) (mul_nonneg (a := 1/2) (by norm_num) (gram4 μ h1 fun a b => CC hu a 0 (AA μ hu b 0 Ψ) - CC hu a 1 (AA μ hu b 1 Ψ)))
  --> e1 : 0 ≤ ((P4 M Z1 fun a b c d => ((ip μ) ((CC hu a 0) ((AA μ hu b 1) Ψ))) ((CC hu c 0) ((AA μ hu d 1) Ψ))) + P4 M Z1 fun a b c d => ((ip μ) ((CC hu a 1) ((AA μ hu b 0) Ψ))) ((CC hu c 1) ((AA μ hu d 0) Ψ))) + 1 / 2 * P4 M Z1 fun a b c d => ((ip μ) ((CC hu a 0) ((AA μ hu b 0) Ψ) - (CC hu a 1) ((AA μ hu b 1) Ψ))) ((CC hu c 0) ((AA μ hu d 0) Ψ) - (CC hu c 1) ((AA μ hu d 1) Ψ))
  simp only [← P4m, ← P4a] at e1
  --> e1 : 0 ≤ P4 M Z1 fun a b c d => … + … + 1 / 2 * …
  rw [P4c (B := fun a b c d => 3/2 * (dl a c * R1 μ hu Ψ b d) - R2 μ hu Ψ b c d a - 1/2 * R2 μ hu Ψ b c a d) (by
    --> ⊢ ∀ a < M, ∀ b < M, ∀ c < M, ∀ d < M, ((ip μ) ((CC hu a 0) ((AA μ hu b 1) Ψ))) ((CC hu c 0) ((AA μ hu d 1) Ψ)) + ((ip μ) ((CC hu a 1) ((AA μ hu b 0) Ψ))) ((CC hu c 1) ((AA μ hu d 0) Ψ)) + 1 / 2 * ((ip μ) ((CC hu a 0) ((AA μ hu b 0) Ψ) - (CC hu a 1) ((AA μ hu b 1) Ψ))) ((CC hu c 0) ((AA μ hu d 0) Ψ) - (CC hu c 1) ((AA μ hu d 1) Ψ)) = 3 / 2 * (dl a c * R1 μ hu Ψ b d) - R2 μ hu Ψ b c d a - 1 / 2 * R2 μ hu Ψ b c a d
    intro a _ b _ c _ d _
    --> a : ℕ;  a✝³ : a < M;  b : ℕ;  a✝² : b < M;  c : ℕ;  a✝¹ : c < M;  d : ℕ;  a✝ : d < M
    simp only [map_sub, LinearMap.sub_apply, ad]
    simp (disch := omega) only [ca, map_sub, map_smul, smul_eq_mul]; simp only [ad', R1, R2, s2, d00, an a d, map_neg]; ring)] at e1
  --> e1 : 0 ≤ P4 M Z1 fun a b c d => 3 / 2 * (dl a c * R1 μ hu Ψ b d) - R2 μ hu Ψ b c d a - 1 / 2 * R2 μ hu Ψ b c a d
  simp only [P4a, P4s, P4m, k4] at e1
  --> e1 : 0 ≤ (3 / 2 * P2 M (fun a c => ∑ p ∈ rg M, Z1 p a p c) (R1 μ hu Ψ) - P4 M Z1 fun a b c d => R2 μ hu Ψ b c d a) - 1 / 2 * P4 M Z1 fun a b c => R2 μ hu Ψ b c a
  have p1 (Z) : P4 M Z (fun a b c d => R2 μ hu Ψ b c a d) = P4 M (fun a b c d => Z c a b d) (R2 μ hu Ψ) := by rw [P4l, P4i]
  have p2 (Z) : P4 M Z (fun a b c d => R2 μ hu Ψ b c d a) = P4 M (fun a b c d => Z d a b c) (R2 μ hu Ψ) := by rw [P4l, P4i, P4r]
  rw [p1] at e0 e1; rw [p2] at e1
  --> e0 : 0 ≤ … + P4 M (fun a b c d => Z0 c a b d) (R2 μ hu Ψ) - … - … + …
  --> e1 : 0 ≤ … - P4 M (fun a b c d => Z1 d a b c) (R2 μ hu Ψ) - 1 / 2 * P4 M (fun a b c d => Z1 c a b d) (R2 μ hu Ψ)
  have eg := add_nonneg (gram μ hg fun a => AA μ hu a 0 Ψ) (gram μ hg fun a => AA μ hu a 1 Ψ)
  have this (Z) : P2 M Z (fun a b => ip μ (AA μ hu a 0 Ψ) (AA μ hu b 0 Ψ)) + P2 M Z (fun a b => ip μ (AA μ hu a 1 Ψ) (AA μ hu b 1 Ψ)) = P2 M Z (R1 μ hu Ψ) := by simp only [P2, R1, s2, mul_add, sum_add_distrib]
  rw [this] at eg; simp only [P2a, P2s, P2m] at eg
  have en : P2 M dl (R1 μ hu Ψ) ≤ 9 * ip μ Ψ Ψ := by
    have := nbes μ hu o Ψ; rw [flat, show ((8:ℕ):ℝ)+1 = 9 by norm_num] at this
    --> this : ∑ i ∈ rg M, ∑ j ∈ rg 2, ((ip μ) ((An μ ⋯) Ψ)) ((An μ ⋯) Ψ) ≤ 9 * ((ip μ) Ψ) Ψ
    exact (sc fun i h => sdl h _).trans_le this
  have qi {n} (v : ℕ → FS X n) (x) : qf M (fun a b => ip μ (v a) (v b)) x = ip μ (∑ i ∈ rg M, x i • v i) (∑ i ∈ rg M, x i • v i) := by
    simp only [map_sum, LinearMap.sum_apply, map_smul, LinearMap.smul_apply, smul_eq_mul, qf, mul_sum]; rw [sum_comm]; /-> ⊢ ∑ y ∈ rg M, ∑ x_1 ∈ rg M, x x_1 * ((ip μ) (v x_1)) (v y) * x y = ∑ x_1 ∈ rg M, ∑ i ∈ rg M, x x_1 * (x i * ((ip μ) (v i)) (v x_1)) -/ sring
  have eY := P2p hY (B := fun a b => 8 * R1 μ hu Ψ a b - ∑ p ∈ rg M, R2 μ hu Ψ a p b p) (fun x => by
    --> x : ℕ → ℝ  ⊢ 0 ≤ qf M (fun a b => 8 * R1 μ hu Ψ a b - ∑ p ∈ rg M, R2 μ hu Ψ a p b p) x
    simp only [R1, R2, qf_sub, qf_mul, qf_sum, qi]; rw [sub_nonneg, sum_comm, mul_sum]
    --> ⊢ ∑ y ∈ rg 2, ∑ x_1 ∈ rg M, ∑ x_2 ∈ rg 2, ((ip μ) (∑ i ∈ rg M, x i • (AA μ hu x_1 x_2) ((AA μ hu i y) Ψ))) (∑ i ∈ rg M, x i • (AA μ hu x_1 x_2) ((AA μ hu i y) Ψ)) ≤ ∑ i ∈ rg 2, 8 * ((ip μ) (∑ i_1 ∈ rg M, x i_1 • (AA μ hu i_1 i) Ψ)) (∑ i_1 ∈ rg M, x i_1 • (AA μ hu i_1 i) Ψ)
    refine sle fun s _ => ?_
    --> s : ℕ;  x✝ : s < 2
    --> ⊢ ∑ x_1 ∈ rg M, ∑ x_2 ∈ rg 2, ((ip μ) (∑ i ∈ rg M, x i • (AA μ hu x_1 x_2) ((AA μ hu i s) Ψ))) (∑ i ∈ rg M, x i • (AA μ hu x_1 x_2) ((AA μ hu i s) Ψ)) ≤ 8 * ((ip μ) (∑ i ∈ rg M, x i • (AA μ hu i s) Ψ)) (∑ i ∈ rg M, x i • (AA μ hu i s) Ψ)
    have := nbes μ hu o (∑ i ∈ rg M, x i • AA μ hu i s Ψ); rw [flat, show ((7:ℕ):ℝ)+1 = 8 by norm_num] at this
    --> this : ∑ i ∈ rg M, ∑ j ∈ rg 2, ((ip μ) ((An μ ⋯) (∑ i ∈ rg M, x i • (AA μ hu i s) Ψ))) ((An μ ⋯) (∑ i ∈ rg M, x i • (AA μ hu i s) Ψ)) ≤ 8 * ((ip μ) (∑ i ∈ rg M, x i • (AA μ hu i s) Ψ)) (∑ i ∈ rg M, x i • (AA μ hu i s) Ψ)
    simpa only [map_sum (An μ _), map_smul (An μ _), AA] using this) (fun a _ b _ => by simp only [gs a b, Gs a _ b])
  --> eY : 0 ≤ P2 M Y fun a b => 8 * R1 μ hu Ψ a b - ∑ p ∈ rg M, R2 μ hu Ψ a p b p
  rw [P2x, P2s, P2m, P2x] at eY
  --> eY : 0 ≤ 8 * P2 M Y (R1 μ hu Ψ) - P2 M (fun a b => ∑ p ∈ rg M, R2 μ hu Ψ a p b p) Y
  have := mul_le_mul_of_nonneg_left en hν
  --> this : ν * P2 M dl (R1 μ hu Ψ) ≤ ν * (9 * ((ip μ) Ψ) Ψ)
  linarith
end
def sk (a t : ℕ) : ℕ := if t < a then t else t+1
def Inc (m n : ℕ) (l : ℕ → ℕ) : Prop := (∀ i < n, l i < m) ∧ ∀ j < n, ∀ i < j, l i < l j
lemma Inc.sk {m n l} (h : Inc m (n+1) l) (a) : Inc m n fun t => l (sk a t) :=
  ⟨fun i _ => h.1 _ (by unfold _root_.sk; split_ifs <;> omega), fun j _ i _ => h.2 _ (by unfold _root_.sk; split_ifs <;> omega) _ (by unfold _root_.sk; split_ifs <;> omega)⟩
lemma Inc.tl {m n l} (h : Inc m (n+1) l) : Inc m n fun t => l (t+1) := h.sk 0
def ovl (n : ℕ) (l k : ℕ → ℕ) : ℝ := if ∀ t < n, l t = k t then 1 else 0
section
variable {X : Type} [MeasurableSpace X] (μ : Measure X) [IsFiniteMeasure μ] {u : ℕ → X → ℝ} (hu : ∀ i, Bd (u i)) {m n : ℕ}
def ket : ∀ n, (ℕ → ℕ) → FS X n
 | 0, _ => ⟨fun _ => 1, Bd.const 1, fun i => i.elim0⟩
 | n+1, l => Cr (hu (l 0)) (ket n fun t => l (t+1))
lemma ksk (l : ℕ → ℕ) (a) : ket hu (n+1) (fun t => l (sk (a+1) t)) = Cr (hu (l 0)) (ket hu n fun t => l (sk a t+1)) := by
  rw [ket]; congr 2; funext t; congr 1; unfold sk; /-> t : ℕ  ⊢ (if t + 1 < a + 1 then t + 1 else t + 1 + 1) = (if t < a then t else t + 1) + 1 -/ split_ifs <;> omega
lemma lap (l : ℕ → ℕ) (y x) : (ket hu (n+1) l).1 (y ∷ x) = ∑ a ∈ rg (n+1), u (l a) y * ((-1)^a * (ket hu n fun t => l (sk a t)).1 x) := by
  induction n generalizing l with
  --> x : Fin 0 → X
  --> ⊢ ↑(ket hu (0 + 1) l) (y ∷ x) = ∑ a ∈ rg (0 + 1), u (l a) y * ((-1) ^ a * ↑(ket hu 0 fun t => l (sk a t)) x)
  | zero => simp [ket, Cre, cre0]
  | succ n h =>
    --> h : ∀ (l : ℕ → ℕ) (x : Fin n → X), ↑(ket hu (n + 1) l) (y ∷ x) = ∑ a ∈ rg (n + 1), u (l a) y * ((-1) ^ a * ↑(ket hu n fun t => l (sk a t)) x)
    --> x : Fin (n + 1) → X
    --> ⊢ ↑(ket hu (n + 1 + 1) l) (y ∷ x) = ∑ a ∈ rg (n + 1 + 1), u (l a) y * ((-1) ^ a * ↑(ket hu (n + 1) fun t => l (sk a t)) x)
    rw [sum_range_succ', ket, Cre, cre1]; obtain ⟨c,z,e⟩ := cre_ex (u (l 0)) x
    --> c : ℕ → ℝ;  z : ℕ → Fin n → X
    --> e : ∀ (Φ : (Fin n → X) → ℝ), cre (u (l 0)) Φ x = ∑ i ∈ rg (n + 1), c i * Φ (z i)
    --> ⊢ u (l 0) y * ↑(ket hu (n + 1) fun t => l (t + 1)) x - cre (u (l 0)) (fun z => ↑(ket hu (n + 1) fun t => l (t + 1)) (y ∷ z)) x = ∑ k ∈ rg (n + 1), u (l (k + 1)) y * ((-1) ^ (k + 1) * ↑(ket hu (n + 1) fun t => l (sk (k + 1) t)) x) + u (l 0) y * ((-1) ^ 0 * ↑(ket hu (n + 1) fun t => l (sk 0 t)) x)
    simp only [ksk, Cre, h, e, mul_sum]; rw [sub_eq_neg_add, sum_comm]; congr 1
    --> ⊢ -∑ y_1 ∈ rg (n + 1), ∑ x ∈ rg (n + 1), c x * (u (l (y_1 + 1)) y * ((-1) ^ y_1 * ↑(ket hu n fun t => l (sk y_1 t + 1)) (z x))) = ∑ x ∈ rg (n + 1), ∑ i ∈ rg (n + 1), u (l (x + 1)) y * ((-1) ^ (x + 1) * (c i * ↑(ket hu n fun t => l (sk x t + 1)) (z i)))
    · simp only [← sum_neg_distrib]; /-> ⊢ ∑ x ∈ rg (n + 1), ∑ x_1 ∈ rg (n + 1), -(c x_1 * (u (l (x + 1)) y * ((-1) ^ x * ↑(ket hu n fun t => l (sk x t + 1)) (z x_1)))) = … -/ exact sc fun _ _ => sc fun _ _ => by ring
    --> ⊢ u (l 0) y * ↑(ket hu (n + 1) fun t => l (t + 1)) x = u (l 0) y * ((-1) ^ 0 * ↑(ket hu (n + 1) fun t => l (sk 0 t)) x)
    · simp [sk]
variable (o : ∀ i < m, ∀ j < m, ∫ x, u i x * u j x ∂μ = dl i j)
include o
lemma aket {l} (h : Inc m (n+1) l) {p} (hp : p < m) : An μ (hu p) (ket hu (n+1) l) = ∑ a ∈ rg (n+1), (dl (l a) p * (-1)^a) • ket hu n fun t => l (sk a t) := by
  ext x; simp only [Ane, lap, mul_sum, Submodule.coe_sum, Finset.sum_apply]; ilin
  --> x : Fin n → X
  --> ⊢ ∑ i ∈ rg (n + 1), ∫ (x_1 : X), u p x_1 * (u (l i) x_1 * ((-1) ^ i * ↑(ket hu n fun t => l (sk i t)) x)) ∂μ = ∑ c ∈ rg (n + 1), ↑((dl (l c) p * (-1) ^ c) • ket hu n fun t => l (sk c t)) x
  exact sc fun a i => by simp [← mul_assoc, integral_mul_const, o p hp _ (h.1 a i), dls p]
lemma kk {l k} (a : Inc m n l) (b : Inc m n k) : ip μ (ket hu n l) (ket hu n k) = ovl n l k := by
  induction n generalizing l k with
  --> a : Inc m 0 l;  b : Inc m 0 k  ⊢ ((ip μ) (ket hu 0 l)) (ket hu 0 k) = ovl 0 l k
  | zero => simp [ovl, ket, ipe, Measure.real]
  | succ n h =>
    --> h : ∀ {l k : ℕ → ℕ}, Inc m n l → Inc m n k → ((ip μ) (ket hu n l)) (ket hu n k) = ovl n l k
    --> a : Inc m (n + 1) l;  b : Inc m (n + 1) k
    --> ⊢ ((ip μ) (ket hu (n + 1) l)) (ket hu (n + 1) k) = ovl (n + 1) l k
    wlog w : l 0 ≤ k 0 generalizing l k
    --> this : ∀ {l k : ℕ → ℕ}, Inc m (n + 1) l → Inc m (n + 1) k → l 0 ≤ k 0 → ((ip μ) (ket hu (n + 1) l)) (ket hu (n + 1) k) = ovl (n + 1) l k
    --> w : ¬l 0 ≤ k 0
    · rw [ips, this b a (by omega)]; /-> ⊢ ovl (n + 1) k l = ovl (n + 1) l k -/ simp only [ovl, eq_comm]
    --> w : l 0 ≤ k 0
    rw [ket.eq_2 hu l, ipc, aket μ hu o b (a.1 0 (by omega)), map_sum, sum_range_succ', sz]
    --> ⊢ 0 + ((ip μ) (ket hu n fun t => l (t + 1))) ((dl (k 0) (l 0) * (-1) ^ 0) • ket hu n fun t => k (sk 0 t)) = ovl (n + 1) l k
    · rw [map_smul, h a.tl (b.sk 0)]; simp only [ovl, Nat.forall_lt_succ_left, dl, sk]
      --> ⊢ (0 + ((if k 0 = l 0 then 1 else 0) * (-1) ^ 0) • if ∀ t < n, l (t + 1) = k (if t < 0 then t else t + 1) then 1 else 0) = if l 0 = k 0 ∧ ∀ m < n, l (m + 1) = k (m + 1) then 1 else 0
      by_cases e : l 0 = k 0 <;> simp [e, eq_comm (a := k 0)]
    --> ⊢ ∀ i < n, ((ip μ) (ket hu n fun t => l (t + 1))) ((dl (k (i + 1)) (l 0) * (-1) ^ (i + 1)) • ket hu n fun t => k (sk (i + 1) t)) = 0
    · intro i _; have := b.2 (i+1) (by omega) 0 (by omega); /-> i : ℕ;  a✝ : i < n;  this : k 0 < k (i + 1) -/ simp [dl, show k (i+1) ≠ l 0 by omega]
def SP (m n : ℕ) : Submodule ℝ (FS X n) := .span ℝ (ket hu n '' {l | Inc m n l})
lemma SPa {v} (h : v ∈ SP hu m (n+1)) : (∀ p < m, An μ (hu p) v ∈ SP hu m n) ∧ ∀ y x, v.1 (y ∷ x) = ∑ p ∈ rg m, (An μ (hu p) v).1 x * u p y := by
  induction h using Submodule.span_induction with
  --> ⊢ (∀ p < m, (An μ ⋯) 0 ∈ SP hu m n) ∧ ∀ (y : X) (x : Fin n → X), ↑0 (y ∷ x) = ∑ p ∈ rg m, ↑((An μ ⋯) 0) x * u p y
  | zero => simp
  --> a b : ↥(FS X (n + 1));  hx✝ : a ∈ Submodule.span ℝ (ket hu (n + 1) '' {l | Inc m (n + 1) l})
  --> hy✝ : b ∈ Submodule.span ℝ (ket hu (n + 1) '' {l | Inc m (n + 1) l})
  --> h : (∀ p < m, (An μ ⋯) a ∈ SP hu m n) ∧ ∀ (y : X) (x : Fin n → X), ↑a (y ∷ x) = ∑ p ∈ rg m, ↑((An μ ⋯) a) x * u p y
  --> k : (∀ p < m, (An μ ⋯) b ∈ SP hu m n) ∧ ∀ (y : X) (x : Fin n → X), ↑b (y ∷ x) = ∑ p ∈ rg m, ↑((An μ ⋯) b) x * u p y
  --> ⊢ (∀ p < m, (An μ ⋯) (a + b) ∈ SP hu m n) ∧ ∀ (y : X) (x : Fin n → X), ↑(a + b) (y ∷ x) = ∑ p ∈ rg m, ↑((An μ ⋯) (a + b)) x * u p y
  | add a b _ _ h k => exact ⟨fun p i => by rw [map_add]; exact add_mem (h.1 p i) (k.1 p i), fun y x => by simp [h.2 y x, k.2 y x, add_mul, sum_add_distrib]⟩
  --> c : ℝ;  a : ↥(FS X (n + 1));  hx✝ : a ∈ Submodule.span ℝ (ket hu (n + 1) '' {l | Inc m (n + 1) l})
  --> h : (∀ p < m, (An μ ⋯) a ∈ SP hu m n) ∧ ∀ (y : X) (x : Fin n → X), ↑a (y ∷ x) = ∑ p ∈ rg m, ↑((An μ ⋯) a) x * u p y
  --> ⊢ (∀ p < m, (An μ ⋯) (c • a) ∈ SP hu m n) ∧ ∀ (y : X) (x : Fin n → X), ↑(c • a) (y ∷ x) = ∑ p ∈ rg m, ↑((An μ ⋯) (c • a)) x * u p y
  | smul c a _ h => exact ⟨fun p i => by rw [map_smul]; exact Submodule.smul_mem _ _ (h.1 p i), fun y x => by simp [h.2 y x, mul_sum, mul_assoc]⟩
  | mem v h =>
    --> h : v ∈ ket hu (n + 1) '' {l | Inc m (n + 1) l}
    obtain ⟨l, h, rfl⟩ := h
    --> l : ℕ → ℕ;  h : l ∈ {l | Inc m (n + 1) l}
    --> ⊢ (∀ p < m, (An μ ⋯) (ket hu (n + 1) l) ∈ SP hu m n) ∧ ∀ (y : X) (x : Fin n → X), ↑(ket hu (n + 1) l) (y ∷ x) = ∑ p ∈ rg m, ↑((An μ ⋯) (ket hu (n + 1) l)) x * u p y
    refine ⟨fun p i => ?_, fun y x => ?_⟩
    --> p : ℕ;  i : p < m  ⊢ (An μ ⋯) (ket hu (n + 1) l) ∈ SP hu m n
    · rw [aket μ hu o h i]; /-> ⊢ (∑ a ∈ rg (n + 1), (dl (l a) p * (-1) ^ a) • ket hu n fun t => l (sk a t)) ∈ SP hu m n -/ exact sum_mem fun a _ => Submodule.smul_mem _ _ (Submodule.subset_span ⟨_, h.sk a, rfl⟩)
    --> y : X;  x : Fin n → X
    · rw [lap]; symm; rw [sc fun p i => by rw [aket μ hu o h i]]
      --> ⊢ ∑ i ∈ rg m, ↑(∑ a ∈ rg (n + 1), (dl (l a) i * (-1) ^ a) • ket hu n fun t => l (sk a t)) x * u i y = ∑ a ∈ rg (n + 1), u (l a) y * ((-1) ^ a * ↑(ket hu n fun t => l (sk a t)) x)
      simp only [Submodule.coe_sum, Finset.sum_apply, sum_mul, Submodule.coe_smul, Pi.smul_apply, smul_eq_mul, mul_assoc]
      --> ⊢ ∑ x_1 ∈ rg m, ∑ x_2 ∈ rg (n + 1), dl (l x_2) x_1 * ((-1) ^ x_2 * (↑(ket hu n fun t => l (sk x_2 t)) x * u x_1 y)) = …
      rw [sum_comm]; /-> ⊢ ∑ y_1 ∈ rg (n + 1), ∑ x_1 ∈ rg m, dl (l y_1) x_1 * ((-1) ^ y_1 * (↑(ket hu n fun t => l (sk y_1 t)) x * u x_1 y)) = … -/ exact sc fun a i => by rw [sdl (h.1 a i)]; /-> a : ℕ;  i : a < n + 1  ⊢ (-1) ^ a * (↑(ket hu n fun t => l (sk a t)) x * u (l a) y) = … -/ ring
def BL (m : ℕ) (B : ℕ → ℕ → FS X n →ₗ[ℝ] FS X n →ₗ[ℝ] ℝ) : FS X (n+1) →ₗ[ℝ] FS X (n+1) →ₗ[ℝ] ℝ := ∑ p ∈ rg m, ∑ q ∈ rg m, (B p q).compl₁₂ (An μ (hu p)) (An μ (hu q))
lemma BLk (B) {l k} (a : Inc m (n+1) l) (b : Inc m (n+1) k) : BL μ hu m B (ket hu (n+1) l) (ket hu (n+1) k) = ∑ i ∈ rg (n+1), ∑ j ∈ rg (n+1), (-1)^(i+j) * B (l i) (k j) (ket hu n fun t => l (sk i t)) (ket hu n fun t => k (sk j t)) := by
  simp only [BL, LinearMap.sum_apply, LinearMap.compl₁₂_apply]
  --> ⊢ ∑ d ∈ rg m, ∑ d_1 ∈ rg m, ((B d d_1) ((An μ ⋯) (ket hu (n + 1) l))) ((An μ ⋯) (ket hu (n + 1) k)) = …
  rw [sc fun p i => sc fun q j => by rw [aket μ hu o a i, aket μ hu o b j]]
  --> ⊢ ∑ i ∈ rg m, ∑ i_1 ∈ rg m, ((B i i_1) (∑ a ∈ rg (n + 1), (dl (l a) i * (-1) ^ a) • ket hu n fun t => l (sk a t))) (∑ a ∈ rg (n + 1), (dl (k a) i_1 * (-1) ^ a) • ket hu n fun t => k (sk a t)) = …
  simp only [map_sum, LinearMap.sum_apply, map_smul, LinearMap.smul_apply, smul_eq_mul, mul_sum]
  --> ⊢ ∑ x ∈ rg m, ∑ x_1 ∈ rg m, ∑ x_2 ∈ rg (n + 1), ∑ i ∈ rg (n + 1), dl (k x_2) x_1 * (-1) ^ x_2 * (dl (l i) x * (-1) ^ i * ((B x x_1) (ket hu n fun t => l (sk i t))) (ket hu n fun t => k (sk x_2 t))) = …
  rw [c4, sum_comm]; refine sc fun i hi => sc fun j hj => ?_
  --> i : ℕ;  hi : i < n + 1;  j : ℕ;  hj : j < n + 1
  --> ⊢ ∑ a ∈ rg m, ∑ b ∈ rg m, dl (k j) b * (-1) ^ j * (dl (l i) a * (-1) ^ i * ((B a b) (ket hu n fun t => l (sk i t))) (ket hu n fun t => k (sk j t))) = …
  simp only [mul_assoc, sdl (b.1 j hj)]; rw [← mul_sum, sdl (a.1 i hi)]; /-> ⊢ (-1) ^ j * ((-1) ^ i * …) = (-1) ^ (i + j) * ((B (l i) (k j)) (ket hu n fun t => l (sk i t))) (ket hu n fun t => k (sk j t)) -/ ring
end
def sv1 (h : Mx) : Mx := fun p q => if p%2 = q%2 then h (p/2) (q/2) else 0
def sv2 (W : T4) : T4 := fun p q r s => if p%2 = r%2 ∧ q%2 = s%2 then W (p/2) (q/2) (r/2) (s/2) else 0
def HE (e : ℝ) (h : Mx) (W : T4) (l k : ℕ → ℕ) : ℝ := e * ovl 9 l k + ∑ a ∈ rg 9, ∑ c ∈ rg 9, (-1)^(a+c) * (sv1 h (l a) (k c) * ovl 8 (fun t => l (sk a t)) (fun t => k (sk c t))) +
  ∑ a ∈ rg 9, ∑ b ∈ rg 8, ∑ c ∈ rg 9, ∑ d ∈ rg 8, (-1)^(a+c) * ((-1)^(b+d) * (sv2 W (l a) (l (sk a b)) (k c) (k (sk c d)) * ovl 7 (fun t => l (sk a (sk b t))) (fun t => k (sk c (sk d t)))))
theorem cien {X : Type} [MeasurableSpace X] (μ : Measure X) [IsFiniteMeasure μ] {u : ℕ → X → ℝ} (hu : ∀ i, Bd (u i)) {M n : ℕ} (o : ∀ i < M*2, ∀ j < M*2, ∫ x, u i x * u j x ∂μ = dl i j) (e h W) {l : ℕ → ℕ → ℕ} (hl : ∀ i < n, Inc (M*2) 9 (l i)) (c : ℕ → ℝ) {Ψ} (E : Ψ = ∑ i ∈ rg n, c i • ket hu 9 (l i)) :
    e * ip μ Ψ Ψ + P2 M h (R1 μ hu Ψ) + P4 M W (R2 μ hu Ψ) = qf n (fun i j => HE e h W (l i) (l j)) c := by
  let B : FS X 9 →ₗ[ℝ] FS X 9 →ₗ[ℝ] ℝ := e • ip μ + BL μ hu (M*2) (fun p q => sv1 h p q • ip μ) + BL μ hu (M*2) fun p r => BL μ hu (M*2) fun q s => sv2 W p q r s • ip μ
  have f (s) (hs : s < 2) (i : ℕ) := And.intro (fdv (i := i) hs) (fmd (i := i) hs)
  --> f : ∀ s < 2, ∀ (i : ℕ), (i * 2 + s) / 2 = i ∧ (i * 2 + s) % 2 = s
  trans B Ψ Ψ
  --> ⊢ e * ((ip μ) Ψ) Ψ + P2 M h (R1 μ hu Ψ) + P4 M W (R2 μ hu Ψ) = (B Ψ) Ψ
  · rw [P4i]; simp only [B, BL, LinearMap.add_apply, LinearMap.smul_apply, LinearMap.sum_apply, LinearMap.compl₁₂_apply, smul_eq_mul, flat, s2, P2, P4, R1, R2, AA, sv1, sv2, f 0 (by omega), f 1 (by omega), zero_ne_one, one_ne_zero, and_self, and_false, false_and, if_true, if_false, zero_mul]
    congr 1; congr 1
    --> ⊢ ∑ x ∈ rg M, ∑ x_1 ∈ rg M, h x x_1 * (((ip μ) ((An μ ⋯) Ψ)) ((An μ ⋯) Ψ) + ((ip μ) ((An μ ⋯) Ψ)) ((An μ ⋯) Ψ)) = ∑ x ∈ rg M, (∑ x_1 ∈ rg M, (h x x_1 * ((ip μ) ((An μ ⋯) Ψ)) ((An μ ⋯) Ψ) + 0) + ∑ x_1 ∈ rg M, (0 + h x x_1 * ((ip μ) ((An μ ⋯) Ψ)) ((An μ ⋯) Ψ)))
    all_goals simp only [← sum_add_distrib]; sring
  --> ⊢ (B Ψ) Ψ = qf n (fun i j => HE e h W (l i) (l j)) c
  rw [E]; simp only [map_sum, LinearMap.sum_apply, map_smul, LinearMap.smul_apply, smul_eq_mul, mul_sum]; rw [sum_comm]
  --> ⊢ ∑ y ∈ rg n, ∑ x ∈ rg n, c x * (c y * (B (ket hu 9 (l y))) (ket hu 9 (l x))) = …
  refine sc fun i a => sc fun j b => ?_
  --> i : ℕ;  a : i < n;  j : ℕ;  b : j < n
  --> ⊢ c j * (c i * (B (ket hu 9 (l i))) (ket hu 9 (l j))) = c i * (fun i j => HE e h W (l i) (l j)) i j * c j
  replace a := hl i a; replace b := hl j b
  --> a : Inc (M * 2) 9 (l i);  b : Inc (M * 2) 9 (l j)
  have : B (ket hu 9 (l i)) (ket hu 9 (l j)) = HE e h W (l i) (l j) := by
    simp only [B, HE, LinearMap.add_apply, LinearMap.smul_apply, smul_eq_mul, BLk μ hu o _ a b, BLk μ hu o _ (a.sk _) (b.sk _), kk μ hu o a b, kk μ hu o (a.sk _) (b.sk _), kk μ hu o ((a.sk _).sk _) ((b.sk _).sk _), mul_sum]
    congr 1; exact sc fun _ _ => sum_comm
  rw [this]; /-> ⊢ c j * (c i * HE e h W (l i) (l j)) = c i * (fun i j => HE e h W (l i) (l j)) i j * c j -/ ring

end
end
section
open MeasureTheory Finset
set_option maxHeartbeats 1000000
noncomputable section
def m3 (ν : Fin 3 → Measure ℝ) : Measure Space := (Measure.pi ν).map (MeasurableEquiv.toLp 2 (Fin 3 → ℝ))
def nu (L : ℝ) : Measure ℝ := volume.restrict (Set.Ioc (-L) L)
instance (L) : IsFiniteMeasure (nu L) := by unfold nu; /-> ⊢ IsFiniteMeasure (volume.restrict (Set.Ioc (-L) L)) -/ infer_instance
instance (ν : Fin 3 → Measure ℝ) [∀ i, IsFiniteMeasure (ν i)] : IsFiniteMeasure (m3 ν) := by unfold m3; /-> ⊢ IsFiniteMeasure (Measure.map (⇑(MeasurableEquiv.toLp 2 (Fin 3 → ℝ))) (Measure.pi ν)) -/ infer_instance
instance (ν : Fin 3 → Measure ℝ) [∀ i, SigmaFinite (ν i)] : SigmaFinite (m3 ν) := MeasurableEquiv.sigmaFinite_map _
abbrev mB (L : Fin 3 → ℝ) := m3 fun i => nu (L i)
def bx3 (L : Fin 3 → ℝ) : Set Space := {r | ∀ k, r k ∈ Set.Ioc (-L k) (L k)}
lemma m3v : m3 (fun _ => volume) = volume := (PiLp.volume_preserving_toLp (Fin 3)).map_eq
lemma mBe (L) : mB L = volume.restrict (bx3 L) := by
  rw [← m3v, mB, m3, m3, MeasurableEquiv.restrict_map]; unfold nu; rw [← Measure.restrict_pi_pi]; congr 2; ext; /-> ⊢ (x✝ ∈ Set.univ.pi fun i => Set.Ioc (-L i) (L i)) ↔ x✝ ∈ ⇑(MeasurableEquiv.toLp 2 (Fin 3 → ℝ)) ⁻¹' bx3 L -/ simp [bx3]
lemma nsq (r : Space) : ‖r‖^2 = r 0^2 + r 1^2 + r 2^2 := by simp [EuclideanSpace.norm_sq_eq, Fin.sum_univ_three]
lemma boxb (L) : Bornology.IsBounded (bx3 L) := by
  refine (((isCompact_Icc (a := -L) (b := L)).image (PiLp.continuous_toLp 2 _)).isBounded).subset fun r h => ⟨r.ofLp, ⟨fun k => (h k).1.le, fun k => (h k).2⟩, rfl⟩
lemma pBe (L n) : Measure.pi (fun _ : Fin n => mB L) = volume.restrict (Set.univ.pi fun _ => bx3 L) := by simp only [mBe]; rw [← Measure.restrict_pi_pi]; /-> ⊢ (Measure.pi fun x => volume).restrict (Set.univ.pi fun i => bx3 L) = … -/ rfl
lemma cint {L n} {f : (Fin n → Space) → ℝ} (h : Continuous f) : Integrable f (Measure.pi fun _ => mB L) := by
  rw [pBe]; /-> ⊢ Integrable f (volume.restrict (Set.univ.pi fun x => bx3 L)) -/ exact (h.continuousOn.integrableOn_compact (Bornology.IsBounded.pi fun _ => boxb L).isCompact_closure).mono_set subset_closure
lemma HI.mp {α β : Type} [MeasurableSpace α] [MeasurableSpace β] {μ ν} {e : α ≃ᵐ β} (m : MeasurePreserving e μ ν) {f v} (h : HI μ (fun x => f (e x)) v) : HI ν f v :=
  ⟨(m.integrable_comp_emb e.measurableEmbedding).1 h.1, (m.integral_comp' f).symm.trans h.2⟩
lemma HI.pi {α : Type} [MeasurableSpace α] {ν : Fin 3 → Measure α} [∀ i, SigmaFinite (ν i)] {f : Fin 3 → α → ℝ} {v : Fin 3 → ℝ} (h : ∀ i, HI (ν i) (f i) (v i)) : HI (Measure.pi ν) (fun x => f 0 (x 0) * f 1 (x 1) * f 2 (x 2)) (v 0 * v 1 * v 2) := by
  have : HI (Measure.pi ν) (fun x => ∏ i, f i (x i)) (∏ i, v i) := ⟨Integrable.fintype_prod fun i => (h i).1, by rw [integral_fintype_prod_eq_prod]; /-> ⊢ ∏ i, ∫ (x : α), f i x ∂ν i = ∏ i, v i -/ simp only [(h _).2]⟩
  simpa only [Fin.prod_univ_three] using this
section
variable {ν : Fin 3 → Measure ℝ} [∀ i, SigmaFinite (ν i)] {v : Fin 3 → ℝ}
lemma m3p (ν : Fin 3 → Measure ℝ) : MeasurePreserving (MeasurableEquiv.toLp 2 (Fin 3 → ℝ)) (Measure.pi ν) (m3 ν) := ⟨MeasurableEquiv.measurable _, rfl⟩
lemma HI.p3 {f : Fin 3 → ℝ → ℝ} (h : ∀ i, HI (ν i) (f i) (v i)) : HI (m3 ν) (fun x => f 0 (x 0) * f 1 (x 1) * f 2 (x 2)) (v 0 * v 1 * v 2) := HI.mp (m3p ν) (HI.pi h)
lemma HI.p6 {f : Fin 3 → ℝ × ℝ → ℝ} (h : ∀ i, HI ((ν i).prod (ν i)) (f i) (v i)) : HI ((m3 ν).prod (m3 ν)) (fun x => f 0 (x.1 0, x.2 0) * f 1 (x.1 1, x.2 1) * f 2 (x.1 2, x.2 2)) (v 0 * v 1 * v 2) :=
  HI.mp (e := .prodCongr (MeasurableEquiv.toLp 2 _) (MeasurableEquiv.toLp 2 _)) ((m3p ν).prod (m3p ν)) (HI.mp (measurePreserving_arrowProdEquivProdArrow ℝ ℝ (Fin 3) ν ν) (HI.pi h))
end

def v3 (x y z : ℝ) : Space := !₂[x,y,z]
@[fun_prop] lemma v3m {α : Type} [MeasurableSpace α] {a b c : α → ℝ} (_ : Measurable a) (_ : Measurable b) (_ : Measurable c) : Measurable fun t => v3 (a t) (b t) (c t) :=
  (MeasurableEquiv.toLp 2 (Fin 3 → ℝ)).measurable.comp (by fun_prop : Measurable fun t => ![a t, b t, c t])
lemma i3 (L) {f : Space → ℝ} (h : Bd f) : ∫ r, f r ∂mB L = ∫ x, ∫ y, ∫ z, f (v3 x y z) ∂nu (L 2) ∂nu (L 1) ∂nu (L 0) := by
  rw [← (m3p _).integral_comp', ← (measurePreserving_piFinSuccAbove (fun i => nu (L i)) 0).symm.integral_comp', integral_prod _ (by exact ((h.comp (m3p fun _ => volume).1).comp (MeasurableEquiv.measurable _)).i)]
  --> ⊢ ∫ (x : ℝ), ∫ (y : Fin 2 → ℝ), f ((MeasurableEquiv.toLp 2 (Fin 3 → ℝ)) ((MeasurableEquiv.piFinSuccAbove (fun i => ℝ) 0).symm (x, y))) ∂Measure.pi fun j => nu (L (Fin.succAbove 0 j)) ∂nu (L 0) = …
  refine ic fun x => ?_
  --> x : ℝ  ⊢ (∫ (y : Fin 2 → ℝ), … ∂…) = …
  rw [← (measurePreserving_piFinTwo _).symm.integral_comp', integral_prod _ (by exact (((h.comp (m3p fun _ => volume).1).comp (MeasurableEquiv.piFinSuccAbove (fun _ => ℝ) 0).symm.measurable).comp (measurable_const.prodMk (MeasurableEquiv.measurable _))).i)]
  --> ⊢ ∫ (x_1 : ℝ), ∫ (y : ℝ), f (… (… (x, (MeasurableEquiv.piFinTwo fun j => ℝ).symm (x_1, y)))) ∂nu (L (Fin.succAbove 0 1)) ∂nu (L (Fin.succAbove 0 0)) = …
  refine ic fun y => ic fun z => congrArg f ?_
  --> y z : ℝ  ⊢ … (… (x, … (y, z))) = v3 x y z
  ext i; /-> i : Fin 3  ⊢ (… …).ofLp i = (v3 x y z).ofLp i -/ fin_cases i <;> rfl
def ek (k : Fin 3) : Space := EuclideanSpace.single k 1
abbrev Cf := Fin 9 → Space
def dr (i : Fin 9) (k : Fin 3) : Cf := Pi.single i (ek k)
abbrev Sm {E : Type} [NormedAddCommGroup E] [NormedSpace ℝ E] (f : E → ℝ) := ContDiff ℝ (⊤ : ℕ∞) f
section
variable {E : Type} [NormedAddCommGroup E] [NormedSpace ℝ E] {f : E → ℝ}
lemma Sm.d (h : Sm f) : Differentiable ℝ f := h.differentiable (by simp)
lemma Sm.ld (h : Sm f) (x v) : lineDeriv ℝ f x v = fderiv ℝ f x v := (h.d x).lineDeriv_eq_fderiv
lemma Sm.lc (h : Sm f) (v) : Continuous fun x => lineDeriv ℝ f x v := by simp only [h.ld]; /-> ⊢ Continuous fun x => (fderiv ℝ f x) v -/ exact (h.continuous_fderiv (by simp)).clm_apply continuous_const
lemma Sm.hd (h : Sm f) (x v) : HasDerivAt (fun t : ℝ => f (x + t • v)) (lineDeriv ℝ f x v) 0 := (h.d x).lineDifferentiableAt.hasLineDerivAt
lemma Sm.ls (h : Sm f) (c : HasCompactSupport f) (v) : HasCompactSupport fun x => lineDeriv ℝ f x v := by simp only [h.ld]; /-> ⊢ HasCompactSupport fun x => (fderiv ℝ f x) v -/ exact c.fderiv_apply ℝ v
lemma ldm (c : ℝ) (x v) : lineDeriv ℝ (fun x => c * f x) x v = c * lineDeriv ℝ f x v := by simp only [lineDeriv, deriv_const_mul_field]
end
def H1 (μ : Measure Space) (κ : ℝ) (U f : Space → ℝ) : ℝ := ∫ r, κ * ∑ k, lineDeriv ℝ f r (ek k)^2 - U r * f r^2 ∂μ
def GR (ψ : Cf → ℝ) (i : Fin 9) (x : Cf) : ℝ := ∑ k, lineDeriv ℝ ψ x (dr i k)^2
lemma Sm.gc {ψ} (h : Sm ψ) (i) : Continuous (GR ψ i) := continuous_finset_sum _ fun _ _ => (h.lc _).pow 2
def VV (U : Space → ℝ) (w : Space → Space → ℝ) (c : ℝ) (x : Cf) : ℝ := c + ∑ i, (∑ j, (if i = j then 0 else 1/2) * w (x i) (x j) - U (x i))
def En (L : Fin 3 → ℝ) (κ : ℝ) (V ψ : Cf → ℝ) : ℝ := ∫ x, κ * ∑ i, GR ψ i x + V x * ψ x^2 ∂Measure.pi fun _ => mB L
def Hom (F : (Cf → ℝ) → ℝ) := ∀ c ψ, F (fun x => c * ψ x) = c^2 * F ψ
lemma GRm (c ψ i x) : GR (fun x => c * ψ x) i x = c^2 * GR ψ i x := by simp only [GR, ldm, mul_pow, mul_sum]
lemma Enh (L κ V) : Hom (En L κ V) := fun c ψ => by simp only [En, GRm, ← mul_sum, ← integral_const_mul]; /-> ⊢ (∫ (x : Fin 9 → Space), κ * (c ^ 2 * ∑ i, GR ψ i x) + V x * (c * ψ x) ^ 2 ∂Measure.pi fun x => mB L) = ∫ (a : Fin 9 → Space), c ^ 2 * (κ * ∑ i, GR ψ i a + V a * ψ a ^ 2) ∂Measure.pi fun x => mB L -/ exact ic fun _ => by ring
def L0 : Fin 3 → ℝ := ![1.8,3.1,7.5]
lemma regi (r) : r ∈ region ↔ ∀ k, |r k| < L0 k := by simp [region, L0, Fin.forall_fin_succ]
lemma regb {L} (h : ∀ k, L0 k ≤ L k) {r} (a : r ∈ region) : r ∈ bx3 L := fun k => by
  --> ⊢ r.ofLp k ∈ Set.Ioc (-L k) (L k)
  have := abs_lt.1 (((regi r).1 a k).trans_le (h k)); /-> this : -L k < r.ofLp k ∧ r.ofLp k < L k -/ exact ⟨this.1, this.2.le⟩
lemma csup {ψ : Cf → ℝ} (h : ∀ x, ψ x ≠ 0 → ∀ i, x i ∈ region) : HasCompactSupport ψ :=
  ((Bornology.IsBounded.pi fun _ : Fin 9 => boxb L0).subset fun x a i _ => regb (fun _ => le_rfl) (h x a i)).isCompact_closure
def ZN (a : ℕ) : ℝ := if a = 0 then 5 else if a = 1 then 4 else 1
def ZP (a : ℕ) : ℝ := if a = 0 then -1.789 else if a = 1 then 1.921 else if a = 2 then -4.046 else 5.308
def UU (S : ℝ → ℝ) (r : Space) : ℝ := ∑ a ∈ rg 4, ZN a * S ‖r - v3 0 0 (ZP a)‖
def GS (n : ℕ) (w a : ℕ → ℝ) (r : ℝ) : ℝ := ∑ k ∈ rg n, w k * Real.exp (-a k * r^2)
lemma GSc (n w a) : Continuous (GS n w a) := by unfold GS; fun_prop
def cz (d a : ℕ) : ℝ := if d = 2 then ZN a else 1
def cp (d a : ℕ) : ℝ := if d = 2 then ZP a else 0
def cn (d : ℕ) : ℕ := if d = 2 then 4 else 1
def gg (d : ℕ) (a t : ℝ) : ℝ := ∑ i ∈ rg (cn d), cz d i * Real.exp (-a * (t - cp d i)^2)
lemma UUe (n w a r) : UU (GS n w a) r = ∑ k ∈ rg n, w k * (gg 0 (a k) (r 0) * gg 1 (a k) (r 1) * gg 2 (a k) (r 2)) := by
  simp only [UU, GS, mul_sum]; rw [sum_comm]; refine sc fun k _ => ?_
  --> k : ℕ;  x✝ : k < n  ⊢ ∑ x ∈ rg 4, ZN x * (w k * Real.exp (-a k * ‖r - v3 0 0 (ZP x)‖ ^ 2)) = …
  simp only [nsq, mul_add, Real.exp_add]; simp [gg, cn, cz, cp, v3, mul_sum]; /-> ⊢ ∑ x ∈ rg 4, ZN x * (w k * (Real.exp (-(a k * r.ofLp 0 ^ 2)) * Real.exp (-(a k * r.ofLp 1 ^ 2)) * Real.exp (-(a k * (r.ofLp 2 - ZP x) ^ 2)))) = ∑ i ∈ rg 4, w k * (Real.exp (-(a k * r.ofLp 0 ^ 2)) * Real.exp (-(a k * r.ofLp 1 ^ 2)) * (ZN i * Real.exp (-(a k * (r.ofLp 2 - ZP i) ^ 2)))) -/ sring
def Erf (x : ℝ) : ℝ := … (left out)
def GI (a x : ℝ) : ℝ := √Real.pi / (2 * √a) * Erf (√a * x)
lemma GId {a : ℝ} (h : 0 < a) (b x) : HasDerivAt (fun x => GI a (x - b)) (Real.exp (-a * (x-b)^2)) x := by
  have c : Continuous fun t : ℝ => Real.exp (-t^2) := by fun_prop
  refine ((((c.integral_hasStrictDerivAt 0 _).hasDerivAt.comp x (((hasDerivAt_id' x).sub_const b).const_mul √a)).const_mul _).const_mul _).congr_deriv ?_
  --> ⊢ √Real.pi / (2 * √a) * (2 / √Real.pi * (Real.exp (-(√a * (x - b)) ^ 2) * (√a * 1))) = Real.exp (-a * (x - b) ^ 2)
  rw [mul_pow, Real.sq_sqrt h.le, neg_mul]; have := Real.pi_pos; /-> this : 0 < Real.pi  ⊢ √Real.pi / (2 * √a) * (2 / √Real.pi * (Real.exp (-(a * (x - b) ^ 2)) * (√a * 1))) = Real.exp (-(a * (x - b) ^ 2)) -/ field_simp
lemma ftc {f F : ℝ → ℝ} {a b : ℝ} (h : a ≤ b) (d : ∀ x, HasDerivAt F (f x) x) (c : Continuous f) : HI (volume.restrict (Set.Ioc a b)) f (F b - F a) := …  -- left out, as it's much like another proof

end
end
section
open MeasureTheory Finset
set_option maxHeartbeats 1000000
noncomputable section
open Filter Topology
lemma csq {ψ : Cf → ℝ} (c : HasCompactSupport ψ) : HasCompactSupport fun x => ψ x^2 := by simp only [sq]; exact c.mul_left
lemma csm {ψ w : Cf → ℝ} (c : HasCompactSupport ψ) : HasCompactSupport fun x => w x * ψ x^2 := by simp only [sq]; /-> ⊢ HasCompactSupport fun x => w x * (ψ x * ψ x) -/ exact c.mul_left.mul_left
lemma cin {ψ : Cf → ℝ} (c : HasCompactSupport ψ) (h : Continuous ψ) : Integrable ψ := h.integrable_of_hasCompactSupport c
section
variable {ψ : Cf → ℝ} (s : Sm ψ) (c : HasCompactSupport ψ)
include s c
lemma iw {w : Cf → ℝ} (h : Continuous w) : Integrable fun x => w x * ψ x^2 :=
  cin (csm c) (by have := s.continuous; /-> this : Continuous ψ  ⊢ Continuous fun x => w x * ψ x ^ 2 -/ fun_prop)
lemma igr (i) : Integrable (GR ψ i) := integrable_finset_sum _ fun k _ => cin (csq (s.ls c _)) ((s.lc _).fun_pow 2)
lemma idv (v) : HI volume (fun x => lineDeriv ℝ ψ x v) 0 := by
  have i : Integrable fun x => lineDeriv ℝ ψ x v := (s.lc v).integrable_of_hasCompactSupport (s.ls c v)
  refine ⟨i, ?_⟩; simp only [s.ld] at i ⊢
  --> i : Integrable (fun x => (fderiv ℝ ψ x) v) volume  ⊢ ∫ (x : Cf), (fderiv ℝ ψ x) v = 0
  simpa using integral_mul_fderiv_eq_neg_fderiv_mul_of_integrable (μ := volume) (f := fun _ => (1:ℝ)) (g := ψ) (v := v) (by simp) (by simpa) (by simpa using s.continuous.integrable_of_hasCompactSupport c) (by simp) (fun x _ => s.d x)
variable (A : Cf →L[ℝ] Space) (b : Space) (i : Fin 9) (hA : ∀ v, A (Pi.single i v) = v)
include hA
lemma hardy0 {e : ℝ} (he : 0 < e) : ∫ x, (‖A x - b‖^2+e)⁻¹ * ψ x^2 ≤ 4 * ∫ x, GR ψ i x := by
  have p (x) : 0 < ‖A x - b‖^2+e := by positivity
  have z : ContDiff ℝ (⊤ : ℕ∞) fun x => A x - b := by fun_prop
  have r : Sm fun x => (‖A x - b‖^2+e)⁻¹ := ((z.norm_sq ℝ).add contDiff_const).inv fun x => (p x).ne'
  have h (k : Fin 3) : HI volume (fun x => (‖A x - b‖^2+e)⁻¹ * ψ x^2 - 2 * ((A x - b) k * (‖A x - b‖^2+e)⁻¹ * ψ x)^2 + 2 * ((A x - b) k * (‖A x - b‖^2+e)⁻¹ * ψ x) * lineDeriv ℝ ψ x (dr i k)) 0 := by
    refine (idv (ψ := fun x => (A x - b) k * (‖A x - b‖^2+e)⁻¹ * ψ x^2) (((contDiff_euclidean.1 z k).mul r).mul (s.pow 2)) (csm c) (dr i k)).cf fun x => ?_
    --> x : Cf
    --> ⊢ lineDeriv ℝ (fun x => … * ψ x ^ 2) x (dr i k) = (‖A x - b‖ ^ 2 + e)⁻¹ * ψ x ^ 2 - 2 * … ^ 2 + 2 * ((A x - b).ofLp k * (‖A x - b‖ ^ 2 + e)⁻¹ * ψ x) * lineDeriv ℝ ψ x (dr i k)
    have d : HasDerivAt (fun t : ℝ => A (x + t • dr i k) - b) (ek k) 0 := by
      simp only [map_add, map_smul, dr, hA]; /-> ⊢ HasDerivAt (fun t => A x + t • ek k - b) (ek k) 0 -/ simpa using (((hasDerivAt_id' (0:ℝ)).smul_const (ek k)).const_add (A x)).sub_const b
    refine ((((EuclideanSpace.proj k).hasFDerivAt.comp_hasDerivAt 0 d).mul ((d.norm_sq.add_const e).inv (p _).ne')).mul ((s.hd x (dr i k)).pow 2)).deriv.trans ?_
    have := p x
    --> this : 0 < ‖A x - b‖ ^ 2 + e  ⊢ (long)
    simp [ek, EuclideanSpace.inner_single_right]; field_simp; /-> ⊢ ψ x * ((‖A x - b‖ ^ 2 + e + -(((A x).ofLp k - b.ofLp k) ^ 2 * 2)) * ψ x + (‖A x - b‖ ^ 2 + e) * ((A x).ofLp k - b.ofLp k) * 2 * lineDeriv ℝ ψ x (dr i k)) = ψ x * (ψ x * (‖A x - b‖ ^ 2 + e - ((A x).ofLp k - b.ofLp k) ^ 2 * 2) + (‖A x - b‖ ^ 2 + e) * ((A x).ofLp k - b.ofLp k) * 2 * lineDeriv ℝ ψ x (dr i k)) -/ ring
  refine ((iw s c r.continuous).hi.le (((igr s c i).hi.mul 4).add ((((h 0).add (h 1)).add (h 2)).mul 2)) fun x => ?_).trans (by simp)
  --> x : Cf  ⊢ (long)
  simp only [GR, Fin.sum_univ_three]
  have q := inv_mul_cancel₀ (p x).ne'
  --> q : (‖A x - b‖ ^ 2 + e)⁻¹ * (‖A x - b‖ ^ 2 + e) = 1  ⊢ (long)
  generalize (‖A x - b‖^2+e)⁻¹ = u at *
  --> u : ℝ;  q : u * (‖A x - b‖ ^ 2 + e) = 1  ⊢ (long)
  rw [nsq] at q
  --> q : u * ((A x - b).ofLp 0 ^ 2 + (A x - b).ofLp 1 ^ 2 + (A x - b).ofLp 2 ^ 2 + e) = 1  ⊢ (long)
  have t := fun k => sq_nonneg (2 * lineDeriv ℝ ψ x (dr i k) + (A x - b) k * u * ψ x)
  --> t : ∀ (k : Fin 3), 0 ≤ (2 * lineDeriv ℝ ψ x (dr i k) + (A x - b).ofLp k * u * ψ x) ^ 2  ⊢ (long)
  linarith [t 0, t 1, t 2, congrArg (· * (u * ψ x^2)) q, mul_nonneg he.le (sq_nonneg (u * ψ x))]
omit s c in
lemma aen : ∀ᵐ x, 0 < ‖A x - b‖ := by
  have := Measure.addHaar_submodule volume (LinearMap.ker A.toLinearMap) fun h => by
    have : A (Pi.single i (ek 0)) = 0 := Submodule.eq_top_iff'.1 h _
    simp [hA, ek] at this
  rw [← measure_preimage_add_right _ (-Pi.single i b)] at this
  rw [ae_iff]; convert this using 2; ext x; simp [hA, sub_eq_add_neg]
lemma hardy : ∃ v, HI volume (fun x => (‖A x - b‖^2)⁻¹ * ψ x^2) v ∧ v ≤ 4 * ∫ x, GR ψ i x := by
  have cc := s.continuous
  --> cc : Continuous ψ
  have k : ∫⁻ x, ENNReal.ofReal ((‖A x - b‖^2)⁻¹ * ψ x^2) ≤ ENNReal.ofReal (4 * ∫ x, GR ψ i x) := by
    refine (lintegral_congr_ae ?_).trans_le ((lintegral_liminf_le (u := atTop) (f := fun (n : ℕ) x => ENNReal.ofReal ((‖A x - b‖^2+1/(n+1))⁻¹ * ψ x^2)) (by fun_prop)).trans (liminf_le_of_frequently_le' (.of_forall fun n => ?_)))
    --> ⊢ (fun x => …) =ᵐ[volume] fun a => liminf (fun i => ENNReal.ofReal ((‖A a - b‖ ^ 2 + 1 / (↑i + 1))⁻¹ * ψ a ^ 2)) atTop
    · filter_upwards [aen A b i hA] with x h
      --> x : Cf;  h : 0 < ‖A x - b‖
      --> ⊢ … = liminf (fun i => ENNReal.ofReal ((‖A x - b‖ ^ 2 + 1 / (↑i + 1))⁻¹ * ψ x ^ 2)) atTop
      refine (ENNReal.tendsto_ofReal ((Tendsto.inv₀ ?_ (by positivity)).mul_const _)).liminf_eq.symm
      --> ⊢ Tendsto (fun i => ‖A x - b‖ ^ 2 + 1 / (↑i + 1)) atTop (𝓝 (‖A x - b‖ ^ 2))
      simpa using tendsto_one_div_add_atTop_nhds_zero_nat.const_add (‖A x - b‖^2)
    --> n : ℕ  ⊢ ∫⁻ (a : Cf), ENNReal.ofReal ((‖A a - b‖ ^ 2 + 1 / (↑n + 1))⁻¹ * ψ a ^ 2) ≤ …
    · rw [← ofReal_integral_eq_lintegral_ofReal (iw s c (by fun_prop (disch := intros; positivity))) (ae_of_all _ fun x => by dsimp; /-> x : Cf  ⊢ 0 ≤ (‖A x - b‖ ^ 2 + 1 / (↑n + 1))⁻¹ * ψ x ^ 2 -/ positivity)]
      --> ⊢ ENNReal.ofReal (∫ (x : Cf), (‖A x - b‖ ^ 2 + 1 / (↑n + 1))⁻¹ * ψ x ^ 2) ≤ …
      exact ENNReal.ofReal_le_ofReal (hardy0 s c A b i hA (by positivity))
  have p : 0 ≤ᵐ[volume] fun x => (‖A x - b‖^2)⁻¹ * ψ x^2 := ae_of_all _ fun x => by dsimp; /-> x : Cf  ⊢ 0 ≤ (‖A x - b‖ ^ 2)⁻¹ * ψ x ^ 2 -/ positivity
  have I : Integrable fun x => (‖A x - b‖^2)⁻¹ * ψ x^2 := ⟨Measurable.aestronglyMeasurable (by fun_prop), (hasFiniteIntegral_iff_ofReal p).2 (k.trans_lt ENNReal.ofReal_lt_top)⟩
  refine ⟨_, I.hi, ?_⟩
  --> ⊢ ∫ (x : Cf), (‖A x - b‖ ^ 2)⁻¹ * ψ x ^ 2 ≤ 4 * ∫ (x : Cf), GR ψ i x
  rwa [← ofReal_integral_eq_lintegral_ofReal I p, ENNReal.ofReal_le_ofReal_iff (by unfold GR; positivity)] at k
def Ap (σ δ : ℝ) (S : ℝ → ℝ) := Continuous S ∧ 0 ≤ δ ∧ ∀ r, 0 < r → r ≤ 17 → σ * (1/r - S r) ≤ δ / r^2
def IL (f : Cf → ℝ) (v : ℝ) := Integrable f ∧ ∫ x, f x ≤ v
lemma sing {σ δ S} (h : Ap σ δ S) (d : ∀ x, ψ x ≠ 0 → ‖A x - b‖ ≤ 17) : IL (fun x => σ * (1/‖A x - b‖ - S ‖A x - b‖) * ψ x^2) (δ * (4 * ∫ x, GR ψ i x)) := by
  obtain ⟨v, H, l⟩ := hardy s c A b i hA
  --> v : ℝ;  H : HI volume (fun x => (‖A x - b‖ ^ 2)⁻¹ * ψ x ^ 2) v;  l : v ≤ 4 * ∫ (x : Cf), GR ψ i x
  have cc := s.continuous; have := h.1
  --> cc : Continuous ψ;  this : Continuous S
  have I : Integrable fun x => 1/‖A x - b‖ * ψ x^2 := (H.1.add (iw s c (w := fun _ => 1) continuous_const)).mono' (Measurable.aestronglyMeasurable (by fun_prop)) (ae_of_all _ fun x => by
    --> x : Cf
    --> ⊢ ‖1 / ‖A x - b‖ * ψ x ^ 2‖ ≤ ((fun x => (‖A x - b‖ ^ 2)⁻¹ * ψ x ^ 2) + fun x => 1 * ψ x ^ 2) x
    rw [Real.norm_of_nonneg (by positivity), Pi.add_apply, ← add_mul, ← inv_pow, one_div]; gcongr; /-> ⊢ ‖A x - b‖⁻¹ ≤ ‖A x - b‖⁻¹ ^ 2 + 1 -/ nlinarith [sq_nonneg (‖A x - b‖⁻¹ - 1)])
  have J := ((I.hi.sub (iw s c (w := fun x => S ‖A x - b‖) (by fun_prop)).hi).mul σ).cf (g := fun x => σ * (1/‖A x - b‖ - S ‖A x - b‖) * ψ x^2) fun x => by ring
  --> J : HI volume (fun x => σ * (1 / ‖A x - b‖ - S ‖A x - b‖) * ψ x ^ 2) (σ * ((∫ (x : Cf), 1 / ‖A x - b‖ * ψ x ^ 2) - ∫ (x : Cf), S ‖A x - b‖ * ψ x ^ 2))
  refine ⟨J.1, (J.1.hi.lea (H.mul δ) ?_).trans (mul_le_mul_of_nonneg_left l h.2.1)⟩
  --> ⊢ ∀ᵐ (x : Cf), σ * (1 / ‖A x - b‖ - S ‖A x - b‖) * ψ x ^ 2 ≤ δ * ((‖A x - b‖ ^ 2)⁻¹ * ψ x ^ 2)
  filter_upwards [aen A b i hA] with x p
  --> x : Cf;  p : 0 < ‖A x - b‖
  by_cases e : ψ x = 0
  --> e : ψ x = 0
  · simp [e]
  --> e : ¬ψ x = 0
  · rw [← mul_assoc]; /-> ⊢ σ * (1 / ‖A x - b‖ - S ‖A x - b‖) * ψ x ^ 2 ≤ δ * (‖A x - b‖ ^ 2)⁻¹ * ψ x ^ 2 -/ exact mul_le_mul_of_nonneg_right (h.2.2 _ p (d x e)) (sq_nonneg _)
end
lemma IL.sum {ι} (s : Finset ι) {f : ι → Cf → ℝ} {v : ι → ℝ} (h : ∀ i, IL (f i) (v i)) : IL (fun x => ∑ i ∈ s, f i x) (∑ i ∈ s, v i) :=
  ⟨integrable_finset_sum _ fun i _ => (h i).1, (integral_finset_sum _ fun i _ => (h i).1).trans_le (sum_le_sum fun i _ => (h i).2)⟩
lemma IL.mul {f v} (h : IL f v) {c} (p : 0 ≤ c) : IL (fun x => c * f x) (c*v) := ⟨h.1.const_mul _, by rw [integral_const_mul]; /-> ⊢ c * ∫ (a : Cf), f a ≤ c * v -/ exact mul_le_mul_of_nonneg_left h.2 p⟩
lemma IL.add {f v g w} (h : IL f v) (k : IL g w) : IL (fun x => f x + g x) (v+w) := ⟨h.1.add k.1, by rw [integral_add h.1 k.1]; /-> ⊢ (∫ (a : Cf), f a) + ∫ (a : Cf), g a ≤ v + w -/ exact add_le_add h.2 k.2⟩
abbrev SY := (molecule 9 5 nuclei).confine region
def EN : ℝ := 20/3.71 + 5/2.257 + 5/7.097 + 4/5.967 + 4/3.387 + 1/9.354
lemma ENe : nuclearRepulsion nuclei = EN := by
  have h (a b : ℝ) : ‖(!₂[0,0,a] : Space) - !₂[0,0,b]‖ = |a-b| := by simp [EuclideanSpace.norm_eq, Fin.sum_univ_three, Real.sqrt_sq_eq_abs]
  simp only [nuclearRepulsion, nuclei, List.map, h]; /-> ⊢ [5 * 4 / |-1.789 - 1.921|, 5 * 1 / |-1.789 - -4.046|, 5 * 1 / |-1.789 - 5.308|].sum + ([4 * 1 / |1.921 - -4.046|, 4 * 1 / |1.921 - 5.308|].sum + ([1 * 1 / |-4.046 - 5.308|].sum + ([].sum + 0))) = EN -/ norm_num [EN]
def VS (S T : ℝ → ℝ) (c : ℝ) := VV (UU S) (fun x y => T ‖x-y‖) c
lemma UUc {S} (h : Continuous S) : Continuous (UU S) := by unfold UU; /-> ⊢ Continuous fun r => ∑ a ∈ rg 4, ZN a * S ‖r - v3 0 0 (ZP a)‖ -/ fun_prop
lemma VSc {S T c} (h : Continuous S) (k : Continuous T) : Continuous (VS S T c) := by unfold VS VV UU; /-> ⊢ Continuous fun x => c + ∑ i, (∑ j, (if i = j then 0 else 1 / 2) * (fun x y => T ‖x - y‖) (x i) (x j) - ∑ a ∈ rg 4, ZN a * S ‖x i - v3 0 0 (ZP a)‖) -/ fun_prop
lemma pote (x) : SY.potential x = VS (1/·) (1/·) EN x := by
  show coulomb nuclei x + nuclearRepulsion nuclei = _
  --> ⊢ coulomb nuclei x + nuclearRepulsion nuclei = VS (fun x => 1 / x) (fun x => 1 / x) EN x
  rw [ENe, add_comm]; simp only [VS, VV, coulomb, sum_sub_distrib]; congr 2
  --> ⊢ ∑ x_1, ∑ j < x_1, 1 / ‖x x_1 - x j‖ = ∑ x_1, ∑ x_2, (if x_1 = x_2 then 0 else 1 / 2) * (1 / ‖x x_1 - x x_2‖)
  · have (i j : Fin 9) : (if i = j then 0 else 1/2) * (1/‖x i - x j‖) = 1/2 * ((if j < i then 1/‖x i - x j‖ else 0) + if i < j then 1/‖x j - x i‖ else 0) := by
      rw [norm_sub_rev (x j)]; /-> ⊢ … = 1 / 2 * (… + if i < j then 1 / ‖x i - x j‖ else 0) -/ split_ifs <;> first | omega | ring
    simp only [this, ← mul_sum, sum_add_distrib]; rw [sum_comm (f := fun i j : Fin 9 => if i < j then _ else _)]; simp only [← sum_filter, filter_gt_eq_Iio]; /-> ⊢ ∑ x_1, ∑ j < x_1, 1 / ‖x x_1 - x j‖ = 1 / 2 * (∑ x_1, ∑ x_2 < x_1, 1 / ‖x x_1 - x x_2‖ + ∑ x_1, ∑ x_2 < x_1, 1 / ‖x x_1 - x x_2‖) -/ ring
  --> ⊢ ∑ x_1, (List.map (fun n => n.1 / ‖x x_1 - n.2‖) nuclei).sum = ∑ x_1, UU (fun x => 1 / x) (x x_1)
  · congr 1; funext i; simp [nuclei, UU, sum_range_succ, ZN, ZP, v3]; /-> i : Fin 9  ⊢ 5 / ‖x i - WithLp.toLp 2 (0 ∷ 0 ∷ -1.789 ∷ ![])‖ + (4 / ‖x i - WithLp.toLp 2 (0 ∷ 0 ∷ 1.921 ∷ ![])‖ + (‖x i - WithLp.toLp 2 (0 ∷ 0 ∷ -4.046 ∷ ![])‖⁻¹ + ‖x i - WithLp.toLp 2 (0 ∷ 0 ∷ 5.308 ∷ ![])‖⁻¹)) = 5 * ‖x i - WithLp.toLp 2 (0 ∷ 0 ∷ -1.789 ∷ ![])‖⁻¹ + 4 * ‖x i - WithLp.toLp 2 (0 ∷ 0 ∷ 1.921 ∷ ![])‖⁻¹ + ‖x i - WithLp.toLp 2 (0 ∷ 0 ∷ -4.046 ∷ ![])‖⁻¹ + ‖x i - WithLp.toLp 2 (0 ∷ 0 ∷ 5.308 ∷ ![])‖⁻¹ -/ ring
lemma d17 {x y : Space} (a : ∀ k, |x k| ≤ L0 k) (b : ∀ k, |y k| ≤ L0 k) : ‖x-y‖ ≤ 17 := by
  have h (k) : (x k - y k)^2 ≤ (L0 k + L0 k)^2 := by rw [← sq_abs]; gcongr; /-> ⊢ |x.ofLp k - y.ofLp k| ≤ L0 k + L0 k -/ exact (abs_sub _ _).trans (add_le_add (a k) (b k))
  refine le_of_sq_le_sq ?_ (by norm_num); rw [nsq]
  --> ⊢ (x - y).ofLp 0 ^ 2 + (x - y).ofLp 1 ^ 2 + (x - y).ofLp 2 ^ 2 ≤ 17 ^ 2
  exact (add_le_add (add_le_add (h 0) (h 1)) (h 2)).trans (by simp [L0]; /-> ⊢ (1.8 + 1.8) ^ 2 + (3.1 + 3.1) ^ 2 + (7.5 + 7.5) ^ 2 ≤ 17 ^ 2 -/ norm_num)
lemma GRz {ψ : Cf → ℝ} (s : Sm ψ) {L} (hL : ∀ k, L0 k ≤ L k) (h : ∀ x, ψ x ≠ 0 → ∀ i, x i ∈ region) {x : Cf} {j} (n : x j ∉ bx3 L) (i) : GR ψ i x = 0 := by
  obtain ⟨k, n⟩ := not_forall.1 n
  --> k : Fin 3;  n : (x j).ofLp k ∉ Set.Ioc (-L k) (L k)
  have p : 0 < L0 k := by fin_cases k <;> norm_num [L0]
  have q : L0 k ≤ |x j k| := not_lt.1 fun a => by have := abs_lt.1 (a.trans_le (hL k)); /-> a : |(x j).ofLp k| < L0 k;  this : -L k < (x j).ofLp k ∧ (x j).ofLp k < L k  ⊢ False -/ exact n ⟨this.1, this.2.le⟩
  have z (y : Cf) (a : L0 k < |y j k|) : fderiv ℝ ψ y = 0 := by
    have : ψ =ᶠ[𝓝 y] fun _ => 0 := by
      filter_upwards [(isOpen_lt continuous_const (by fun_prop : Continuous fun y : Cf => |y j k|)).mem_nhds a] with z b
      --> z : Cf;  b : L0 k < |(z j).ofLp k|  ⊢ ψ z = 0
      by_contra e; /-> e : ¬ψ z = 0  ⊢ False -/ exact lt_asymm b ((regi _).1 (h z e j) k)
    --> this : ψ =ᶠ[𝓝 y] fun x => 0
    simp [this.fderiv_eq]
  have : Set.EqOn (fun t : ℝ => fderiv ℝ ψ (t • x)) (fun _ => 0) (Set.Ioi 1) := fun t (a : 1 < t) => z _ (by simp; /-> t : ℝ;  a : 1 < t  ⊢ L0 k < |t| * |(x j).ofLp k| -/ nlinarith [le_abs_self t])
  --> this : Set.EqOn (fun t => fderiv ℝ ψ (t • x)) (fun x => 0) (Set.Ioi 1)
  have := this.closure ((s.continuous_fderiv (by simp)).comp (by fun_prop)) continuous_const (x := 1) (by simp)
  --> this : (fun t => fderiv ℝ ψ (t • x)) 1 = (fun x => 0) 1
  simp at this; /-> this : fderiv ℝ ψ x = 0 -/ simp [GR, s.ld, this]
theorem cmpE {ψ} (h : SY.IsState ψ) {L} (hL : ∀ k, L0 k ≤ L k) {σ δ ε S T} (hσ : σ = 1 ∨ σ = -1) (hS : Ap (-σ) δ S) (hT : Ap σ ε T) (E) :
    σ * (SY.energy ψ - E - En L (1/2 + σ * (44*δ+18*ε)) (VS S T (EN-E)) ψ) ≤ 0 := by
  obtain ⟨s, c, ⟨-, r⟩, n⟩ := h
  --> s : ContDiff ℝ (↑⊤) ψ;  c : HasCompactSupport ψ;  n : ∫ (x : Fin 9 → Space), ψ x ^ 2 = 1
  --> r : ∀ (x : Fin 9 → Space), ψ x ≠ 0 → ∀ (i : Fin 9), x i ∈ region
  have r' (x e i k) := ((regi _).1 (r x e i) k).le
  --> r' : ∀ (x : Fin 9 → Space), ψ x ≠ 0 → ∀ (i : Fin 9) (k : Fin 3), |(x i).ofLp k| ≤ L0 k
  have a (i : Fin 9) (a) := (sing s c (.proj i) (v3 0 0 (ZP a)) i (by simp) hS fun x e => d17 (r' x e i) fun k => by
    --> i : Fin 9;  a : ℕ;  x : Cf;  e : ψ x ≠ 0;  k : Fin 3  ⊢ |(v3 0 0 (ZP a)).ofLp k| ≤ L0 k
    unfold ZP; fin_cases k <;> split_ifs <;> norm_num [v3, L0]).mul (c := ZN a) (by unfold ZN; /-> i : Fin 9;  a : ℕ  ⊢ 0 ≤ if a = 0 then 5 else if a = 1 then 4 else 1 -/ positivity)
  --> a : ∀ (i : Fin 9) (a : ℕ), IL (fun x => ZN a * (-σ * (1 / ‖(ContinuousLinearMap.proj i) x - v3 0 0 (ZP a)‖ - S ‖(ContinuousLinearMap.proj i) x - v3 0 0 (ZP a)‖) * ψ x ^ 2)) (ZN a * (δ * (4 * ∫ (x : Cf), GR ψ i x)))
  have b (i j : Fin 9) : IL (fun x => (if i = j then 0 else 1/2) * (σ * (1/‖x i - x j‖ - T ‖x i - x j‖) * ψ x^2)) (1/2 * (ε * (4 * ∫ x, GR ψ i x))) := by
    split_ifs with e
    --> e : i = j
    --> ⊢ IL (fun x => 0 * (σ * (1 / ‖x i - x j‖ - T ‖x i - x j‖) * ψ x ^ 2)) (1 / 2 * (ε * (4 * ∫ (x : Cf), GR ψ i x)))
    · have := hT.2.1; simp only [zero_mul]; /-> this : 0 ≤ ε  ⊢ IL (fun x => 0) (1 / 2 * (ε * (4 * ∫ (x : Cf), GR ψ i x))) -/ exact ⟨integrable_zero .., by rw [integral_zero]; unfold GR; /-> ⊢ 0 ≤ 1 / 2 * (ε * (4 * ∫ (x : Cf), ∑ k, lineDeriv ℝ ψ x (dr i k) ^ 2)) -/ positivity⟩
    --> e : ¬i = j  ⊢ IL (fun x => 1 / 2 * …) …
    · refine IL.mul ?_ (by norm_num)
      --> ⊢ IL (fun x => σ * (1 / ‖x i - x j‖ - T ‖x i - x j‖) * ψ x ^ 2) (ε * (4 * ∫ (x : Cf), GR ψ i x))
      simpa using sing s c (.proj i - .proj j) 0 i (by simp [Ne.symm e]) hT fun x e => by simpa using d17 (r' x e i) (r' x e j)
  have t := IL.sum univ fun i => (IL.sum univ (b i)).add (IL.sum (rg 4) (a i))
  --> t : IL (fun x => ∑ i, (∑ i_1, (if i = i_1 then 0 else 1 / 2) * (σ * (1 / ‖x i - x i_1‖ - T ‖x i - x i_1‖) * ψ x ^ 2) + ∑ i_1 ∈ rg 4, ZN i_1 * (-σ * (1 / ‖(ContinuousLinearMap.proj i) x - v3 0 0 (ZP i_1)‖ - S ‖(ContinuousLinearMap.proj i) x - v3 0 0 (ZP i_1)‖) * ψ x ^ 2))) (∑ i, (∑ i_1, 1 / 2 * (ε * (4 * ∫ (x : Cf), GR ψ i x)) + ∑ i_1 ∈ rg 4, ZN i_1 * (δ * (4 * ∫ (x : Cf), GR ψ i x))))
  have g : HI volume (fun x => ∑ i, GR ψ i x) _ := ⟨integrable_finset_sum _ fun i _ => igr s c i, integral_finset_sum _ fun i _ => igr s c i⟩
  --> g : HI volume (fun x => ∑ i, GR ψ i x) (∑ i, ∫ (a : Cf), GR ψ i a)
  have v := (iw s c (VSc (c := EN-E) hS.1 hT.1)).hi
  --> v : HI volume (fun x => VS S T (EN - E) x * ψ x ^ 2) (∫ (x : Cf), VS S T (EN - E) x * ψ x ^ 2)
  replace t : IL (fun x => σ * (ψ x^2 * (SY.potential x - E - VS S T (EN-E) x))) ((44*δ+18*ε) * ∑ i, ∫ x, GR ψ i x) := by
    convert t using 1
    --> ⊢ … = fun x => ∑ i, (∑ i_1, (if i = i_1 then 0 else 1 / 2) * (σ * (1 / ‖x i - x i_1‖ - T ‖x i - x i_1‖) * ψ x ^ 2) + ∑ i_1 ∈ rg 4, ZN i_1 * (-σ * (1 / ‖(ContinuousLinearMap.proj i) x - v3 0 0 (ZP i_1)‖ - S ‖(ContinuousLinearMap.proj i) x - v3 0 0 (ZP i_1)‖) * ψ x ^ 2))
    · funext x; simp only [pote, VS, VV, ContinuousLinearMap.proj_apply]
      --> x : Cf
      --> ⊢ σ * (ψ x ^ 2 * (EN + ∑ x_1, (∑ x_2, (if x_1 = x_2 then 0 else 1 / 2) * (1 / ‖x x_1 - x x_2‖) - UU (fun x => 1 / x) (x x_1)) - E - (EN - E + ∑ x_1, (∑ x_2, (if x_1 = x_2 then 0 else 1 / 2) * T ‖x x_1 - x x_2‖ - UU S (x x_1))))) = ∑ i, (… + ∑ i_1 ∈ rg 4, ZN i_1 * (-σ * (1 / ‖x i - v3 0 0 (ZP i_1)‖ - S ‖x i - v3 0 0 (ZP i_1)‖) * ψ x ^ 2))
      rw [show ∀ a b : ℝ, EN + a - E - (EN - E + b) = a - b from fun _ _ => by ring, ← sum_sub_distrib, mul_sum, mul_sum]
      --> ⊢ ∑ i, σ * (ψ x ^ 2 * (∑ x_1, (if i = x_1 then 0 else 1 / 2) * (1 / ‖x i - x x_1‖) - UU (fun x => 1 / x) (x i) - (∑ x_1, (if i = x_1 then 0 else 1 / 2) * T ‖x i - x x_1‖ - UU S (x i)))) = …
      refine sum_congr rfl fun i _ => ?_
      --> i : Fin 9;  x✝ : i ∈ univ
      --> ⊢ σ * (ψ x ^ 2 * (∑ x_1, (if i = x_1 then 0 else 1 / 2) * (1 / ‖x i - x x_1‖) - UU (fun x => 1 / x) (x i) - (∑ x_1, (if i = x_1 then 0 else 1 / 2) * T ‖x i - x x_1‖ - UU S (x i)))) = ∑ i_1, (if i = i_1 then 0 else 1 / 2) * (σ * (1 / ‖x i - x i_1‖ - T ‖x i - x i_1‖) * ψ x ^ 2) + ∑ i_1 ∈ rg 4, ZN i_1 * (-σ * (1 / ‖x i - v3 0 0 (ZP i_1)‖ - S ‖x i - v3 0 0 (ZP i_1)‖) * ψ x ^ 2)
      rw [show ∀ a b c d : ℝ, a - b - (c - d) = (a-c)+(d-b) from fun _ _ _ _ => by ring]; simp only [UU, ← sum_sub_distrib, mul_add, mul_sum]; /-> ⊢ ∑ i_1, σ * (ψ x ^ 2 * ((if i = i_1 then 0 else 1 / 2) * (1 / ‖x i - x i_1‖) - (if i = i_1 then 0 else 1 / 2) * T ‖x i - x i_1‖)) + ∑ i_1 ∈ rg 4, σ * (ψ x ^ 2 * (ZN i_1 * S ‖x i - v3 0 0 (ZP i_1)‖ - ZN i_1 * (1 / ‖x i - v3 0 0 (ZP i_1)‖))) = … -/ exact congrArg₂ _ (by sring) (sc fun _ _ => by ring)
    --> ⊢ (44 * δ + 18 * ε) * ∑ i, ∫ (x : Cf), GR ψ i x = ∑ i, (∑ i_1, 1 / 2 * (ε * (4 * ∫ (x : Cf), GR ψ i x)) + ∑ i_1 ∈ rg 4, ZN i_1 * (δ * (4 * ∫ (x : Cf), GR ψ i x)))
    · rw [mul_sum]; refine sum_congr rfl fun i _ => ?_; simp [sum_range_succ, ZN]; /-> i : Fin 9;  x✝ : i ∈ univ  ⊢ (44 * δ + 18 * ε) * ∫ (x : Cf), GR ψ i x = 9 * (2⁻¹ * (ε * (4 * ∫ (x : Cf), GR ψ i x))) + (5 * (δ * (4 * ∫ (x : Cf), GR ψ i x)) + 4 * (δ * (4 * ∫ (x : Cf), GR ψ i x)) + δ * (4 * ∫ (x : Cf), GR ψ i x) + δ * (4 * ∫ (x : Cf), GR ψ i x)) -/ ring
  have e : SY.energy ψ = _ := (((((g.mul (1/2)).add v).add (t.1.hi.mul σ)).add (iw s c (w := fun _ => E) continuous_const).hi).cf fun x => by
    --> x : Cf
    --> ⊢ 1 / 2 * ∑ i, GR ψ i x + VS S T (EN - E) x * ψ x ^ 2 + σ * (σ * (ψ x ^ 2 * (SY.potential x - E - VS S T (EN - E) x))) + E * ψ x ^ 2 = kinetic SY.mass ψ x + SY.potential x * ψ x ^ 2
    have : kinetic SY.mass ψ x = 1/2 * ∑ i, GR ψ i x := by
      simp only [kinetic, GR, Sm.ld s, mul_sum, dr, ek, show SY.mass = fun _ => 1 from rfl]; /-> ⊢ ∑ x_1, ∑ x_2, (fderiv ℝ ψ x) (Pi.single x_1 (EuclideanSpace.single x_2 1)) ^ 2 / (2 * 1) = ∑ x_1, ∑ i, 1 / 2 * (fderiv ℝ ψ x) (Pi.single x_1 (EuclideanSpace.single i 1)) ^ 2 -/ sring
    rw [this]; rcases hσ with rfl | rfl <;> ring).2
  --> e : SY.energy ψ = (((1 / 2 * ∑ i, ∫ (a : Cf), GR ψ i a) + ∫ (x : Cf), VS S T (EN - E) x * ψ x ^ 2) + σ * ∫ (x : Cf), σ * (ψ x ^ 2 * (SY.potential x - E - VS S T (EN - E) x))) + ∫ (x : Cf), E * ψ x ^ 2
  rw [e, integral_const_mul E, n, En, pBe, setIntegral_eq_integral_of_forall_compl_eq_zero, ((g.mul _).add v).2]
  --> ⊢ σ * ((((1 / 2 * ∑ i, ∫ (a : Cf), GR ψ i a) + ∫ (x : Cf), VS S T (EN - E) x * ψ x ^ 2) + σ * ∫ (x : Cf), σ * (ψ x ^ 2 * (SY.potential x - E - VS S T (EN - E) x))) + E * 1 - E - (((1 / 2 + σ * (44 * δ + 18 * ε)) * ∑ i, ∫ (a : Cf), GR ψ i a) + ∫ (x : Cf), VS S T (EN - E) x * ψ x ^ 2)) ≤ 0
  · have := t.2; /-> this : ∫ (x : Cf), (fun x => σ * (ψ x ^ 2 * (SY.potential x - E - VS S T (EN - E) x))) x ≤ (44 * δ + 18 * ε) * ∑ i, ∫ (x : Cf), GR ψ i x -/ rcases hσ with rfl | rfl <;> linarith
  --> ⊢ ∀ x ∉ Set.univ.pi fun x => bx3 L, (1 / 2 + σ * (44 * δ + 18 * ε)) * ∑ i, GR ψ i x + VS S T (EN - E) x * ψ x ^ 2 = 0
  · intro x h; simp only [Set.mem_univ_pi, not_forall] at h; obtain ⟨j, h⟩ := h
    --> x : Fin 9 → Space;  j : Fin 9;  h : x j ∉ bx3 L
    simp [GRz s hL r h, show ψ x = 0 from by_contra fun e => h (regb hL (r x e j))]
lemma exg : ∃ g : ℝ → ℝ, Sm g ∧ (∀ t, g (-t) = -g t) ∧ (∀ᶠ t in 𝓝 0, g t = 0) ∧ (∀ t, 2 < |t| → g t = t ∧ deriv g t = 1) ∧ (∀ t, g t^2 ≤ t^2) ∧ ∃ C, ∀ t, deriv g t^2 ≤ C := by
  let g := fun t : ℝ => t * Real.smoothTransition (t^2-1)
  have s : Sm g := contDiff_id.mul (Real.smoothTransition.contDiff.comp (by fun_prop))
  have e (t : ℝ) (h : 2 < |t|) : g t = t ∧ deriv g t = 1 := by
    have : g =ᶠ[𝓝 t] id := by
      filter_upwards [(isOpen_lt continuous_const continuous_abs).mem_nhds h] with u (h : 2 < |u|)
      --> u : ℝ;  h : 2 < |u|  ⊢ g u = id u
      simp only [g]; rw [Real.smoothTransition.one_of_one_le (by nlinarith [sq_abs u])]; /-> ⊢ u * 1 = id u -/ simp
    exact ⟨this.eq_of_nhds, by simp [this.deriv_eq]⟩
  refine ⟨g, s, by simp [g], ?_, e, fun t => ?_, ?_⟩
  --> ⊢ ∀ᶠ (t : ℝ) in 𝓝 0, g t = 0
  · filter_upwards [Ioo_mem_nhds neg_one_lt_zero one_pos] with t h
    --> t : ℝ;  h : t ∈ Set.Ioo (-1) 1
    simp only [g]; /-> ⊢ t * (t ^ 2 - 1).smoothTransition = 0 -/ rw [Real.smoothTransition.zero_of_nonpos (by nlinarith [h.1, h.2]), mul_zero]
  --> t : ℝ  ⊢ g t ^ 2 ≤ t ^ 2
  · simp only [g, mul_pow]; /-> ⊢ t ^ 2 * (t ^ 2 - 1).smoothTransition ^ 2 ≤ t ^ 2 -/ exact mul_le_of_le_one_right (sq_nonneg _) (pow_le_one₀ (Real.smoothTransition.nonneg _) (Real.smoothTransition.le_one _))
  --> ⊢ ∃ C, ∀ (t : ℝ), deriv g t ^ 2 ≤ C
  · obtain ⟨C, h⟩ := (isCompact_Icc (a := (-2:ℝ)) (b := 2)).bddAbove_image ((s.continuous_deriv (by simp)).pow 2).continuousOn
    --> C : ℝ;  h : C ∈ upperBounds ((deriv g ^ 2) '' Set.Icc (-2) 2)
    refine ⟨max C 1, fun t => ?_⟩
    --> t : ℝ  ⊢ deriv g t ^ 2 ≤ max C 1
    rcases lt_or_ge 2 |t| with a | a
    --> a : 2 < |t|
    · simp [e t a]
    --> a : |t| ≤ 2
    · exact le_max_of_le_left (h ⟨t, abs_le.1 a, rfl⟩)
theorem cutoff {ψ V : Cf → ℝ} {κ} (k : 0 ≤ κ) (v : Continuous V) (s : Sm ψ) (p : Pauli 5 ψ) (z : ∀ x i k, |x i k| = L0 k → ψ x = 0) (h : En L0 κ V ψ < 0) : ∃ φ, SY.IsState φ ∧ En L0 κ V φ < 0 := by
  classical
  obtain ⟨g, gs, go, g0, g1, g2, C, g3⟩ := exg
  --> g : ℝ → ℝ;  gs : Sm g;  go : ∀ (t : ℝ), g (-t) = -g t;  g0 : ∀ᶠ (t : ℝ) in 𝓝 0, g t = 0
  --> g1 : ∀ (t : ℝ), 2 < |t| → g t = t ∧ deriv g t = 1;  g2 : ∀ (t : ℝ), g t ^ 2 ≤ t ^ 2;  C : ℝ
  --> g3 : ∀ (t : ℝ), deriv g t ^ 2 ≤ C
  have c := s.continuous; have gc := gs.continuous; have dc := gs.continuous_deriv (by simp)
  --> c : Continuous ψ;  gc : Continuous g;  dc : Continuous (deriv g)
  let D := fun x => κ * ∑ i, GR ψ i x
  have Dc : Continuous D := continuous_const.mul (continuous_finset_sum _ fun i _ => s.gc i)
  have Dp (x) : 0 ≤ D x := by simp only [D, GR]; /-> ⊢ 0 ≤ κ * ∑ i, ∑ k, lineDeriv ℝ ψ x (dr i k) ^ 2 -/ positivity
  have T := tendsto_integral_filter_of_dominated_convergence (μ := Measure.pi fun _ => mB L0) (l := atTop) (F := fun (n : ℝ) x => max (deriv g (n * ψ x)^2) 1 * D x + V x * (g (n * ψ x)/n)^2) (f := fun x => D x + V x * ψ x^2) (fun x => max C 1 * D x + |V x| * ψ x^2)
    (.of_forall fun n => Continuous.aestronglyMeasurable (by fun_prop)) (by
      --> ⊢ ∀ᶠ (n : ℝ) in atTop, ∀ᵐ (a : Fin 9 → Space) ∂Measure.pi fun x => mB L0, ‖max (deriv g (n * ψ a) ^ 2) 1 * D a + V a * (g (n * ψ a) / n) ^ 2‖ ≤ max C 1 * D a + |V a| * ψ a ^ 2
      filter_upwards [eventually_gt_atTop 0] with n hn; refine ae_of_all _ fun x => (abs_add_le _ _).trans ?_
      --> n : ℝ;  hn : 0 < n;  x : Fin 9 → Space
      --> ⊢ |max (deriv g (n * ψ x) ^ 2) 1 * D x| + |V x * (g (n * ψ x) / n) ^ 2| ≤ max C 1 * D x + |V x| * ψ x ^ 2
      have := Dp x
      --> this : 0 ≤ D x
      rw [abs_of_nonneg (by positivity), abs_mul, abs_sq]; gcongr max ?_ 1 * _ + _ * ?_
      --> ⊢ deriv g (n * ψ x) ^ 2 ≤ C
      · apply g3
      --> ⊢ (g (n * ψ x) / n) ^ 2 ≤ ψ x ^ 2
      · rw [div_pow, div_le_iff₀ (by positivity)]; linarith [g2 (n * ψ x)]) (cint (by fun_prop)) (ae_of_all _ fun x => tendsto_const_nhds.congr' (by
      --> x : Fin 9 → Space
      --> ⊢ (fun x_1 => D x + V x * ψ x ^ 2) =ᶠ[atTop] fun n => max (deriv g (n * ψ x) ^ 2) 1 * D x + V x * (g (n * ψ x) / n) ^ 2
      by_cases e : ψ x = 0
      --> e : ψ x = 0
      · simp [e, g0.self_of_nhds, EventuallyEq.deriv_eq g0]
      --> e : ¬ψ x = 0
      filter_upwards [eventually_gt_atTop 0, eventually_gt_atTop (2/|ψ x|)] with n a b
      --> n : ℝ;  a : 0 < n;  b : 2 / |ψ x| < n
      --> ⊢ D x + V x * ψ x ^ 2 = max (deriv g (n * ψ x) ^ 2) 1 * D x + V x * (g (n * ψ x) / n) ^ 2
      simp [g1 (n * ψ x) (by rwa [abs_mul, abs_of_pos a, ← div_lt_iff₀ (abs_pos.2 e)]), a.ne']))
  --> T : Tendsto (fun n => ∫ (a : Fin 9 → Space), max (deriv g (n * ψ a) ^ 2) 1 * D a + V a * (g (n * ψ a) / n) ^ 2 ∂Measure.pi fun x => mB L0) atTop (𝓝 (∫ (a : Fin 9 → Space), D a + V a * ψ a ^ 2 ∂Measure.pi fun x => mB L0))
  obtain ⟨n, hn, l⟩ := ((eventually_gt_atTop 0).and (T.eventually_lt_const h)).exists
  --> n : ℝ;  hn : 0 < n
  --> l : (∫ (a : Fin 9 → Space), max (deriv g (n * ψ a) ^ 2) 1 * D a + V a * (g (n * ψ a) / n) ^ 2 ∂Measure.pi fun x => mB L0) < 0
  let f := fun x => g (n * ψ x)/n
  have fs : Sm f := (gs.comp (contDiff_const.mul s)).div_const _
  let φ := fun x : Cf => if ∀ i k, |x i k| < L0 k then f x else 0
  have ca (i k) : Continuous fun x : Cf => |x i k| := by fun_prop
  have e (x : Cf) (a : ∀ i k, |x i k| ≤ L0 k) : φ =ᶠ[𝓝 x] f := by
    by_cases b : ψ x = 0
    --> b : ψ x = 0
    · filter_upwards [((c.const_mul n).tendsto' x 0 (by simp [b])).eventually g0] with y h; /-> y : Cf;  h : g (n * ψ y) = 0  ⊢ φ y = f y -/ simp [φ, f, h]
    --> b : ¬ψ x = 0
    · filter_upwards [eventually_all.2 fun i => eventually_all.2 fun k => ((ca i k).tendsto x).eventually_lt_const ((a i k).lt_of_ne fun h => b (z x i k h))] with y h; /-> y : Cf;  h : ∀ (i : Fin 9) (i_1 : Fin 3), |(y i).ofLp i_1| < L0 i_1  ⊢ φ y = f y -/ exact if_pos h
  have S : Sm φ := contDiff_iff_contDiffAt.2 fun x => by
    --> x : Cf  ⊢ ContDiffAt ℝ (↑⊤) φ x
    by_cases a : ∀ i k, |x i k| ≤ L0 k
    --> a : ∀ (i : Fin 9) (k : Fin 3), |(x i).ofLp k| ≤ L0 k
    · exact fs.contDiffAt.congr_of_eventuallyEq (e x a)
    --> a : ¬∀ (i : Fin 9) (k : Fin 3), |(x i).ofLp k| ≤ L0 k
    push Not at a; obtain ⟨i, k, a⟩ := a
    --> i : Fin 9;  k : Fin 3;  a : L0 k < |(x i).ofLp k|
    refine (contDiffAt_const (c := 0)).congr_of_eventuallyEq ?_
    --> ⊢ φ =ᶠ[𝓝 x] fun x => 0
    filter_upwards [((ca i k).tendsto x).eventually_const_lt a] with y h; /-> y : Cf;  h : L0 k < |(y i).ofLp k|  ⊢ φ y = 0 -/ exact if_neg fun b => lt_asymm h (b i k)
  have R (x) (h : φ x ≠ 0) (i) : x i ∈ region := (regi _).2 ((ite_ne_right_iff.1 h).1 i)
  have P : Pauli 5 φ := fun i j a b x => by
    --> i j : Fin 9;  a : i ≠ j;  b : ↑i < 5 ↔ ↑j < 5;  x : Fin 9 → Space  ⊢ φ (x ∘ ⇑(Equiv.swap i j)) = -φ x
    have := (Equiv.swap i j).forall_congr_right (q := fun i => ∀ k, |x i k| < L0 k)
    --> this : (∀ (a : Fin 9) (k : Fin 3), |(x ((Equiv.swap i j) a)).ofLp k| < L0 k) ↔ ∀ (b : Fin 9) (k : Fin 3), |(x b).ofLp k| < L0 k
    simp only [φ, f, p i j a b, Function.comp_apply, this, mul_neg, go]; /-> ⊢ (if ∀ (b : Fin 9) (k : Fin 3), |(x b).ofLp k| < L0 k then -g (n * ψ x) / n else 0) = -if ∀ (i : Fin 9) (k : Fin 3), |(x i).ofLp k| < L0 k then g (n * ψ x) / n else 0 -/ split_ifs <;> ring
  have N : En L0 κ V φ < 0 := by
    have := S.continuous; have := S.gc
    --> this✝ : Continuous φ;  this : ∀ (i : Fin 9), Continuous (GR φ i)
    refine lt_of_le_of_lt (integral_mono_ae (cint (by fun_prop)) (cint (by fun_prop)) ?_) l
    --> ⊢ (fun x => κ * ∑ i, GR φ i x + V x * φ x ^ 2) ≤ᵐ[Measure.pi fun x => mB L0] fun x => max (deriv g (n * ψ x) ^ 2) 1 * D x + V x * (g (n * ψ x) / n) ^ 2
    rw [pBe]; filter_upwards [ae_restrict_mem (MeasurableSet.univ_pi fun _ : Fin 9 => (by unfold bx3; measurability : MeasurableSet (bx3 L0)))] with x a
    --> x : Fin 9 → Space;  a : x ∈ Set.univ.pi fun x => bx3 L0
    --> ⊢ κ * ∑ i, GR φ i x + V x * φ x ^ 2 ≤ max (deriv g (n * ψ x) ^ 2) 1 * D x + V x * (g (n * ψ x) / n) ^ 2
    have q := e x fun i k => abs_le.2 ⟨(a i trivial k).1.le, (a i trivial k).2⟩
    --> q : φ =ᶠ[𝓝 x] f
    have d (v) : lineDeriv ℝ φ x v = deriv g (n * ψ x) * lineDeriv ℝ ψ x v := by
      rw [q.lineDeriv_eq]; refine (((gs.d _).hasDerivAt.comp (0:ℝ) ((s.hd x v).const_mul n)).div_const n).deriv.trans ?_
      --> ⊢ deriv g (n * ψ (x + 0 • v)) * (n * lineDeriv ℝ ψ x v) / n = deriv g (n * ψ x) * lineDeriv ℝ ψ x v
      simp; /-> ⊢ deriv g (n * ψ x) * (n * lineDeriv ℝ ψ x v) / n = deriv g (n * ψ x) * lineDeriv ℝ ψ x v -/ field_simp
    simp only [GR, d, mul_pow, ← mul_sum, q.eq_of_nhds]; rw [mul_left_comm]
    --> ⊢ deriv g (n * ψ x) ^ 2 * (κ * ∑ i, ∑ i_1, lineDeriv ℝ ψ x (dr i i_1) ^ 2) + V x * f x ^ 2 ≤ …
    exact add_le_add (mul_le_mul_of_nonneg_right (le_max_left _ _) (Dp x)) le_rfl
  obtain ⟨x, hx⟩ : ∃ x, φ x ≠ 0 := by by_contra! a; rw [funext a] at N; /-> N : (En L0 κ V fun x => 0) < 0;  a : ∀ (x : Cf), φ x = 0  ⊢ False -/ simp [En, GR, lineDeriv] at N
  have I : 0 < ∫ x, φ x^2 := (S.continuous.fun_pow 2).integral_pos_of_hasCompactSupport_nonneg_nonzero (csq (csup R)) (fun _ => sq_nonneg _) (pow_ne_zero 2 hx)
  refine ⟨fun x => (√(∫ x, φ x^2))⁻¹ * φ x, ⟨contDiff_const.mul S, (csup R).mul_left, ⟨fun i j a b x => by simp [P i j a b], fun x h => R x (right_ne_zero_of_mul h)⟩, ?_⟩, ?_⟩
  --> ⊢ ∫ (x : Fin 9 → Space), (fun x => (√(∫ (x : Cf), φ x ^ 2))⁻¹ * φ x) x ^ 2 = 1
  · simp [mul_pow, integral_const_mul, I.le, I.ne']
  --> ⊢ (En L0 κ V fun x => (√(∫ (x : Cf), φ x ^ 2))⁻¹ * φ x) < 0
  · rw [Enh]; /-> ⊢ (√(∫ (x : Cf), φ x ^ 2))⁻¹ ^ 2 * En L0 κ V φ < 0 -/ exact mul_neg_of_pos_of_neg (by positivity) N

end
end
section
open MeasureTheory Finset
set_option maxHeartbeats 1000000
noncomputable section
abbrev XX := Space × Bool
abbrev mX (L : Fin 3 → ℝ) : Measure XX := (mB L).prod .count
def zp {n} (σ : Fin n → Bool) (x : Fin n → Space) : Fin n → XX := fun i => (x i, σ i)
@[fun_prop] lemma zpm {n} (σ : Fin n → Bool) : Measurable (zp σ) := by unfold zp; /-> ⊢ Measurable fun x i => (x i, σ i) -/ fun_prop
lemma zpc {n} (σ : Fin n → Bool) (s y x) : zp (s ∷ σ) (y ∷ x) = (y,s) ∷ zp σ x := by funext i; /-> i : Fin n.succ  ⊢ zp (s ∷ σ) (y ∷ x) i = ((y, s) ∷ zp σ x) i -/ cases i using Fin.cases <;> rfl
def cmp9 (Ψ : FS XX 9) (σ : Fin 9 → Bool) (x : Cf) : ℝ := Ψ.1 (zp σ x)
def sb (s : ℕ) : Bool := s%2 = 0
def sg0 (i : Fin 9) : Bool := i.val < 5
def so (φ : ℕ → Space → ℝ) (p : ℕ) (x : XX) : ℝ := (if x.2 = sb p then 1 else 0) * φ (p/2) x.1
lemma sob {φ : ℕ → Space → ℝ} (h : ∀ i, Bd (φ i)) (p) : Bd (so φ p) := Bd.mul ⟨(measurable_of_finite fun b => if b = sb p then (1:ℝ) else 0).comp measurable_snd, 1, fun x => by split_ifs <;> simp⟩ (by bd)
lemma ssc {n} (f : (Fin (n+1) → Bool) → ℝ) : ∑ σ, f σ = ∑ s ∈ rg 2, ∑ σ, f (sb s ∷ σ) := by
  rw [← (Fin.consEquiv _).sum_comp, Fintype.sum_prod_type, Fintype.sum_bool, s2]; /-> ⊢ ∑ y, f ((Fin.consEquiv fun i => Bool) (true, y)) + ∑ y, f ((Fin.consEquiv fun i => Bool) (false, y)) = ∑ σ, f (sb 0 ∷ σ) + ∑ σ, f (sb 1 ∷ σ) -/ rfl
section
variable (L : Fin 3 → ℝ) {φ : ℕ → Space → ℝ} (hφ : ∀ i, Bd (φ i)) {n : ℕ}
include hφ in
lemma soi {f : XX → ℝ} (h : Bd f) (p) : ∫ x, so φ p x * f x ∂mX L = ∫ y, φ (p/2) y * f (y, sb p) ∂mB L := by
  rw [integral_prod _ ((sob hφ p).mul h).i]; /-> ⊢ ∫ (x : Space), ∫ (y : Bool), so φ p (x, y) * f (x, y) ∂Measure.count ∂mB L = … -/ exact ic fun y => by simp only [integral_count, so, ite_mul, one_mul, zero_mul, sum_ite_eq', mem_univ, if_true]
include hφ in
lemma soo {M} (o : ∀ i < M, ∀ j < M, ∫ x, φ i x * φ j x ∂mB L = dl i j) : ∀ i < M*2, ∀ j < M*2, ∫ x, so φ i x * so φ j x ∂mX L = dl i j := by
  intro i _ j _; rw [soi L hφ (sob hφ j)]; rw [ic (g := fun y => (if sb i = sb j then 1 else 0) * (φ (i/2) y * φ (j/2) y)) (by exact fun y => mul_left_comm ..), integral_const_mul, o _ (by omega) _ (by omega)]
  --> i : ℕ;  a✝¹ : i < M * 2;  j : ℕ;  a✝ : j < M * 2
  --> ⊢ (if sb i = sb j then 1 else 0) * dl (i / 2) (j / 2) = dl i j
  simp only [dl, sb, decide_eq_decide]; /-> ⊢ ((if i % 2 = 0 ↔ j % 2 = 0 then 1 else 0) * if i / 2 = j / 2 then 1 else 0) = if i = j then 1 else 0 -/ split_ifs <;> first | omega | simp
lemma AAe (v : FS XX (n+1)) (a) {s} (h : s < 2) (x) : (AA (mX L) (sob hφ) a s v).1 x = ∫ y, φ a y * v.1 ((y, sb s) ∷ x) ∂mB L := by
  have := v.2.1; rw [AA, Ane, soi L hφ (by bd), fdv h]; /-> this : Bd ↑v  ⊢ ∫ (y : Space), φ a y * ↑v ((y, sb (a * 2 + s)) ∷ x) ∂mB L = ∫ (y : Space), φ a y * ↑v ((y, sb s) ∷ x) ∂mB L -/ simp [sb]
lemma ipσ (a b : FS XX n) : ∑ σ, ∫ x, a.1 (zp σ x) * b.1 (zp σ x) ∂pm (mB L) n = n.factorial * ip (mX L) a b := by
  rw [ipe, mul_div_cancel₀ _ (by positivity), ← (measurePreserving_arrowProdEquivProdArrow Space Bool (Fin n) _ _).symm.integral_comp', integral_prod_symm _ ((a.2.1.mul b.2.1).comp (MeasurableEquiv.measurable _)).i, integral_fintype .of_finite]
  --> ⊢ … = ∑ x, (Measure.pi fun i => Measure.count).real {x} • ∫ (x_1 : Fin n → Space), ↑a ((MeasurableEquiv.arrowProdEquivProdArrow Space Bool (Fin n)).symm (x_1, x)) * ↑b ((MeasurableEquiv.arrowProdEquivProdArrow Space Bool (Fin n)).symm (x_1, x)) ∂Measure.pi fun i => mB L
  refine sum_congr rfl fun σ _ => ?_; simp [Measure.real]; /-> σ : Fin n → Bool;  x✝ : σ ∈ univ  ⊢ … = ∫ (x : Fin n → Space), ↑a (… (x, σ)) * ↑b (… (x, σ)) ∂Measure.pi fun i => mB L -/ rfl
lemma ipq (m A) (v : ℕ → FS XX n) : ∑ σ, ∫ x, qf m A (fun i => (v i).1 (zp σ x)) ∂pm (mB L) n = n.factorial * P2 m A fun i j => ip (mX L) (v i) (v j) := by
  have := fun i => (v i).2.1
  --> this : ∀ (i : ℕ), Bd ↑(v i)
  simp only [qf, P2, mul_comm _ (A _ _), mul_assoc]; ilin; rw [← c3]; simp only [← mul_sum, ipσ]; simp only [mul_sum]; /-> ⊢ ∑ x ∈ rg m, ∑ x_1 ∈ rg m, A x x_1 * (↑n.factorial * ((ip (mX L)) (v x)) (v x_1)) = ∑ x ∈ rg m, ∑ i ∈ rg m, ↑n.factorial * (A x i * ((ip (mX L)) (v x)) (v i)) -/ sring
lemma iperm (p : Equiv.Perm (Fin 9)) (f : Cf → ℝ) : ∫ x, f (x ∘ p) ∂pm (mB L) 9 = ∫ x, f x ∂pm (mB L) 9 :=
  (measurePreserving_piCongrLeft (fun _ => mB L) p).symm.integral_comp' f
lemma GRp (p : Equiv.Perm (Fin 9)) (ψ : Cf → ℝ) (i x) : GR (fun x => ψ (x ∘ p)) (p i) x = GR ψ i (x ∘ p) := by
  have this (t : ℝ) (k) : (x + t • dr (p i) k) ∘ p = x ∘ p + t • dr i k := by funext j; /-> j : Fin 9  ⊢ ((x + t • dr (p i) k) ∘ ⇑p) j = (x ∘ ⇑p + t • dr i k) j -/ simp [dr, Pi.single_apply]
  simp only [GR, lineDeriv, this]
lemma Hom.pm {F} (h : Hom F) (Ψ σ) (p : Equiv.Perm (Fin 9)) : F (fun x => cmp9 Ψ (σ ∘ p) (x ∘ p)) = F (cmp9 Ψ σ) := by
  have this (x) : cmp9 Ψ (σ ∘ p) (x ∘ p) = _ * cmp9 Ψ σ x := Ψ.2.2.perm p (zp σ x)
  --> this : ∀ (x : Fin 9 → Space), cmp9 Ψ (σ ∘ ⇑p) (x ∘ ⇑p) = ↑↑(Equiv.Perm.sign p) * cmp9 Ψ σ x
  simp only [this]; rw [h]; /-> ⊢ ↑↑(Equiv.Perm.sign p) ^ 2 * F (cmp9 Ψ σ) = F (cmp9 Ψ σ) -/ rcases Int.units_eq_one_or (Equiv.Perm.sign p) with e | e <;> simp [e]
lemma Hom.sm {F} {G : (Cf → ℝ) → ℝ} (h : Hom F) (Ψ) (p : Equiv.Perm (Fin 9)) (e : ∀ ψ : Cf → ℝ, F (fun x => ψ (x ∘ p)) = G ψ) : ∑ σ, F (cmp9 Ψ σ) = ∑ σ, G (cmp9 Ψ σ) :=
  Fintype.sum_equiv (p.symm.arrowCongr (.refl _)) _ _ fun σ => (h.pm Ψ σ p).symm.trans (e _)
lemma spinC (κ U w c) (Ψ : FS XX 9) (h : ∀ σ x, cmp9 Ψ σ x ≠ 0 → ∃ p : Equiv.Perm (Fin 9), σ ∘ p = sg0) : ∃ C > (0:ℝ), ∑ σ, En L κ (VV U w c) (cmp9 Ψ σ) = C * En L κ (VV U w c) (cmp9 Ψ sg0) := by
  have e (σ) : ∃ C ≥ (0:ℝ), (σ = sg0 → 0 < C) ∧ En L κ (VV U w c) (cmp9 Ψ σ) = C * En L κ (VV U w c) (cmp9 Ψ sg0) := by
    rcases em (∃ p : Equiv.Perm (Fin 9), σ ∘ p = sg0) with ⟨p, a⟩ | a
    --> p : Equiv.Perm (Fin 9);  a : σ ∘ ⇑p = sg0
    · refine ⟨1, by simp, by simp, ?_⟩
      --> ⊢ En L κ (VV U w c) (cmp9 Ψ σ) = 1 * En L κ (VV U w c) (cmp9 Ψ sg0)
      rw [← (Enh _ _ _).pm Ψ σ p, a, one_mul]; refine (ic fun x => ?_).trans (iperm L p _)
      --> x : Fin 9 → Space
      --> ⊢ κ * ∑ i, GR (fun x => cmp9 Ψ sg0 (x ∘ ⇑p)) i x + VV U w c x * (fun x => cmp9 Ψ sg0 (x ∘ ⇑p)) x ^ 2 = κ * ∑ i, GR (cmp9 Ψ sg0) i (x ∘ ⇑p) + VV U w c (x ∘ ⇑p) * cmp9 Ψ sg0 (x ∘ ⇑p) ^ 2
      rw [← Equiv.sum_comp p]; simp only [GRp, VV]; congr 3
      --> ⊢ ∑ i, (∑ j, (if i = j then 0 else 1 / 2) * w (x i) (x j) - U (x i)) = ∑ i, (∑ j, (if i = j then 0 else 1 / 2) * w ((x ∘ ⇑p) i) ((x ∘ ⇑p) j) - U ((x ∘ ⇑p) i))
      rw [← Equiv.sum_comp p]; refine sum_congr rfl fun i _ => ?_; rw [← Equiv.sum_comp p]; /-> i : Fin 9;  x✝ : i ∈ univ  ⊢ ∑ i_1, (if p i = p i_1 then 0 else 1 / 2) * w (x (p i)) (x (p i_1)) - U (x (p i)) = … - U ((x ∘ ⇑p) i) -/ simp
    --> a : ¬∃ p, σ ∘ ⇑p = sg0
    · refine ⟨0, le_rfl, fun e => (a ⟨1, e⟩).elim, ?_⟩
      --> ⊢ En L κ (VV U w c) (cmp9 Ψ σ) = 0 * En L κ (VV U w c) (cmp9 Ψ sg0)
      rw [show cmp9 Ψ σ = fun _ => 0 from funext fun x => by_contra fun e => a (h σ x e)]; /-> ⊢ (En L κ (VV U w c) fun x => 0) = 0 * En L κ (VV U w c) (cmp9 Ψ sg0) -/ simp [En, GR, lineDeriv]
  choose C a b e using e
  --> C : (Fin 9 → Bool) → ℝ;  a : ∀ (σ : Fin 9 → Bool), C σ ≥ 0
  --> b : ∀ (σ : Fin 9 → Bool), σ = sg0 → 0 < C σ
  --> e : ∀ (σ : Fin 9 → Bool), En L κ (VV U w c) (cmp9 Ψ σ) = C σ * En L κ (VV U w c) (cmp9 Ψ sg0)
  exact ⟨∑ σ, C σ, sum_pos' (fun σ _ => a σ) ⟨_, mem_univ _, b _ rfl⟩, by rw [sum_mul]; /-> ⊢ ∑ σ, En L κ (VV U w c) (cmp9 Ψ σ) = ∑ i, C i * En L κ (VV U w c) (cmp9 Ψ sg0) -/ exact sum_congr rfl fun σ _ => e σ⟩
def KK (m : ℕ) (k : ℕ → Space → ℝ) (f : Space → ℝ) : ℝ := ∑ l ∈ rg m, (∫ y, k l y * f y ∂mB L)^2
def dd (φ : ℕ → Space → ℝ) (F : Space → Space → ℝ) : Mx := fun a b => ∫ z, φ b z * ∫ y, φ a y * F y z ∂mB L ∂mB L
def B1 (κ lam : ℝ) (U : Space → ℝ) (M m : ℕ) (φ k : ℕ → Space → ℝ) (h : Mx) (f : Space → ℝ) := lam * (∫ y, f y^2 ∂mB L) + qf M h (fun a => ∫ y, φ a y * f y ∂mB L) + KK L m k f ≤ H1 (mB L) κ U f
def B2 (M m : ℕ) (φ k : ℕ → Space → ℝ) (W : T4) (w F : Space → Space → ℝ) := 2 * qf (M*M) (fl M W) (fun u => dd L φ F (u/M) (u%M)) ≤ (∫ z, ∫ y, w y z * F y z^2 ∂mB L ∂mB L) + 1/8 * ((∫ z, KK L m k (F · z) ∂mB L) + ∫ y, KK L m k (F y) ∂mB L)
theorem red {κ lam U w M m k h W} (c : ℝ) (Ψ : FS XX 9) (s : ∀ σ, Sm (cmp9 Ψ σ)) (cU : Continuous U) (cw : Continuous fun p : Space × Space => w p.1 p.2) (hk : ∀ i, Bd (k i))
  (b1 : ∀ s x, B1 L κ lam U M m φ k h fun y => Ψ.1 ((y,s) ∷ x)) (b2 : ∀ s t x, B2 L M m φ k W w fun y z => Ψ.1 ((y,s) ∷ (z,t) ∷ x)) :
  362880 * ((c + 9*lam) * ip (mX L) Ψ Ψ + P2 M h (R1 (mX L) (sob hφ) Ψ) + P4 M W (R2 (mX L) (sob hφ) Ψ)) ≤ ∑ σ, En L κ (VV U w c) (cmp9 Ψ σ) := by
  let e1 := fun i (ψ : Cf → ℝ) => ∫ x, κ * GR ψ i x - U (x i) * ψ x^2 ∂pm (mB L) 9
  let e2 := fun i j (ψ : Cf → ℝ) => ∫ x, w (x i) (x j) * ψ x^2 ∂pm (mB L) 9
  have cc := fun σ => (s σ).continuous
  --> cc : ∀ (σ : Fin 9 → Bool), Continuous (cmp9 Ψ σ)
  have b := Ψ.2.1
  --> b : Bd ↑Ψ
  have bb (σ) : Bd (cmp9 Ψ σ) := b.comp (zpm σ)
  have i1 (σ i) : Integrable (fun x => κ * GR (cmp9 Ψ σ) i x - U (x i) * cmp9 Ψ σ x^2) (pm (mB L) 9) := cint (by have := (s σ).gc i; have := cc σ; /-> σ : Fin 9 → Bool;  i : Fin 9;  this✝ : Continuous (GR (cmp9 Ψ σ) i);  this : Continuous (cmp9 Ψ σ)  ⊢ Continuous fun x => κ * GR (cmp9 Ψ σ) i x - U (x i) * cmp9 Ψ σ x ^ 2 -/ fun_prop)
  have i2 (σ i j) : Integrable (fun x => w (x i) (x j) * cmp9 Ψ σ x^2) (pm (mB L) 9) := cint ((cw.comp (f := fun x : Cf => (x i, x j)) (by fun_prop)).mul ((cc σ).fun_pow 2))
  have hs {f : Fin 9 → Cf → ℝ} {v : Fin 9 → ℝ} (h : ∀ i, HI (pm (mB L) 9) (f i) (v i)) : HI (pm (mB L) 9) (fun x => ∑ i, f i x) (∑ i, v i) := ⟨integrable_finset_sum _ fun i _ => (h i).1, by rw [integral_finset_sum _ fun i _ => (h i).1]; /-> b1 : ∀ (s : Bool) (x : Fin 8 → XX), B1 L κ lam U M m φ k h✝ fun y => ↑Ψ ((y, s) ∷ x);  f : Fin 9 → Cf → ℝ;  v : Fin 9 → ℝ;  h : ∀ (i : Fin 9), HI (pm (mB L) 9) (f i) (v i)  ⊢ ∑ i, ∫ (a : Fin 9 → Space), f i a ∂pm (mB L) 9 = ∑ i, v i -/ simp only [(h _).2]⟩
  have E (σ) : En L κ (VV U w c) (cmp9 Ψ σ) = c * (∫ x, cmp9 Ψ σ x^2 ∂pm (mB L) 9) + ∑ i, e1 i (cmp9 Ψ σ) + ∑ i, ∑ j, (if i = j then 0 else 1/2) * e2 i j (cmp9 Ψ σ) :=
    (((((bb σ).sq.i.hi.mul c).add (hs fun i => (i1 σ i).hi)).add (hs fun i => hs fun j => (i2 σ i j).hi.mul (if i = j then 0 else 1/2))).cf fun x => by
      --> σ : Fin 9 → Bool;  x : Cf
      --> ⊢ c * cmp9 Ψ σ x ^ 2 + ∑ i, (κ * GR (cmp9 Ψ σ) i x - U (x i) * cmp9 Ψ σ x ^ 2) + ∑ i, ∑ i_1, (if i = i_1 then 0 else 1 / 2) * (w (x i) (x i_1) * cmp9 Ψ σ x ^ 2) = κ * ∑ i, GR (cmp9 Ψ σ) i x + VV U w c x * cmp9 Ψ σ x ^ 2
      simp only [VV, sum_sub_distrib, ← mul_assoc, ← sum_mul, ← mul_sum]; ring).2
  have p1 (i) : ∑ σ, e1 i (cmp9 Ψ σ) = ∑ σ, e1 0 (cmp9 Ψ σ) := by
    obtain ⟨p, rfl⟩ : ∃ p : Equiv.Perm (Fin 9), p 0 = i := ⟨.swap 0 i, by simp⟩
    --> ⊢ ∑ σ, e1 (p 0) (cmp9 Ψ σ) = ∑ σ, e1 0 (cmp9 Ψ σ)
    refine Hom.sm (fun c ψ => ?_) Ψ p fun ψ => (ic fun x => ?_).trans (iperm L p _)
    --> E : ∀ (σ : Fin 9 → Bool), En L κ (VV U w c✝) (cmp9 Ψ σ) = c✝ * … + ∑ i, e1 i (cmp9 Ψ σ) + …
    --> ψ : Cf → ℝ  ⊢ (e1 (p 0) fun x => c * ψ x) = c ^ 2 * e1 (p 0) ψ
    · simp only [e1, GRm, ← integral_const_mul]; /-> ⊢ ∫ (x : Fin 9 → Space), κ * (c ^ 2 * GR ψ (p 0) x) - U (x (p 0)) * (c * ψ x) ^ 2 ∂pm (mB L) 9 = ∫ (a : Fin 9 → Space), c ^ 2 * (κ * GR ψ (p 0) a - U (a (p 0)) * ψ a ^ 2) ∂pm (mB L) 9 -/ exact ic fun _ => by ring
    --> ψ : Cf → ℝ;  x : Fin 9 → Space
    --> ⊢ κ * GR (fun x => ψ (x ∘ ⇑p)) (p 0) x - U (x (p 0)) * (fun x => ψ (x ∘ ⇑p)) x ^ 2 = κ * GR ψ 0 (x ∘ ⇑p) - U ((x ∘ ⇑p) 0) * ψ (x ∘ ⇑p) ^ 2
    · rw [GRp]; /-> ⊢ κ * GR ψ 0 (x ∘ ⇑p) - … = … -/ rfl
  have p2 (i j) : (if i = j then 0 else 1/2) * ∑ σ, e2 i j (cmp9 Ψ σ) = (if i = j then 0 else 1/2) * ∑ σ, e2 0 1 (cmp9 Ψ σ) := by
    split_ifs with e; /-> e : i = j  ⊢ 0 * ∑ σ, e2 i j (cmp9 Ψ σ) = 0 * ∑ σ, e2 0 1 (cmp9 Ψ σ) -/ · simp
    --> e : ¬i = j  ⊢ 1 / 2 * ∑ σ, e2 i j (cmp9 Ψ σ) = 1 / 2 * ∑ σ, e2 0 1 (cmp9 Ψ σ)
    obtain ⟨p, rfl, rfl⟩ : ∃ p : Equiv.Perm (Fin 9), p 0 = i ∧ p 1 = j := ⟨.swap 0 i * .swap 1 (Equiv.swap 0 i j), by revert e; revert i j; /-> ⊢ ∀ (i j : Fin 9), ¬i = j → (Equiv.swap 0 i * Equiv.swap 1 ((Equiv.swap 0 i) j)) 0 = i ∧ (Equiv.swap 0 i * Equiv.swap 1 ((Equiv.swap 0 i) j)) 1 = j -/ decide⟩
    --> ⊢ 1 / 2 * ∑ σ, e2 (p 0) (p 1) (cmp9 Ψ σ) = 1 / 2 * ∑ σ, e2 0 1 (cmp9 Ψ σ)
    refine congrArg _ (Hom.sm (fun c ψ => ?_) Ψ p fun ψ => iperm L p fun x => w (x 0) (x 1) * ψ x^2)
    --> E : ∀ (σ : Fin 9 → Bool), En L κ (VV U w c✝) (cmp9 Ψ σ) = c✝ * … + ∑ i, e1 i (cmp9 Ψ σ) + …
    --> ψ : Cf → ℝ  ⊢ (e2 (p 0) (p 1) fun x => c * ψ x) = c ^ 2 * e2 (p 0) (p 1) ψ
    simp only [e2, ← integral_const_mul]; /-> ⊢ ∫ (x : Fin 9 → Space), w (x (p 0)) (x (p 1)) * (c * ψ x) ^ 2 ∂pm (mB L) 9 = ∫ (a : Fin 9 → Space), c ^ 2 * (w (a (p 0)) (a (p 1)) * ψ a ^ 2) ∂pm (mB L) 9 -/ exact ic fun _ => by ring
  have n36 : ∑ i : Fin 9, ∑ j : Fin 9, (if i = j then 0 else 1/2 : ℝ) = 36 := by norm_num [sum_ite, filter_ne]
  simp only [E, sum_add_distrib]; rw [sum_comm, ← c3]; simp only [← mul_sum]; rw [sum_congr rfl fun i _ => p1 i, sum_congr rfl fun i _ => sum_congr rfl fun j _ => p2 i j]
  --> ⊢ … ≤ c * ∑ i, ∫ (x : Fin 9 → Space), cmp9 Ψ i x ^ 2 ∂pm (mB L) 9 + ∑ i, ∑ σ, e1 0 (cmp9 Ψ σ) + ∑ i, ∑ j, (if i = j then 0 else 1 / 2) * ∑ σ, e2 0 1 (cmp9 Ψ σ)
  simp only [← sum_mul, n36, Fin.sum_const, nsmul_eq_mul]
  --> ⊢ … ≤ … + ↑9 * ∑ σ, e1 0 (cmp9 Ψ σ) + 36 * ∑ σ, e2 0 1 (cmp9 Ψ σ)
  have N : ∑ σ, ∫ x, cmp9 Ψ σ x^2 ∂pm (mB L) 9 = 362880 * ip (mX L) Ψ Ψ := by simp only [sq, cmp9, ipσ]; /-> ⊢ ↑(Nat.factorial 9) * ((ip (mX L)) Ψ) Ψ = 362880 * ((ip (mX L)) Ψ) Ψ -/ norm_num [Nat.factorial]
  let K := fun σ => ∫ x, KK L m k (fun y => cmp9 Ψ σ (y ∷ x)) ∂pm (mB L) 8
  have bK (σ) : Bd fun x => KK L m k (fun y => cmp9 Ψ σ (y ∷ x)) := by unfold KK; /-> ⊢ Bd fun x => ∑ l ∈ rg m, (∫ (y : Space), k l y * (fun y => cmp9 Ψ σ (y ∷ x)) y ∂mB L) ^ 2 -/ bd
  have bv {n} (v : ℕ → FS XX n) (m A σ) : Bd fun x => qf m A fun i => (v i).1 (zp σ x) := by have := fun i => (v i).2.1; /-> this : ∀ (i : ℕ), Bd ↑(v i) -/ bd
  have q1 : lam * ∑ σ, ∫ x, cmp9 Ψ σ x^2 ∂pm (mB L) 9 + ∑ s ∈ rg 2, ∑ σ, ∫ x, qf M h (fun a => (AA (mX L) (sob hφ) a s Ψ).1 (zp σ x)) ∂pm (mB L) 8 + ∑ σ, K σ ≤ ∑ σ, e1 0 (cmp9 Ψ σ) := by
    simp only [ssc (n := 8), mul_sum, ← sum_add_distrib]
    --> ⊢ ∑ x ∈ rg 2, ∑ x_1, (lam * ∫ (x_2 : Fin 9 → Space), cmp9 Ψ (sb x ∷ x_1) x_2 ^ 2 ∂pm (mB L) 9 + ∫ (x_2 : Fin 8 → Space), qf M h fun a => ↑((AA (mX L) ⋯ a x) Ψ) (zp x_1 x_2) ∂pm (mB L) 8 + K (sb x ∷ x_1)) ≤ ∑ s ∈ rg 2, ∑ σ, e1 0 (cmp9 Ψ (sb s ∷ σ))
    refine sle fun s hs => sum_le_sum fun σ _ => ((((icons _ (bb _).sq.i).mul lam).add (bv ..).i.hi).add (bK _).i.hi).le (icons _ (i1 _ 0)) fun x => ?_
    --> s : ℕ;  hs : s < 2;  σ : Fin 8 → Bool;  x✝ : σ ∈ univ;  x : Fin 8 → Space
    --> ⊢ ((lam * ∫ (y : Space), cmp9 Ψ (sb s ∷ σ) (y ∷ x) ^ 2 ∂mB L + qf M h fun i => ↑((AA (mX L) ⋯ i s) Ψ) (zp σ x)) + KK L m k fun y => cmp9 Ψ (sb s ∷ σ) (y ∷ x)) ≤ ∫ (y : Space), κ * GR (cmp9 Ψ (sb s ∷ σ)) 0 (y ∷ x) - U ((y ∷ x) 0) * cmp9 Ψ (sb s ∷ σ) (y ∷ x) ^ 2 ∂mB L
    have this (y k) (t : ℝ) : (y ∷ x) + t • dr 0 k = (y + t • ek k) ∷ x := by funext i; /-> i : Fin (Nat.succ 8)  ⊢ (y ∷ x + t • dr 0 k) i = ((y + t • ek k) ∷ x) i -/ cases i using Fin.cases <;> simp [dr, -Matrix.cons_add]
    simp only [AAe L hφ _ _ hs, GR, lineDeriv, this, cmp9, zpc]; /-> ⊢ ((lam * ∫ (y : Space), ↑Ψ ((y, sb s) ∷ zp σ x) ^ 2 ∂mB L + qf M h fun i => ∫ (y : Space), φ i y * ↑Ψ ((y, sb s) ∷ zp σ x) ∂mB L) + KK L m k fun y => ↑Ψ ((y, sb s) ∷ zp σ x)) ≤ ∫ (y : Space), κ * ∑ x_1, deriv (fun t => ↑Ψ ((y + t • ek x_1, sb s) ∷ zp σ x)) 0 ^ 2 - U ((y ∷ x) 0) * ↑Ψ ((y, sb s) ∷ zp σ x) ^ 2 ∂mB L -/ exact b1 _ _
  have q2 : 2 * ∑ s ∈ rg 2, ∑ t ∈ rg 2, ∑ σ, ∫ x, qf (M*M) (fl M W) (fun u => (AA (mX L) (sob hφ) (u%M) t (AA (mX L) (sob hφ) (u/M) s Ψ)).1 (zp σ x)) ∂pm (mB L) 7 ≤ ∑ σ, e2 0 1 (cmp9 Ψ σ) + 1/8 * (∑ σ, K σ + ∑ σ, K σ) := by
    have : ∑ σ, K σ = ∑ s ∈ rg 2, ∑ t ∈ rg 2, ∑ σ, K (sb t ∷ sb s ∷ σ) := by simp only [ssc (n := 8), ssc (n := 7)]; /-> ⊢ ∑ x ∈ rg 2, ∑ s ∈ rg 2, ∑ σ, K (sb x ∷ sb s ∷ σ) = ∑ s ∈ rg 2, ∑ t ∈ rg 2, ∑ σ, K (sb t ∷ sb s ∷ σ) -/ exact sum_comm
    nth_rw 2 [this]; simp only [ssc (n := 8), ssc (n := 7), mul_sum, ← sum_add_distrib]
    --> ⊢ ∑ x ∈ rg 2, ∑ x_1 ∈ rg 2, ∑ i, 2 * ∫ (x_2 : Fin 7 → Space), qf (M * M) (fl M W) fun u => ↑((AA (mX L) ⋯ (u % M) x_1) ((AA (mX L) ⋯ (u / M) x) Ψ)) (zp i x_2) ∂pm (mB L) 7 ≤ ∑ x ∈ rg 2, ∑ x_1 ∈ rg 2, ∑ x_2, (e2 0 1 (cmp9 Ψ (sb x ∷ sb x_1 ∷ x_2)) + 1 / 8 * (K (sb x ∷ sb x_1 ∷ x_2) + K (sb x_1 ∷ sb x ∷ x_2)))
    refine sle fun s hs => sle fun t ht => sum_le_sum fun σ _ => ?_
    --> s : ℕ;  hs : s < 2;  t : ℕ;  ht : t < 2;  σ : Fin 7 → Bool;  x✝ : σ ∈ univ
    --> ⊢ 2 * ∫ (x : Fin 7 → Space), qf (M * M) (fl M W) fun u => ↑((AA (mX L) ⋯ (u % M) t) ((AA (mX L) ⋯ (u / M) s) Ψ)) (zp σ x) ∂pm (mB L) 7 ≤ e2 0 1 (cmp9 Ψ (sb s ∷ sb t ∷ σ)) + 1 / 8 * (K (sb s ∷ sb t ∷ σ) + K (sb t ∷ sb s ∷ σ))
    have j := icons _ (i2 (sb s ∷ sb t ∷ σ) 0 1)
    --> j : HI (Measure.pi fun x => mB L) (fun x => ∫ (y : Space), w ((y ∷ x) 0) ((y ∷ x) 1) * cmp9 Ψ (sb s ∷ sb t ∷ σ) (y ∷ x) ^ 2 ∂mB L) (∫ (x : Fin (8 + 1) → Space), w (x 0) (x 1) * cmp9 Ψ (sb s ∷ sb t ∷ σ) x ^ 2 ∂Measure.pi fun x => mB L)
    refine ((bv ..).i.hi.mul 2).le (((icons _ j.1).cv j.2).add (((icons _ (bK _).i).add (icons _ (bK _).i)).mul _)) fun x => ?_
    --> x : Fin 7 → Space
    --> ⊢ (2 * qf (M * M) (fl M W) fun i => ↑((AA (mX L) ⋯ (i % M) t) ((AA (mX L) ⋯ (i / M) s) Ψ)) (zp σ x)) ≤ ∫ (y : Space), ∫ (y_1 : Space), w ((y_1 ∷ y ∷ x) 0) ((y_1 ∷ y ∷ x) 1) * cmp9 Ψ (sb s ∷ sb t ∷ σ) (y_1 ∷ y ∷ x) ^ 2 ∂mB L ∂mB L + 1 / 8 * (∫ (y : Space), KK L m k fun y_1 => cmp9 Ψ (sb s ∷ sb t ∷ σ) (y_1 ∷ y ∷ x) ∂mB L + ∫ (y : Space), KK L m k fun y_1 => cmp9 Ψ (sb t ∷ sb s ∷ σ) (y_1 ∷ y ∷ x) ∂mB L)
    have this (z) : KK L m k (fun y => Ψ.1 ((y, sb t) ∷ (z, sb s) ∷ zp σ x)) = KK L m k fun y => Ψ.1 ((z, sb s) ∷ (y, sb t) ∷ zp σ x) := by
      simp only [KK, Ψ.2.2.top (z, sb s), mul_neg, integral_neg, neg_sq]
    simp only [AAe L hφ _ _ hs, AAe L hφ _ _ ht, cmp9, zpc, this]; /-> ⊢ (2 * qf (M * M) (fl M W) fun i => ∫ (y : Space), φ (i % M) y * ∫ (y_1 : Space), φ (i / M) y_1 * ↑Ψ ((y_1, sb s) ∷ (y, sb t) ∷ zp σ x) ∂mB L ∂mB L) ≤ ∫ (y : Space), ∫ (y_1 : Space), … * ↑Ψ ((y_1, sb s) ∷ (y, sb t) ∷ zp σ x) ^ 2 ∂mB L ∂mB L + 1 / 8 * (∫ (y : Space), KK L m k fun y_1 => ↑Ψ ((y_1, sb s) ∷ (y, sb t) ∷ zp σ x) ∂mB L + ∫ (y : Space), KK L m k fun y_1 => ↑Ψ ((y, sb s) ∷ (y_1, sb t) ∷ zp σ x) ∂mB L) -/ exact b2 _ _ _
  simp only [ipq] at q1 q2; rw [N] at q1 ⊢; rw [← P4f]
  --> q1 : (lam * (362880 * ((ip (mX L)) Ψ) Ψ) + ∑ x ∈ rg 2, ↑(Nat.factorial 8) * P2 M h fun i j => ((ip (mX L)) ((AA (mX L) ⋯ i x) Ψ)) ((AA (mX L) ⋯ j x) Ψ)) + ∑ σ, K σ ≤ ∑ σ, e1 0 (cmp9 Ψ σ)
  --> q2 : (2 * ∑ x ∈ rg 2, ∑ x_1 ∈ rg 2, ↑(Nat.factorial 7) * P2 (M * M) (fl M W) fun i j => ((ip (mX L)) ((AA (mX L) ⋯ (i % M) x_1) ((AA (mX L) ⋯ (i / M) x) Ψ))) ((AA (mX L) ⋯ (j % M) x_1) ((AA (mX L) ⋯ (j / M) x) Ψ))) ≤ …
  --> ⊢ 362880 * (… + P2 (M * M) (fl M W) (fl M (R2 (mX L) ⋯ Ψ))) ≤ c * (362880 * ((ip (mX L)) Ψ) Ψ) + ↑9 * ∑ σ, e1 0 (cmp9 Ψ σ) + 36 * ∑ σ, e2 0 1 (cmp9 Ψ σ)
  simp only [P2, R1, R2, fl, s2, mul_add, sum_add_distrib, Nat.factorial] at q1 q2 ⊢; push_cast at q1 q2 ⊢; /-> q1 : lam * (362880 * ((ip (mX L)) Ψ) Ψ) + (40320 * ∑ x ∈ rg M, ∑ x_1 ∈ rg M, h x x_1 * ((ip (mX L)) ((AA (mX L) ⋯ x 0) Ψ)) ((AA (mX L) ⋯ x_1 0) Ψ) + 40320 * ∑ x ∈ rg M, ∑ x_1 ∈ rg M, h x x_1 * ((ip (mX L)) ((AA (mX L) ⋯ x 1) Ψ)) ((AA (mX L) ⋯ x_1 1) Ψ)) + ∑ σ, K σ ≤ ∑ σ, e1 0 (cmp9 Ψ σ)  ⊢ (long) -/ linarith
end
lemma paul {ψ : Cf → ℝ} (h : Pauli 5 ψ) (p : Equiv.Perm (Fin 9)) (e : ∀ i, sg0 (p i) = sg0 i) (x) : ((Equiv.Perm.sign p : ℤ) : ℝ) * ψ (x ∘ p) = ψ x := by
  induction' hn : p.support.card using Nat.strong_induction_on with n ih generalizing p x
  --> n : ℕ
  --> ih : ∀ m < n, ∀ (p : Equiv.Perm (Fin 9)), (∀ (i : Fin 9), sg0 (p i) = sg0 i) → ∀ (x : Fin 9 → Space), #p.support = m → ↑↑(Equiv.Perm.sign p) * ψ (x ∘ ⇑p) = ψ x
  --> hn : #p.support = n
  by_cases a : p = 1; /-> a : p = 1 -/ · simp [a]
  --> a : ¬p = 1
  obtain ⟨i, a⟩ : ∃ i, p i ≠ i := by contrapose! a; /-> a : ∀ (i : Fin 9), p i = i  ⊢ p = 1 -/ exact Equiv.ext a
  have := ih _ (hn ▸ Equiv.Perm.card_support_swap_mul a) (Equiv.swap i (p i) * p) (fun j => (Equiv.apply_swap_eq_self (e i).symm _).trans (e j)) (x ∘ Equiv.swap i (p i)) rfl
  --> this : ↑↑(Equiv.Perm.sign (Equiv.swap i (p i) * p)) * ψ ((x ∘ ⇑(Equiv.swap i (p i))) ∘ ⇑(Equiv.swap i (p i) * p)) = ψ (x ∘ ⇑(Equiv.swap i (p i)))
  rw [h i _ a.symm (by simpa [sg0] using (e i).symm)] at this
  --> this : ↑↑(Equiv.Perm.sign (Equiv.swap i (p i) * p)) * ψ ((x ∘ ⇑(Equiv.swap i (p i))) ∘ ⇑(Equiv.swap i (p i) * p)) = -ψ x
  simpa [a.symm, Function.comp_def] using this
lemma asym {n} {f : (Fin n → XX) → ℝ} (fb : Bd f) : ∃ Ψ : FS XX n, ∀ z, Ψ.1 z = ∑ p : Equiv.Perm (Fin n), ((Equiv.Perm.sign p : ℤ) : ℝ) * f (z ∘ p) := by
  refine ⟨⟨fun z => ∑ p : Equiv.Perm (Fin n), ((Equiv.Perm.sign p : ℤ) : ℝ) * f (z ∘ p), ?_, ?_⟩, fun _ => rfl⟩
  --> ⊢ Bd fun z => ∑ p, ↑↑(Equiv.Perm.sign p) * f (z ∘ ⇑p)
  · unfold Function.comp; /-> ⊢ Bd fun z => ∑ p, ↑↑(Equiv.Perm.sign p) * f fun x => z (p x) -/ bd
  --> ⊢ Alt fun z => ∑ p, ↑↑(Equiv.Perm.sign p) * f (z ∘ ⇑p)
  · intro i j e x; beta_reduce; rw [← sum_neg_distrib]; /-> i j : Fin n;  e : i ≠ j;  x : Fin n → XX  ⊢ ∑ p, ↑↑(Equiv.Perm.sign p) * f ((x ∘ ⇑(Equiv.swap i j)) ∘ ⇑p) = ∑ x_1, -(↑↑(Equiv.Perm.sign x_1) * f (x ∘ ⇑x_1)) -/ exact Fintype.sum_equiv (.mulLeft (.swap i j)) _ _ fun p => by simp [e, Function.comp_assoc]
theorem lowE {L} {φ k : ℕ → Space → ℝ} {κ lam c : ℝ} {U w M m h W} (hφ : ∀ i, Bd (φ i)) (cU : Continuous U) (cw : Continuous fun p : Space × Space => w p.1 p.2) (hk : ∀ i, Bd (k i))
  (b1 : ∀ f, Sm f → (∀ r, f r ≠ 0 → r ∈ region) → B1 L κ lam U M m φ k h f) (b2 : ∀ F, Bd2 F → B2 L M m φ k W w F)
  (b3 : ∀ Ψ : FS XX 9, 0 ≤ (c + 9*lam) * ip (mX L) Ψ Ψ + P2 M h (R1 (mX L) (sob hφ) Ψ) + P4 M W (R2 (mX L) (sob hφ) Ψ)) {ψ} (s : SY.IsState ψ) : 0 ≤ En L κ (VV U w c) ψ := by
  obtain ⟨s, cs, ⟨p, r⟩, -⟩ := s
  --> s : ContDiff ℝ (↑⊤) ψ;  cs : HasCompactSupport ψ;  p : (molecule 9 5 nuclei).Allowed ψ
  --> r : ∀ (x : Fin 9 → Space), ψ x ≠ 0 → ∀ (i : Fin 9), x i ∈ region
  have b := bdc s.continuous cs
  --> b : Bd ψ
  let f := fun z : Fin 9 → XX => (if (fun i => (z i).2) = sg0 then 1 else 0) * ψ fun i => (z i).1
  have fb : Bd f := Bd.mul ⟨(measurable_of_finite fun b => if b = sg0 then (1:ℝ) else 0).comp (by fun_prop), 1, fun x => by split_ifs <;> simp⟩ (by bd)
  obtain ⟨Ψ, e⟩ := asym fb
  --> Ψ : ↥(FS XX 9);  e : ∀ (z : Fin 9 → XX), ↑Ψ z = ∑ p, ↑↑(Equiv.Perm.sign p) * f (z ∘ ⇑p)
  have S (σ) : Sm (cmp9 Ψ σ) := by
    unfold cmp9; simp only [e, f, zp, Function.comp]; apply ContDiff.sum; intro p _; /-> p : Equiv.Perm (Fin 9);  a✝ : p ∈ univ  ⊢ ContDiff ℝ ↑⊤ fun x => ↑↑(Equiv.Perm.sign p) * ((if (fun i => σ (p i)) = sg0 then 1 else 0) * ψ fun i => x (p i)) -/ exact contDiff_const.mul ((contDiff_const (c := if σ ∘ p = sg0 then (1:ℝ) else 0)).mul (s.comp (f := fun (x : Cf) i => x (p i)) (by fun_prop)))
  have Z (z) (h : Ψ.1 z ≠ 0) : ∃ p : Equiv.Perm (Fin 9), f (z ∘ p) ≠ 0 := by rw [e] at h; obtain ⟨p, -, h⟩ := exists_ne_zero_of_sum_ne_zero h; /-> b1 : ∀ (f : Space → ℝ), Sm f → (∀ (r : Space), f r ≠ 0 → r ∈ region) → B1 L κ lam U M m φ k h✝¹ f;  b3 : ∀ (Ψ : ↥(FS XX 9)), 0 ≤ (c + 9 * lam) * ((ip (mX L)) Ψ) Ψ + P2 M h✝¹ (R1 (mX L) ⋯ Ψ) + P4 M W (R2 (mX L) ⋯ Ψ);  h✝ : ∑ p, ↑↑(Equiv.Perm.sign p) * f (z ∘ ⇑p) ≠ 0;  p : Equiv.Perm (Fin 9);  h : ↑↑(Equiv.Perm.sign p) * f (z ∘ ⇑p) ≠ 0 -/ exact ⟨p, right_ne_zero_of_mul h⟩
  obtain ⟨C, Cp, E⟩ := spinC L κ U w c Ψ fun σ x h => (Z _ h).imp fun p h => (ite_ne_right_iff.1 (left_ne_zero_of_mul h)).1
  --> C : ℝ;  Cp : C > 0;  E : ∑ σ, En L κ (VV U w c) (cmp9 Ψ σ) = C * En L κ (VV U w c) (cmp9 Ψ sg0)
  have q1 (s x) : B1 L κ lam U M m φ k h fun y => Ψ.1 ((y,s) ∷ x) := by
    apply b1
    --> ⊢ Sm fun y => ↑Ψ ((y, s) ∷ x)
    · have := (S (s ∷ fun i => (x i).2)).comp (f := fun y : Space => y ∷ fun i => (x i).1) (contDiff_pi.2 fun i => Fin.cases contDiff_id (fun _ => contDiff_const) i)
      --> this : ContDiff ℝ (↑⊤) (cmp9 Ψ (s ∷ fun i => (x i).2) ∘ fun y => y ∷ fun i => (x i).1)
      simp only [Function.comp_def, cmp9, zpc] at this; /-> this : ContDiff ℝ ↑⊤ fun x_1 => ↑Ψ ((x_1, s) ∷ zp (fun i => (x i).2) fun i => (x i).1) -/ exact this
    --> ⊢ ∀ (r : Space), ↑Ψ ((r, s) ∷ x) ≠ 0 → r ∈ region
    · intro y h; obtain ⟨p, h⟩ := Z _ h; /-> b1 : ∀ (f : Space → ℝ), Sm f → (∀ (r : Space), f r ≠ 0 → r ∈ region) → B1 L κ lam U M m φ k h✝¹ f;  b3 : ∀ (Ψ : ↥(FS XX 9)), 0 ≤ (c + 9 * lam) * ((ip (mX L)) Ψ) Ψ + P2 M h✝¹ (R1 (mX L) ⋯ Ψ) + P4 M W (R2 (mX L) ⋯ Ψ);  y : Space;  h✝ : ↑Ψ ((y, s) ∷ x) ≠ 0;  p : Equiv.Perm (Fin 9);  h : f (((y, s) ∷ x) ∘ ⇑p) ≠ 0  ⊢ y ∈ region -/ simpa using r _ (right_ne_zero_of_mul h) (p.symm 0)
  have q2 (s t x) : Bd2 fun y z => Ψ.1 ((y,s) ∷ (z,t) ∷ x) := by have := Ψ.2.1; /-> this : Bd ↑Ψ -/ bd
  have R := red L hφ c Ψ S cU cw hk q1 fun s t x => b2 _ (q2 s t x)
  --> R : 362880 * ((c + 9 * lam) * ((ip (mX L)) Ψ) Ψ + P2 M h (R1 (mX L) ⋯ Ψ) + P4 M W (R2 (mX L) ⋯ Ψ)) ≤ ∑ σ, En L κ (VV U w c) (cmp9 Ψ σ)
  obtain ⟨D, Dp, F⟩ : ∃ D > (0:ℝ), cmp9 Ψ sg0 = fun x => D * ψ x := by
    refine ⟨∑ p : Equiv.Perm (Fin 9), if sg0 ∘ p = sg0 then 1 else 0, sum_pos' (fun _ _ => by positivity) ⟨1, mem_univ _, by simp⟩, funext fun x => ?_⟩
    --> x : Cf  ⊢ cmp9 Ψ sg0 x = (∑ p, if sg0 ∘ ⇑p = sg0 then 1 else 0) * ψ x
    rw [cmp9, e, sum_mul]; refine sum_congr rfl fun q _ => ?_
    --> q : Equiv.Perm (Fin 9);  x✝ : q ∈ univ
    --> ⊢ ↑↑(Equiv.Perm.sign q) * f (zp sg0 x ∘ ⇑q) = (if sg0 ∘ ⇑q = sg0 then 1 else 0) * ψ x
    show _ * ((if sg0 ∘ q = sg0 then 1 else 0) * ψ (x ∘ q)) = _
    --> ⊢ ↑↑(Equiv.Perm.sign q) * ((if sg0 ∘ ⇑q = sg0 then 1 else 0) * ψ (x ∘ ⇑q)) = …
    split_ifs with a
    --> a : sg0 ∘ ⇑q = sg0  ⊢ ↑↑(Equiv.Perm.sign q) * (1 * ψ (x ∘ ⇑q)) = 1 * ψ x
    · simpa using paul p q (congrFun a) x
    --> a : ¬sg0 ∘ ⇑q = sg0  ⊢ ↑↑(Equiv.Perm.sign q) * (0 * ψ (x ∘ ⇑q)) = 0 * ψ x
    · simp
  rw [E, F, Enh] at R
  --> R : … ≤ C * (D ^ 2 * En L κ (VV U w c) ψ)
  exact nonneg_of_mul_nonneg_right (nonneg_of_mul_nonneg_right (le_trans (mul_nonneg (by norm_num) (b3 Ψ)) R) Cp) (by positivity)

end
end
section
open MeasureTheory Finset
set_option maxHeartbeats 1000000
noncomputable section
abbrev io (a b : ℝ) : Measure ℝ := volume.restrict (Set.Ioc a b)
lemma ioc {a b : ℝ} (h : a ≤ b) (c : ℝ) : HI (io a b) (fun _ => c) ((b-a)*c) := ⟨integrable_const _, by simp [h]⟩
lemma ioh {f : ℝ → ℝ} (h : Continuous f) (a b) : HI (io a b) f (∫ x, f x ∂io a b) := ⟨h.integrableOn_Ioc, rfl⟩
lemma HI.leo {a b f g v w} (h : HI (io a b) f v) (k : HI (io a b) g w) (e : ∀ x ∈ Set.Ioc a b, f x ≤ g x) : v ≤ w := h.lea k (ae_restrict_of_forall_mem measurableSet_Ioc e)
lemma ios {a b c : ℝ} {f : ℝ → ℝ} (h : a ≤ b) (k : b ≤ c) (i : ∀ a b, Integrable f (io a b)) : ∫ x, f x ∂io a c = ∫ x, f x ∂io a b + ∫ x, f x ∂io b c := by
  rw [io, ← Set.Ioc_union_Ioc_eq_Ioc h k, setIntegral_union (Set.Ioc_disjoint_Ioc_of_le le_rfl) measurableSet_Ioc (i ..) (i ..)]
lemma iol {a b : ℝ} (h : a ≤ b) : HI (io a b) (fun x => x) (b^2/2 - a^2/2) := ftc (F := fun x => x^2/2) h (fun x => by simpa using (hasDerivAt_pow 2 x).div_const 2) continuous_id
section
variable {f g : ℝ → ℝ} (d : ∀ x, HasDerivAt f (g x) x) (c : Continuous g) {a b : ℝ}
include d c
lemma cs1 (h : a ≤ b) : (f b - f a)^2 ≤ (b-a) * ∫ x, g x^2 ∂io a b := by
  rcases h.eq_or_lt with rfl | l; /-> h : a ≤ a  ⊢ (f a - f a) ^ 2 ≤ (a - a) * ∫ (x : ℝ), g x ^ 2 ∂io a a -/ · simp
  --> l : a < b
  have := ((ftc h d c).mul (2*(b-a)*(f b - f a))).le (((ioh (f := fun x => g x^2) (c.pow 2) a b).mul ((b-a)^2)).add (ioc h ((f b - f a)^2))) fun x => by linarith [sq_nonneg ((b-a)*g x - (f b - f a))]
  --> this : 2 * (b - a) * (f b - f a) * (f b - f a) ≤ (b - a) ^ 2 * ∫ (x : ℝ), g x ^ 2 ∂io a b + (b - a) * (f b - f a) ^ 2
  exact le_of_mul_le_mul_left (by linarith) (sub_pos.2 l)
lemma cellk (h : a < b) {m} (hm : HI (io a b) f ((b-a)*m)) {κ Λ : ℝ} (hΛ : 0 ≤ Λ) (p : 0 < κ - Λ * (b-a)^2/8) (φ) :
    Λ * ∫ x, (f x - φ)^2 ∂io a b + ((m - f a)^2 + (f b - m)^2) / ((b-a) / (2 * (κ - Λ * (b-a)^2/8))) ≤ κ * ∫ x, g x^2 ∂io a b + Λ * (b-a) * (m - φ)^2 := by
  have fc : Continuous f := continuous_iff_continuousAt.2 fun x => (d x).continuousAt
  have l := sub_pos.2 h
  --> l : 0 < b - a
  have G := ioh (f := fun x => g x^2) (c.pow 2)
  --> G : ∀ (a b : ℝ), HI (io a b) (fun x => g x ^ 2) (∫ (x : ℝ), g x ^ 2 ∂io a b)
  have F := fun u => ioh (f := fun x => (f x - u)^2) (by fun_prop)
  --> F : ∀ (u a b : ℝ), HI (io a b) (fun x => (f x - u) ^ 2) (∫ (x : ℝ), (f x - u) ^ 2 ∂io a b)
  have V (u) : ∫ x, (f x - u)^2 ∂io a b = ∫ x, (f x - 0)^2 ∂io a b - 2*u*((b-a)*m) + (b-a)*u^2 := ((((F 0 a b).sub (hm.mul (2*u))).add (ioc h.le (u^2))).cf fun x => by ring).2
  have t1 : 2 * ((m - f a)^2 + (f b - m)^2) / (b-a) ≤ ∫ x, g x^2 ∂io a b := by
    have t (p q : ℝ) := ((ftc (F := fun x => (p+q*x) * f x * 2 - (p^2*x + p*q*x^2 + q^2/3*x^3)) (f := fun x => 2*q*f x + 2*(p+q*x)*g x - (p+q*x)^2) h.le (fun x =>
      have i := hasDerivAt_id' x
      (((((i.const_mul q).const_add p).mul (d x)).mul_const 2).sub (((i.const_mul _).add ((hasDerivAt_pow 2 x).const_mul _)).add ((hasDerivAt_pow 3 x).const_mul _))).congr_deriv (by push_cast; ring)) (by fun_prop)).sub (hm.mul (2*q))).le (G a b) fun x => by linarith [sq_nonneg (g x - (p+q*x))]
    --> t : ∀ (p q : ℝ), (p + q * b) * f b * 2 - (p ^ 2 * b + p * q * b ^ 2 + q ^ 2 / 3 * b ^ 3) - ((p + q * a) * f a * 2 - (p ^ 2 * a + p * q * a ^ 2 + q ^ 2 / 3 * a ^ 3)) - 2 * q * ((b - a) * m) ≤ ∫ (x : ℝ), g x ^ 2 ∂io a b
    refine le_trans ?_ (t ((f b - f a)/(b-a) - (a+b) * (f b + f a - 2*m)/(b-a)^2) (2*(f b + f a - 2*m)/(b-a)^2))
    refine (le_add_of_nonneg_right (by positivity : 0 ≤ 2/3*(f b + f a - 2*m)^2/(b-a))).trans_eq ?_
    field_simp; ring
  have t2 : ∫ x, (f x - f ((a+b)/2))^2 ∂io a b ≤ (b-a)^2/8 * ∫ x, g x^2 ∂io a b := by
    have u : a ≤ (a+b)/2 := by linarith
    have v : (a+b)/2 ≤ b := by linarith
    have P (a b) : 0 ≤ ∫ x, g x^2 ∂io a b := by positivity
    rw [ios u v fun a b => (F _ a b).1, ios u v fun a b => (G a b).1]
    --> ⊢ ∫ (x : ℝ), (f x - f ((a + b) / 2)) ^ 2 ∂io a ((a + b) / 2) + ∫ (x : ℝ), (f x - f ((a + b) / 2)) ^ 2 ∂io ((a + b) / 2) b ≤ (b - a) ^ 2 / 8 * (∫ (x : ℝ), g x ^ 2 ∂io a ((a + b) / 2) + ∫ (x : ℝ), g x ^ 2 ∂io ((a + b) / 2) b)
    have A := (F (f ((a+b)/2)) _ _).leo (((ioc u ((a+b)/2)).sub (iol u)).mul (∫ x, g x^2 ∂io a ((a+b)/2))) fun x h => by
      --> x : ℝ;  h : x ∈ Set.Ioc a ((a + b) / 2)
      --> ⊢ (f x - f ((a + b) / 2)) ^ 2 ≤ (∫ (x : ℝ), g x ^ 2 ∂io a ((a + b) / 2)) * ((a + b) / 2 - x)
      rw [ios h.1.le h.2 fun a b => (G a b).1]; /-> ⊢ (f x - f ((a + b) / 2)) ^ 2 ≤ (∫ (x : ℝ), g x ^ 2 ∂io a x + ∫ (x : ℝ), g x ^ 2 ∂io x ((a + b) / 2)) * ((a + b) / 2 - x) -/ linarith [cs1 d c h.2, mul_nonneg (P a x) (sub_nonneg.2 h.2)]
    --> A : ∫ (x : ℝ), (f x - f ((a + b) / 2)) ^ 2 ∂io a ((a + b) / 2) ≤ (∫ (x : ℝ), g x ^ 2 ∂io a ((a + b) / 2)) * (((a + b) / 2 - a) * ((a + b) / 2) - (((a + b) / 2) ^ 2 / 2 - a ^ 2 / 2))
    have B := (F (f ((a+b)/2)) _ _).leo (((iol v).sub (ioc v ((a+b)/2))).mul (∫ x, g x^2 ∂io ((a+b)/2) b)) fun x h => by
      --> x : ℝ;  h : x ∈ Set.Ioc ((a + b) / 2) b
      --> ⊢ (f x - f ((a + b) / 2)) ^ 2 ≤ (∫ (x : ℝ), g x ^ 2 ∂io ((a + b) / 2) b) * (x - (a + b) / 2)
      rw [ios h.1.le h.2 fun a b => (G a b).1]; /-> ⊢ (f x - f ((a + b) / 2)) ^ 2 ≤ (∫ (x : ℝ), g x ^ 2 ∂io ((a + b) / 2) x + ∫ (x : ℝ), g x ^ 2 ∂io x b) * (x - (a + b) / 2) -/ linarith [cs1 d c h.1.le, mul_nonneg (P x b) (sub_nonneg.2 h.1.le)]
    --> B : ∫ (x : ℝ), (f x - f ((a + b) / 2)) ^ 2 ∂io ((a + b) / 2) b ≤ (∫ (x : ℝ), g x ^ 2 ∂io ((a + b) / 2) b) * (b ^ 2 / 2 - ((a + b) / 2) ^ 2 / 2 - (b - (a + b) / 2) * ((a + b) / 2))
    linarith
  rw [V] at t2 ⊢; rw [div_div_eq_mul_div]
  --> t2 : ∫ (x : ℝ), (f x - 0) ^ 2 ∂io a b - 2 * f ((a + b) / 2) * ((b - a) * m) + (b - a) * f ((a + b) / 2) ^ 2 ≤ …
  --> ⊢ Λ * (∫ (x : ℝ), (f x - 0) ^ 2 ∂io a b - 2 * φ * ((b - a) * m) + (b - a) * φ ^ 2) + ((m - f a) ^ 2 + (f b - m) ^ 2) * (2 * (κ - Λ * (b - a) ^ 2 / 8)) / (b - a) ≤ …
  have t1 := mul_le_mul_of_nonneg_left t1 p.le; have t2 := mul_le_mul_of_nonneg_left t2 hΛ
  --> t1 : (κ - Λ * (b - a) ^ 2 / 8) * (2 * ((m - f a) ^ 2 + (f b - m) ^ 2) / (b - a)) ≤ (κ - Λ * (b - a) ^ 2 / 8) * ∫ (x : ℝ), g x ^ 2 ∂io a b
  --> t2 : Λ * (… + (b - a) * f ((a + b) / 2) ^ 2) ≤ Λ * ((b - a) ^ 2 / 8 * ∫ (x : ℝ), g x ^ 2 ∂io a b)
  have : 0 ≤ Λ * (b-a) * (m - f ((a+b)/2))^2 := by positivity
  linear_combination t1 + t2 + this
end
def Mesh (n : ℕ) (x : ℕ → ℝ) : Prop := 0 < n ∧ x 0 = -x n ∧ ∀ c < n, x c < x (c+1)
def ci (n : ℕ) (x : ℕ → ℝ) (t : ℝ) : ℕ := Nat.findGreatest (x · < t) (n-1)
def st (n : ℕ) (x v : ℕ → ℝ) (t : ℝ) : ℝ := v (ci n x t)
lemma stb (n x v) : Bd (st n x v) := ⟨(measurable_of_countable v).comp (measurable_findGreatest fun _ _ => measurableSet_Ioi), ∑ i ∈ rg (n-1+1), |v i|, fun t => single_le_sum (f := fun i => |v i|) (fun _ _ => abs_nonneg _) (mem_range_succ_iff.2 (Nat.findGreatest_le _))⟩
macro_rules | `(tactic| bd) => `(tactic| with_reducible exact stb _ _ _)
def mo (L : ℝ) (s : ℕ → ℝ → ℝ) (f : ℝ → ℝ) (i : ℕ) : ℝ := ∫ t, s i t * f t ∂nu L
def RR (L : ℝ) (m : ℕ) (s e : ℕ → ℝ → ℝ) (ρ f : ℝ → ℝ) : ℝ := ∫ t, ρ t * (f t - ∑ i ∈ rg m, e i t * mo L s f i)^2 ∂nu L
def kq (n : ℕ) (r : ℕ → ℝ) (j : ℕ) : ℝ := 1 / ((if j = 0 then 0 else r (j-1)) + (if j < n then r j else 0))
def tri (k : ℕ → ℝ) : Mx := fun a b => if a = b then k a + k (a+1) else if b = a+1 then -2 * k b else 0
lemma chain {n} (hn : 0 < n) {r v m : ℕ → ℝ} (p : ∀ c < n, 0 < r c) (a : v 0 = 0) (b : v n = 0) : qf n (tri (kq n r)) m ≤ ∑ c ∈ rg n, ((m c - v c)^2 + (v (c+1) - m c)^2) / r c := by
  have (j) (h : j < n) : qf (j+1) (tri (kq n r)) m - kq n r (j+1) * m j^2 + (v (j+1) - m j)^2/r j ≤ ∑ c ∈ rg (j+1), ((m c - v c)^2 + (v (c+1) - m c)^2) / r c := by
    induction j with
    --> h : 0 < n
    --> ⊢ qf (0 + 1) (tri (kq n r)) m - kq n r (0 + 1) * m 0 ^ 2 + (v (0 + 1) - m 0) ^ 2 / r 0 ≤ ∑ c ∈ rg (0 + 1), …
    | zero => apply le_of_eq; simp [qf, tri, kq, a, h]; /-> ⊢ m 0 * ((r 0)⁻¹ + (r 0 + if 1 < n then r 1 else 0)⁻¹) * m 0 - (r 0 + if 1 < n then r 1 else 0)⁻¹ * m 0 ^ 2 + (v 1 - m 0) ^ 2 / r 0 = (m 0 ^ 2 + (v 1 - m 0) ^ 2) / r 0 -/ ring
    | succ j i =>
      --> i : j < n → qf (j + 1) (tri (kq n r)) m - kq n r (j + 1) * m j ^ 2 + (v (j + 1) - m j) ^ 2 / r j ≤ ∑ c ∈ rg (j + 1), ((m c - v c) ^ 2 + (v (c + 1) - m c) ^ 2) / r c
      --> h : j + 1 < n
      --> ⊢ qf (j + 1 + 1) (tri (kq n r)) m - kq n r (j + 1 + 1) * m (j + 1) ^ 2 + (v (j + 1 + 1) - m (j + 1)) ^ 2 / r (j + 1) ≤ ∑ c ∈ rg (j + 1 + 1), …
      have e (k) : qf (j+1+1) (tri k) m = qf (j+1) (tri k) m - 2 * k (j+1) * m j * m (j+1) + (k (j+1) + k (j+1+1)) * m (j+1)^2 := by
        simp only [qf, sum_range_succ _ (j+1), sum_add_distrib]
        --> ⊢ ∑ x ∈ rg (j + 1), ∑ j ∈ rg (j + 1), m x * tri k x j * m j + ∑ x ∈ rg (j + 1), m x * tri k x (j + 1) * m (j + 1) + (∑ j_1 ∈ rg (j + 1), m (j + 1) * tri k (j + 1) j_1 * m j_1 + m (j + 1) * tri k (j + 1) (j + 1) * m (j + 1)) = ∑ x ∈ rg (j + 1), ∑ j ∈ rg (j + 1), m x * tri k x j * m j - 2 * k (j + 1) * m j * m (j + 1) + …
        rw [sz (f := fun i => m (j+1) * tri k (j+1) i * m i) fun i _ => by unfold tri; split_ifs <;> first | omega | simp, sum_range_succ fun i => m i * tri k i (j+1) * m (j+1), sz (n := j) fun i _ => by unfold tri; /-> i : ℕ;  x✝ : i < j  ⊢ (m i * if i = j + 1 then k i + k (i + 1) else if j + 1 = i + 1 then -2 * k (j + 1) else 0) * m (j + 1) = 0 -/ split_ifs <;> first | omega | simp]
        --> ⊢ … + (0 + m j * tri k j (j + 1) * m (j + 1)) + (0 + …) = …
        simp [tri]; ring
      have u := p j (by omega); have w := p _ h
      --> u : 0 < r j;  w : 0 < r (j + 1)
      have : kq n r (j+1) * (m (j+1) - m j)^2 ≤ (v (j+1) - m j)^2/r j + (m (j+1) - v (j+1))^2/r (j+1) := by
        simp [kq, h]; field_simp; /-> ⊢ r j * r (j + 1) * (m (j + 1) - m j) ^ 2 ≤ (r j + r (j + 1)) * (r (j + 1) * (v (j + 1) - m j) ^ 2 + r j * (m (j + 1) - v (j + 1)) ^ 2) -/ linarith [sq_nonneg ((v (j+1) - m j) * r (j+1) - (m (j+1) - v (j+1)) * r j)]
      rw [e, sum_range_succ]; /-> ⊢ qf (j + 1) (tri (kq n r)) m - 2 * kq n r (j + 1) * m j * m (j + 1) + (kq n r (j + 1) + kq n r (j + 1 + 1)) * m (j + 1) ^ 2 - kq n r (j + 1 + 1) * m (j + 1) ^ 2 + … ≤ ∑ x ∈ rg (j + 1), ((m x - v x) ^ 2 + (v (x + 1) - m x) ^ 2) / r x + ((m (j + 1) - v (j + 1)) ^ 2 + (v (j + 1 + 1) - m (j + 1)) ^ 2) / r (j + 1) -/ linear_combination i (by omega) + this
  obtain ⟨j, rfl⟩ := Nat.exists_eq_add_one.2 hn
  --> j : ℕ;  hn : 0 < j + 1;  p : ∀ c < j + 1, 0 < r c;  b : v (j + 1) = 0
  --> this : ∀ j_1 < j + 1, qf (j_1 + 1) (tri (kq (j + 1) r)) m - kq (j + 1) r (j_1 + 1) * m j_1 ^ 2 + (v (j_1 + 1) - m j_1) ^ 2 / r j_1 ≤ ∑ c ∈ rg (j_1 + 1), …
  --> ⊢ qf (j + 1) (tri (kq (j + 1) r)) m ≤ ∑ c ∈ rg (j + 1), ((m c - v c) ^ 2 + (v (c + 1) - m c) ^ 2) / r c
  refine le_of_eq_of_le ?_ (this j (by omega)); simp [kq, b]; /-> ⊢ qf (j + 1) (tri (kq (j + 1) r)) m = qf (j + 1) (tri (kq (j + 1) r)) m - (r j)⁻¹ * m j ^ 2 + m j ^ 2 / r j -/ ring
section
variable {n m : ℕ} {x : ℕ → ℝ} (H : Mesh n x)
include H
lemma Mesh.mono {a b} (h : a ≤ b) (k : b ≤ n) : x a ≤ x b := by
  induction b, h using Nat.le_induction with
  --> k : a ≤ n  ⊢ x a ≤ x a
  | base => rfl
  --> i : b ≤ n → x a ≤ x b;  k : b + 1 ≤ n  ⊢ x a ≤ x (b + 1)
  | succ b _ i => exact (i (by omega)).trans (H.2.2 b k).le
lemma Mesh.lt (t) : ci n x t < n := (Nat.findGreatest_le _).trans_lt (by have := H.1; /-> this : 0 < n  ⊢ n - 1 < n -/ omega)
lemma Mesh.eq {c t} (h : c < n) (k : t ∈ Set.Ioc (x c) (x (c+1))) : ci n x t = c :=
  Nat.findGreatest_eq_iff.2 ⟨by omega, fun _ => k.1, fun j a b => not_lt.2 (k.2.trans (H.mono a (by omega)))⟩
lemma Mesh.mem {t} (k : t ∈ Set.Ioc (-x n) (x n)) : t ∈ Set.Ioc (x (ci n x t)) (x (ci n x t+1)) := by
  refine ⟨Nat.findGreatest_spec (P := (x · < t)) (Nat.zero_le _) (H.2.1 ▸ k.1), ?_⟩
  --> ⊢ t ≤ x (ci n x t + 1)
  have := H.lt t
  --> this : ci n x t < n
  by_cases e : ci n x t + 1 = n
  --> e : ci n x t + 1 = n
  · rw [e]; /-> ⊢ t ≤ x n -/ exact k.2
  --> e : ¬ci n x t + 1 = n
  · exact not_lt.1 (Nat.findGreatest_is_greatest (P := (x · < t)) (n := n-1) (k := ci n x t + 1) (Nat.lt_succ_self _) (by omega))
lemma Mesh.sp (F : ℕ → ℝ → ℝ) (b : Bd fun t => F (ci n x t) t) : ∫ t, F (ci n x t) t ∂nu (x n) = ∑ c ∈ rg n, ∫ t, F c t ∂io (x c) (x (c+1)) := by
  rw [nu, ← H.2.1, ← intervalIntegral.integral_of_le (H.mono (Nat.zero_le _) le_rfl), ← intervalIntegral.sum_integral_adjacent_intervals fun _ _ => ⟨b.i, b.i⟩]
  --> ⊢ ∑ k ∈ rg n, ∫ (x_1 : ℝ) in x k..x (k + 1), F (ci n x x_1) x_1 = …
  refine sc fun c h => ?_; rw [intervalIntegral.integral_of_le (H.2.2 c h).le]
  --> c : ℕ;  h : c < n
  --> ⊢ ∫ (x_1 : ℝ) in Set.Ioc (x c) (x (c + 1)), F (ci n x x_1) x_1 ∂volume = ∫ (t : ℝ), F c t ∂io (x c) (x (c + 1))
  exact setIntegral_congr_fun measurableSet_Ioc fun t k => by simp only [H.eq h k]
lemma Mesh.sf (v) {f} (b : Bd f) : ∫ t, st n x v t * f t ∂nu (x n) = ∑ c ∈ rg n, v c * ∫ t, f t ∂io (x c) (x (c+1)) := by
  simpa only [integral_const_mul, st] using H.sp (fun c t => v c * f t) ((stb n x v).mul b)
lemma Mesh.ss (u v) : ∫ t, st n x u t * st n x v t ∂nu (x n) = ∑ c ∈ rg n, u c * (x (c+1) - x c) * v c :=
  (H.sp (fun c _ => u c * v c) (stb n x fun c => u c * v c)).trans (sc fun c h => by rw [(ioc (H.2.2 c h).le _).2]; /-> ⊢ (x (c + 1) - x c) * (u c * v c) = u c * (x (c + 1) - x c) * v c -/ ring)
lemma Mesh.rr (s) (e : Mx) (ρ) {f} (b : Bd f) : RR (x n) m s (fun i => st n x (e i)) (st n x ρ) f = ∑ c ∈ rg n, ρ c * ∫ t, (f t - ∑ i ∈ rg m, e i c * mo (x n) s f i)^2 ∂io (x c) (x (c+1)) := by
  simp only [← integral_const_mul]
  --> ⊢ … = ∑ x_1 ∈ rg n, ∫ (a : ℝ), ρ x_1 * (f a - ∑ i ∈ rg m, e i x_1 * mo (x n) s f i) ^ 2 ∂io (x x_1) (x (x_1 + 1))
  exact H.sp (fun c t => ρ c * (f t - ∑ i ∈ rg m, e i c * mo (x n) s f i)^2) ((stb n x ρ).mul (b.sub (stb n x fun c => ∑ i ∈ rg m, e i c * mo (x n) s f i)).sq)
theorem Mesh.kin {s e T : Mx} {Λ h : ℕ → ℝ} {κ} (hh : ∀ c, h c = x (c+1) - x c) (p : ∀ c < n, 0 ≤ Λ c ∧ 0 < κ - Λ c * h c^2/8)
  (P : PS n fun a b => tri (kq n fun c => h c / (2 * (κ - Λ c * h c^2/8))) a b - Λ a * h a * dl a b + ∑ i ∈ rg m, s i a * h a * (2 * (Λ b * h b * e i b) - ∑ j ∈ rg m, (T i j + ∑ c ∈ rg n, Λ c * h c * (e i c * e j c)) * (s j b * h b)))
  {f g : ℝ → ℝ} (d : ∀ x, HasDerivAt f (g x) x) (gc : Continuous g) (fb : Bd f) (gb : Bd g) (z0 : f (-x n) = 0) (z1 : f (x n) = 0) :
  qf m T (mo (x n) (fun i => st n x (s i)) f) + RR (x n) m (fun i => st n x (s i)) (fun i => st n x (e i)) (st n x Λ) f ≤ κ * ∫ t, g t^2 ∂nu (x n) := by
  have hp (c) (l : c < n) : 0 < h c := by rw [hh]; /-> ⊢ 0 < x (c + 1) - x c -/ exact sub_pos.2 (H.2.2 c l)
  let u := fun c => (∫ t, f t ∂io (x c) (x (c+1))) / h c
  have U (c) (l : c < n) : HI (io (x c) (x (c+1))) f (h c * u c) := fb.i.hi.cv (mul_div_cancel₀ _ (hp c l).ne').symm
  have M (i) : ∑ c ∈ rg n, s i c * h c * u c = mo (x n) (fun i => st n x (s i)) f i := by rw [mo, H.sf _ fb]; /-> ⊢ ∑ c ∈ rg n, s i c * h c * u c = ∑ c ∈ rg n, s i c * ∫ (t : ℝ), f t ∂io (x c) (x (c + 1)) -/ exact sc fun c l => by rw [(U c l).2]; /-> c : ℕ;  l : c < n  ⊢ s i c * h c * u c = s i c * (h c * u c) -/ ring
  rw [H.rr _ _ _ fb, H.sp (fun _ t => g t^2) gb.sq]; generalize mo _ _ f = y at *
  --> y : ℕ → ℝ;  M : ∀ (i : ℕ), ∑ c ∈ rg n, s i c * h c * u c = y i
  --> ⊢ qf m T y + ∑ c ∈ rg n, Λ c * ∫ (t : ℝ), (f t - ∑ i ∈ rg m, e i c * y i) ^ 2 ∂io (x c) (x (c + 1)) ≤ κ * ∑ c ∈ rg n, ∫ (t : ℝ), g t ^ 2 ∂io (x c) (x (c + 1))
  have A := sle fun c (l : c < n) => cellk d gc (H.2.2 c l) (m := u c) (hh c ▸ U c l) (κ := κ) (p c l).1 (hh c ▸ (p c l).2) (∑ i ∈ rg m, e i c * y i)
  --> A : ∑ i ∈ rg n, (Λ i * ∫ (x : ℝ), (f x - ∑ i_1 ∈ rg m, e i_1 i * y i_1) ^ 2 ∂io (x i) (x (i + 1)) + ((u i - f (x i)) ^ 2 + (f (x (i + 1)) - u i) ^ 2) / ((x (i + 1) - x i) / (2 * (κ - Λ i * (x (i + 1) - x i) ^ 2 / 8)))) ≤ ∑ i ∈ rg n, (κ * ∫ (x : ℝ), g x ^ 2 ∂io (x i) (x (i + 1)) + Λ i * (x (i + 1) - x i) * (u i - ∑ i_1 ∈ rg m, e i_1 i * y i_1) ^ 2)
  have B := chain H.1 (r := fun c => h c / (2 * (κ - Λ c * h c^2/8))) (v := fun c => f (x c)) (m := u) (fun c l => div_pos (hp c l) (by linarith [(p c l).2])) (by simpa [H.2.1]) z1
  --> B : qf n (tri (kq n fun c => h c / (2 * (κ - Λ c * h c ^ 2 / 8)))) u ≤ ∑ c ∈ rg n, ((u c - f (x c)) ^ 2 + (f (x (c + 1)) - u c) ^ 2) / (h c / (2 * (κ - Λ c * h c ^ 2 / 8)))
  have C := P u
  --> C : 0 ≤ qf n (fun a b => tri (kq n fun c => h c / (2 * (κ - Λ c * h c ^ 2 / 8))) a b - Λ a * h a * dl a b + ∑ i ∈ rg m, s i a * h a * (2 * (Λ b * h b * e i b) - ∑ j ∈ rg m, (T i j + ∑ c ∈ rg n, Λ c * h c * (e i c * e j c)) * (s j b * h b))) u
  simp only [mul_sub (s _ _ * h _), sum_sub_distrib] at C
  --> C : 0 ≤ qf n (fun a b => … + (∑ x ∈ rg m, s x a * h a * (2 * (Λ b * h b * e x b)) - ∑ x ∈ rg m, s x a * h a * ∑ j ∈ rg m, (T x j + ∑ c ∈ rg n, Λ c * h c * (e x c * e j c)) * (s j b * h b))) u
  rw [qf_add, qf_sub, qf_sub, qf_con (P := fun i a => s i a * h a), qf_add] at C; simp only [qf_sum, qf_mul, qf_one, M] at C
  --> C : 0 ≤ qf n (tri …) u - qf n (fun a b => Λ a * h a * dl a b) u + (∑ x ∈ rg m, y x * ∑ i ∈ rg n, 2 * (Λ i * h i * e x i) * u i - ((qf m T fun a => y a) + ∑ x ∈ rg n, Λ x * h x * ((∑ i ∈ rg m, e i x * y i) * ∑ i ∈ rg m, e i x * y i)))
  have D : qf n (fun a b => Λ a * h a * dl a b) u = ∑ c ∈ rg n, Λ c * h c * u c^2 := sc fun c l => by simp [dl, l]; /-> c : ℕ;  l : c < n  ⊢ u c * (Λ c * h c) * u c = Λ c * h c * u c ^ 2 -/ ring
  have E : ∑ i ∈ rg m, y i * ∑ c ∈ rg n, 2 * (Λ c * h c * e i c) * u c = ∑ c ∈ rg n, 2 * Λ c * h c * u c * ∑ i ∈ rg m, e i c * y i := by simp only [mul_sum]; rw [sum_comm]; /-> ⊢ ∑ y_1 ∈ rg n, ∑ x ∈ rg m, y x * (2 * (Λ y_1 * h y_1 * e x y_1) * u y_1) = ∑ x ∈ rg n, ∑ i ∈ rg m, 2 * Λ x * h x * u x * (e i x * y i) -/ sring
  rw [D, E] at C; simp only [← hh, sum_add_distrib, ← mul_sum] at A
  --> C : 0 ≤ … - ∑ c ∈ rg n, Λ c * h c * u c ^ 2 + (∑ c ∈ rg n, 2 * Λ c * h c * u c * ∑ i ∈ rg m, e i c * y i - …)
  --> A : ∑ x_1 ∈ rg n, Λ x_1 * ∫ (x : ℝ), (f x - ∑ i ∈ rg m, e i x_1 * y i) ^ 2 ∂io (x x_1) (x (x_1 + 1)) + ∑ x_1 ∈ rg n, ((u x_1 - f (x x_1)) ^ 2 + (f (x (x_1 + 1)) - u x_1) ^ 2) / (h x_1 / (2 * (κ - Λ x_1 * h x_1 ^ 2 / 8))) ≤ κ * ∑ i ∈ rg n, … + ∑ x ∈ rg n, Λ x * h x * (u x - ∑ i ∈ rg m, e i x * y i) ^ 2
  have F (z : ℕ → ℝ) : ∑ c ∈ rg n, Λ c * h c * (u c - z c)^2 = ∑ c ∈ rg n, Λ c * h c * u c^2 - ∑ c ∈ rg n, 2 * Λ c * h c * u c * z c + ∑ c ∈ rg n, Λ c * h c * (z c * z c) := by rw [← sum_sub_distrib, ← sum_add_distrib]; /-> ⊢ … = ∑ x ∈ rg n, (Λ x * h x * u x ^ 2 - 2 * Λ x * h x * u x * z x + Λ x * h x * (z x * z x)) -/ sring
  rw [F] at A; /-> A : … ≤ … + (∑ c ∈ rg n, Λ c * h c * u c ^ 2 - ∑ c ∈ rg n, 2 * Λ c * h c * u c * ∑ i ∈ rg m, e i c * y i + ∑ c ∈ rg n, Λ c * h c * ((∑ i ∈ rg m, e i c * y i) * ∑ i ∈ rg m, e i c * y i)) -/ linarith
theorem Mesh.pot {s e G Y : Mx} {h I lo hi sl : ℕ → ℝ} {g : ℝ → ℝ} (hh : ∀ c, h c = x (c+1) - x c) (gb : Bd g) (p : ∀ c < n, 0 < sl c)
  (hg : ∀ c < n, HI (io (x c) (x (c+1))) g (I c) ∧ ∀ t ∈ Set.Ioc (x c) (x (c+1)), lo c ≤ g t ∧ g t ≤ hi c)
  (P : PS m fun i j => G i j - 2 * Y i j - ∑ c ∈ rg n, (((I c + ((lo c + hi c) * I c - lo c * hi c * h c) / sl c) * e i c - 2 * (h c + I c / sl c) * ∑ l ∈ rg m, Y l i * s l c) * e j c + h c / sl c * ((∑ l ∈ rg m, Y l i * s l c) * ∑ l ∈ rg m, Y l j * s l c)))
  {f} (fb : Bd f) : ∫ t, g t * f t^2 ∂nu (x n) ≤ qf m G (mo (x n) (fun i => st n x (s i)) f) + RR (x n) m (fun i => st n x (s i)) (fun i => st n x (e i)) (st n x fun c => hi c + sl c) f := by
  have M (i) : mo (x n) (fun i => st n x (s i)) f i = _ := H.sf _ fb
  --> M : ∀ (i : ℕ), mo (x n) (fun i => st n x (s i)) f i = ∑ c ∈ rg n, s i c * ∫ (t : ℝ), f t ∂io (x c) (x (c + 1))
  rw [H.rr _ _ _ fb, H.sp (fun _ t => g t * f t^2) (by bd)]; generalize mo _ _ f = y at *
  --> y : ℕ → ℝ;  M : ∀ (i : ℕ), y i = ∑ c ∈ rg n, s i c * ∫ (t : ℝ), f t ∂io (x c) (x (c + 1))
  --> ⊢ ∑ c ∈ rg n, ∫ (t : ℝ), g t * f t ^ 2 ∂io (x c) (x (c + 1)) ≤ qf m G y + ∑ c ∈ rg n, (hi c + sl c) * ∫ (t : ℝ), (f t - ∑ i ∈ rg m, e i c * y i) ^ 2 ∂io (x c) (x (c + 1))
  have C := P y
  --> C : 0 ≤ qf m (fun i j => G i j - 2 * Y i j - ∑ c ∈ rg n, (((I c + ((lo c + hi c) * I c - lo c * hi c * h c) / sl c) * e i c - 2 * (h c + I c / sl c) * ∑ l ∈ rg m, Y l i * s l c) * e j c + h c / sl c * ((∑ l ∈ rg m, Y l i * s l c) * ∑ l ∈ rg m, Y l j * s l c))) y
  simp only [qf_sub, qf_sum, qf_add, qf_mul, qf_one] at C
  --> C : 0 ≤ qf m G y - 2 * qf m Y y - ∑ x ∈ rg n, ((∑ i ∈ rg m, ((I x + ((lo x + hi x) * I x - lo x * hi x * h x) / sl x) * e i x - 2 * (h x + I x / sl x) * ∑ l ∈ rg m, Y l i * s l x) * y i) * ∑ i ∈ rg m, e i x * y i + h x / sl x * ((∑ i ∈ rg m, (∑ l ∈ rg m, Y l i * s l x) * y i) * ∑ i ∈ rg m, (∑ l ∈ rg m, Y l i * s l x) * y i))
  have D : qf m Y y = ∑ c ∈ rg n, (∑ i ∈ rg m, (∑ l ∈ rg m, Y l i * s l c) * y i) * ∫ t, f t ∂io (x c) (x (c+1)) := by
    simp only [sum_mul]; rw [← c3, sum_comm]; /-> ⊢ qf m Y y = ∑ y_1 ∈ rg m, ∑ x_1 ∈ rg m, ∑ c ∈ rg n, Y y_1 x_1 * s y_1 c * y x_1 * … -/ exact sc fun i _ => sc fun j _ => by rw [M i]; simp only [sum_mul]; /-> i : ℕ;  x✝¹ : i < m;  j : ℕ;  x✝ : j < m  ⊢ ∑ i_1 ∈ rg n, (s i i_1 * ∫ (t : ℝ), f t ∂io (x i_1) (x (i_1 + 1))) * Y i j * y j = ∑ c ∈ rg n, Y i j * s i c * y j * … -/ exact sc fun _ _ => by ring
  rw [D, mul_sum, sub_sub, sub_nonneg] at C
  --> C : ∑ i ∈ rg n, 2 * ((∑ i_1 ∈ rg m, (∑ l ∈ rg m, Y l i_1 * s l i) * y i_1) * ∫ (t : ℝ), f t ∂io (x i) (x (i + 1))) + … ≤ qf m G y
  refine le_trans ?_ (add_le_add C le_rfl); rw [← sum_add_distrib, ← sum_add_distrib]; refine sle fun c l => ?_
  --> c : ℕ;  l : c < n
  --> ⊢ … ≤ 2 * ((∑ i ∈ rg m, (∑ l ∈ rg m, Y l i * s l c) * y i) * ∫ (t : ℝ), f t ∂io (x c) (x (c + 1))) + ((∑ i ∈ rg m, ((I c + ((lo c + hi c) * I c - lo c * hi c * h c) / sl c) * e i c - 2 * (h c + I c / sl c) * ∑ l ∈ rg m, Y l i * s l c) * y i) * ∑ i ∈ rg m, e i c * y i + h c / sl c * ((∑ i ∈ rg m, (∑ l ∈ rg m, Y l i * s l c) * y i) * ∑ i ∈ rg m, (∑ l ∈ rg m, Y l i * s l c) * y i)) + …
  simp only [sub_mul _ _ (y _), sum_sub_distrib, mul_assoc _ _ (y _), ← mul_sum]
  --> ⊢ … ≤ … + ((… * ∑ i ∈ rg m, e i c * y i - 2 * (h c + I c / sl c) * …) * ∑ i ∈ rg m, e i c * y i + h c / sl c * ((∑ i ∈ rg m, (∑ l ∈ rg m, Y l i * s l c) * y i) * ∑ i ∈ rg m, (∑ l ∈ rg m, Y l i * s l c) * y i)) + …
  generalize ∑ i ∈ rg m, e i c * y i = φ
  --> φ : ℝ
  --> ⊢ … ≤ … + ((… * φ - …) * φ + …) + (hi c + sl c) * ∫ (t : ℝ), (f t - φ) ^ 2 ∂io (x c) (x (c + 1))
  generalize ∑ i ∈ rg m, (∑ l ∈ rg m, Y l i * s l c) * y i = σ
  --> σ : ℝ  ⊢ … ≤ 2 * (σ * …) + ((… - 2 * (h c + I c / sl c) * σ) * φ + h c / sl c * (σ * σ)) + …
  refine ((gb.mul fb.sq).i.hi.leo (((((fb.sub (.const φ)).sq.i.hi.mul (hi c + sl c)).add (fb.i.hi.mul (2*σ))).add ((hg c l).1.mul (φ^2 + ((lo c + hi c)*φ^2 - 2*φ*σ)/sl c))).add (ioc (H.2.2 c l).le ((σ^2 - lo c*hi c*φ^2)/sl c - 2*σ*φ))) fun t k => ?_).trans_eq (by rw [hh]; /-> ⊢ (hi c + sl c) * ∫ (x : ℝ), (f x - φ) ^ 2 ∂io (x c) (x (c + 1)) + 2 * σ * ∫ (x : ℝ), f x ∂io (x c) (x (c + 1)) + (φ ^ 2 + ((lo c + hi c) * φ ^ 2 - 2 * φ * σ) / sl c) * I c + (x (c + 1) - x c) * ((σ ^ 2 - lo c * hi c * φ ^ 2) / sl c - 2 * σ * φ) = … + (((I c + ((lo c + hi c) * I c - lo c * hi c * (x (c + 1) - x c)) / sl c) * φ - 2 * (x (c + 1) - x c + I c / sl c) * σ) * φ + (x (c + 1) - x c) / sl c * (σ * σ)) + … -/ ring)
  --> t : ℝ;  k : t ∈ Set.Ioc (x c) (x (c + 1))
  --> ⊢ g t * f t ^ 2 ≤ (hi c + sl c) * (f t - φ) ^ 2 + 2 * σ * f t + (φ ^ 2 + ((lo c + hi c) * φ ^ 2 - 2 * φ * σ) / sl c) * g t + ((σ ^ 2 - lo c * hi c * φ ^ 2) / sl c - 2 * σ * φ)
  have a := sub_nonneg.2 ((hg c l).2 t k).1; have b := sub_nonneg.2 ((hg c l).2 t k).2; have := p c l
  --> a : 0 ≤ g t - lo c;  b : 0 ≤ hi c - g t;  this : 0 < sl c
  refine (le_add_of_nonneg_right (by positivity : 0 ≤ (hi c - g t) * (f t - φ)^2 + ((sl c * (f t - φ) - (g t * φ - σ))^2 + (g t - lo c) * (hi c - g t) * φ^2) / sl c)).trans_eq ?_
  --> ⊢ g t * f t ^ 2 + ((hi c - g t) * (f t - φ) ^ 2 + ((sl c * (f t - φ) - (g t * φ - σ)) ^ 2 + (g t - lo c) * (hi c - g t) * φ ^ 2) / sl c) = …
  field_simp; /-> ⊢ g t * f t ^ 2 * sl c + ((hi c - g t) * (f t - φ) ^ 2 * sl c + (((f t - φ) * sl c - (g t * φ - σ)) ^ 2 + (hi c - g t) * φ ^ 2 * (g t - lo c))) = sl c * ((f t - φ) ^ 2 * (hi c + sl c) + f t * σ * 2) + g t * φ * (φ * sl c + (φ * (lo c + hi c) - σ * 2)) + (σ ^ 2 - hi c * φ ^ 2 * lo c - φ * sl c * σ * 2) -/ ring
end
lemma czp (d i) : 0 ≤ cz d i := by unfold cz ZN; /-> ⊢ 0 ≤ if d = 2 then if i = 0 then 5 else if i = 1 then 4 else 1 else 1 -/ positivity
lemma ggb (d) {a : ℝ} (h : 0 < a) : Bd (gg d a) := Bd.sum fun _ => (Bd.const _).mul (bdg (by fun_prop) h.le)
lemma ggc (d) {a l r : ℝ} (h : 0 < a) (k : l < r) : HI (io l r) (gg d a) (∑ i ∈ rg (cn d), cz d i * (GI a (r - cp d i) - GI a (l - cp d i))) ∧ ∀ t ∈ Set.Ioc l r,
    ∑ i ∈ rg (cn d), cz d i * Real.exp (-a * max (r - cp d i) (cp d i - l)^2) ≤ gg d a t ∧ gg d a t ≤ ∑ i ∈ rg (cn d), cz d i * Real.exp (-a * max 0 (max (l - cp d i) (cp d i - r))^2) := by
  refine ⟨HI.lin _ fun i _ => ftc k.le (GId h _) (by fun_prop), fun t ⟨u, v⟩ => ⟨?_, ?_⟩⟩ <;> refine sle fun i _ => mul_le_mul_of_nonneg_left (Real.exp_le_exp.2 (mul_le_mul_of_nonpos_left ?_ (by linarith))) (czp ..) <;> rw [← sq_abs (t - _)] <;> refine pow_le_pow_left₀ (by positivity) ?_ 2 <;> grind

end
end
section
open MeasureTheory Finset
set_option maxHeartbeats 1000000
noncomputable section
def KF (n m : ℕ) (A B c : Mx) : ℝ := ∑ i ∈ rg n, ∑ a ∈ rg m, ∑ j ∈ rg n, ∑ b ∈ rg m, c i a * (A i j * B a b) * c j b
def kr (m : ℕ) (A B : Mx) : Mx := fun u v => A (u/m) (v/m) * B (u%m) (v%m)
def De (n : ℕ) (A : Mx) (p : ℕ) (v : Mx) := ∀ i < n, ∀ j < n, A i j = ∑ l ∈ rg p, v l i * v l j
def SP' (n : ℕ) (A : Mx) := PS n A ∧ Sy n A
lemma SP'.de {n A} (h : SP' n A) : ∃ p v, De n A p v := h.1.dec h.2
lemma dede (n) : De n dl n dl := fun i a j _ => by simp [dl, a]; simp [eq_comm]; /-> ⊢ n ≤ j → ¬i = j -/ omega
section
variable {n m p : ℕ} {A B c v : Mx}
lemma KFf : qf (n*m) (kr m A B) (fun u => c (u/m) (u%m)) = KF n m A B c := by rw [KF, ← flat']; /-> ⊢ … = ∑ u ∈ rg (n * m), ∑ j ∈ rg n, ∑ b ∈ rg m, c (u / m) (u % m) * (A (u / m) j * B (u % m) b) * c j b -/ exact sc fun _ _ => by rw [← flat']; /-> x✝ : x✝¹ < n * m  ⊢ ∑ j ∈ rg (n * m), (fun u => c (u / m) (u % m)) x✝¹ * kr m A B x✝¹ j * (fun u => c (u / m) (u % m)) j = ∑ u ∈ rg (n * m), c (x✝¹ / m) (x✝¹ % m) * (A (x✝¹ / m) (u / m) * B (x✝¹ % m) (u % m)) * c (u / m) (u % m) -/ rfl
lemma KFd (h : De m B p v) : KF n m A B c = ∑ l ∈ rg p, qf n A fun i => ∑ a ∈ rg m, v l a * c i a := by
  simp only [qf]; rw [← c3]; refine sc fun i _ => ?_; rw [sum_comm]; refine sc fun j _ => ?_
  --> i : ℕ;  x✝¹ : i < n;  j : ℕ;  x✝ : j < n
  --> ⊢ ∑ x ∈ rg m, ∑ b ∈ rg m, c i x * (A i j * B x b) * c j b = ∑ c_1 ∈ rg p, (∑ a ∈ rg m, v c_1 a * c i a) * A i j * ∑ a ∈ rg m, v c_1 a * c j a
  simp only [sum_mul]; simp only [mul_sum]; rw [← c3 (rg m) (rg m) (rg p)]; /-> ⊢ … = ∑ a ∈ rg m, ∑ b ∈ rg m, ∑ c_1 ∈ rg p, v c_1 a * c i a * A i j * (v c_1 b * c j b) -/ exact sc fun a x => sc fun b y => by simp only [h a x b y, mul_sum, sum_mul]; /-> a : ℕ;  x : a < m;  b : ℕ;  y : b < m  ⊢ ∑ i_1 ∈ rg p, c i a * (A i j * (v i_1 a * v i_1 b)) * c j b = … -/ exact sc fun _ _ => by ring
lemma KF1 : KF n m A dl c = ∑ a ∈ rg m, qf n A (c · a) := by rw [KFd (dede m)]; /-> ⊢ (∑ l ∈ rg m, qf n A fun i => ∑ a ∈ rg m, dl l a * c i a) = ∑ a ∈ rg m, qf n A fun x => c x a -/ exact sc fun a h => by simp only [sdl h]
lemma KFx : KF n m A B c = KF m n B A fun a i => c i a := by simp only [KF]; rw [sum_comm]; refine sc fun _ _ => sc fun _ _ => ?_; rw [sum_comm]; /-> x✝² : x✝³ < m;  x✝ : x✝¹ < n  ⊢ ∑ y ∈ rg m, ∑ x ∈ rg n, c x✝¹ x✝³ * (A x✝¹ x * B x✝³ y) * c x y = ∑ x ∈ rg m, ∑ x_1 ∈ rg n, c x✝¹ x✝³ * (B x✝³ x * A x✝¹ x_1) * c x_1 x -/ sring
lemma KFl {k C} : KF n m A (fun a b => k * B a b - C a b) c = k * KF n m A B c - KF n m A C c := by simp only [KF, mul_sum, ← sum_sub_distrib]; /-> ⊢ ∑ x ∈ rg n, ∑ x_1 ∈ rg m, ∑ x_2 ∈ rg n, ∑ x_3 ∈ rg m, c x x_1 * (A x x_2 * (k * B x_1 x_3 - C x_1 x_3)) * c x_2 x_3 = ∑ x ∈ rg n, ∑ x_1 ∈ rg m, ∑ x_2 ∈ rg n, ∑ x_3 ∈ rg m, (k * (c x x_1 * (A x x_2 * B x_1 x_3) * c x_2 x_3) - c x x_1 * (A x x_2 * C x_1 x_3) * c x_2 x_3) -/ sring
lemma KFp (a : PS n A) (b : SP' m B) : 0 ≤ KF n m A B c := by obtain ⟨p,v,h⟩ := b.de; rw [KFd h]; /-> p : ℕ;  v : Mx;  h : De m B p v  ⊢ 0 ≤ ∑ l ∈ rg p, qf n A fun i => ∑ a ∈ rg m, v l a * c i a -/ exact sum_nonneg fun _ _ => a _
lemma lcm' (u v : ℕ → ℝ) (c : Mx) : ∑ i ∈ rg n, u i * ∑ a ∈ rg m, v a * c i a = ∑ a ∈ rg m, v a * ∑ i ∈ rg n, u i * c i a := by simp only [mul_sum]; rw [sum_comm]; /-> ⊢ ∑ y ∈ rg m, ∑ x ∈ rg n, u x * (v y * c x y) = ∑ x ∈ rg m, ∑ i ∈ rg n, v x * (u i * c i x) -/ sring
lemma KFc {q C} {P R : Mx} (b : SP' m B) (h : PS n fun i j => A i j - R i j - ∑ a ∈ rg q, P a i * ∑ b ∈ rg q, C a b * P b j) : KF q m C B (fun a z => ∑ i ∈ rg n, P a i * c i z) + KF n m R B c ≤ KF n m A B c := by
  obtain ⟨p,v,d⟩ := b.de; simp only [KFd d, ← sum_add_distrib]; refine sle fun l _ => ?_
  --> p : ℕ;  v : Mx;  d : De m B p v;  l : ℕ;  x✝ : l < p
  --> ⊢ ((qf q C fun i => ∑ a ∈ rg m, v l a * ∑ i_1 ∈ rg n, P i i_1 * c i_1 a) + qf n R fun i => ∑ a ∈ rg m, v l a * c i a) ≤ qf n A fun i => ∑ a ∈ rg m, v l a * c i a
  have := h fun i => ∑ a ∈ rg m, v l a * c i a
  --> this : 0 ≤ qf n (fun i j => A i j - R i j - ∑ a ∈ rg q, P a i * ∑ b ∈ rg q, C a b * P b j) fun i => ∑ a ∈ rg m, v l a * c i a
  rw [qf_sub, qf_sub, qf_con] at this; simp only [lcm' (P _)] at this; /-> this : 0 ≤ ((qf n A fun i => ∑ a ∈ rg m, v l a * c i a) - qf n R fun i => ∑ a ∈ rg m, v l a * c i a) - qf q C fun a => ∑ a_1 ∈ rg m, v l a_1 * ∑ i ∈ rg n, P a i * c i a_1 -/ linarith
lemma KFn : KF n m (fun i j => -A i j) B c = -KF n m A B c := by simp [KF]
end
theorem comp2 {n m q K : ℕ} {T Tz P Th Mh : Mx} {G Gz Gh R : ℕ → Mx} {w γ : ℕ → ℝ} {lam} (hl : 0 ≤ lam) (hw : ∀ k < K, 0 ≤ w k) (tz : SP' m Tz)
  (gz : ∀ k < K, SP' m (Gz k) ∧ PS m fun a b => γ k * dl a b - Gz k a b)
  (r : ∀ k < K, PS n (R k) ∧ PS n fun i j => -G k i j - -R k i j - ∑ a ∈ rg q, P a i * ∑ b ∈ rg q, -Gh k a b * P b j)
  (t : PS n fun i j => T i j - (∑ k ∈ rg K, w k * γ k * R k i j) - ∑ a ∈ rg q, P a i * ∑ b ∈ rg q, Th a b * P b j)
  (o : PS n fun i j => dl i j - 0 - ∑ a ∈ rg q, P a i * ∑ b ∈ rg q, Mh a b * P b j) (c : Mx) :
  qf (q*m) (fun u v => kr m Th dl u v + kr m Mh Tz u v + lam * kr m Mh dl u v - ∑ k ∈ rg K, w k * kr m (Gh k) (Gz k) u v) (fun u => ∑ i ∈ rg n, P (u/m) i * c i (u%m)) ≤ KF n m T dl c + KF n m dl Tz c + lam * KF n m dl dl c - ∑ k ∈ rg K, w k * KF n m (G k) (Gz k) c := by
  have d : SP' m dl := ⟨fun x => by rw [qf_dl]; positivity, fun _ _ _ _ => by simp [dl, eq_comm]⟩
  simp only [qf_sub, qf_add, qf_mul, qf_sum, KFf (c := fun a z => ∑ i ∈ rg n, P a i * c i z)]
  --> ⊢ ((((KF q m Th dl fun a z => ∑ i ∈ rg n, P a i * c i z) + KF q m Mh Tz fun a z => ∑ i ∈ rg n, P a i * c i z) + lam * KF q m Mh dl fun a z => ∑ i ∈ rg n, P a i * c i z) - ∑ x ∈ rg K, w x * KF q m (Gh x) (Gz x) fun a z => ∑ i ∈ rg n, P a i * c i z) ≤ …
  have a := KFc (c := c) d t; have b := KFc (c := c) tz o; have e := mul_le_mul_of_nonneg_left (KFc (c := c) d o) hl
  --> a : (KF q m Th dl fun a z => ∑ i ∈ rg n, P a i * c i z) + KF n m (fun i j => ∑ k ∈ rg K, w k * γ k * R k i j) dl c ≤ KF n m T dl c
  --> b : (KF q m Mh Tz fun a z => ∑ i ∈ rg n, P a i * c i z) + KF n m (fun i j => 0) Tz c ≤ KF n m dl Tz c
  --> e : lam * ((KF q m Mh dl fun a z => ∑ i ∈ rg n, P a i * c i z) + KF n m (fun i j => 0) dl c) ≤ lam * KF n m dl dl c
  have z (B) : KF n m (fun _ _ => 0) B c = 0 := by simp [KF]
  --> z : ∀ (B : Mx), KF n m (fun x x_1 => 0) B c = 0
  rw [z] at b e
  --> b : (KF q m Mh Tz fun a z => ∑ i ∈ rg n, P a i * c i z) + 0 ≤ KF n m dl Tz c
  --> e : lam * ((KF q m Mh dl fun a z => ∑ i ∈ rg n, P a i * c i z) + 0) ≤ lam * KF n m dl dl c
  have : ∑ k ∈ rg K, w k * KF n m (G k) (Gz k) c ≤ ∑ k ∈ rg K, w k * KF q m (Gh k) (Gz k) (fun a z => ∑ i ∈ rg n, P a i * c i z) + KF n m (fun i j => ∑ k ∈ rg K, w k * γ k * R k i j) dl c := by
    simp only [KF1, qf_sum, qf_mul]; rw [sum_comm, ← sum_add_distrib]; refine sle fun k h => ?_
    --> k : ℕ;  h : k < K
    --> ⊢ w k * KF n m (G k) (Gz k) c ≤ (w k * …) + ∑ x ∈ rg m, w k * γ k * qf n (R k) fun x_1 => c x_1 x
    have a := KFc (c := c) (gz k h).1 (r k h).2; simp only [KFn] at a
    --> a : (-KF q m (Gh k) (Gz k) fun a z => ∑ i ∈ rg n, P a i * c i z) + -KF n m (R k) (Gz k) c ≤ -KF n m (G k) (Gz k) c
    have b := KFp (c := c) (r k h).1 ⟨(gz k h).2, fun i a j b => by simp only [d.2 i a j b, (gz k h).1.2 i a j b]⟩
    --> b : 0 ≤ KF n m (R k) (fun a b => γ k * dl a b - Gz k a b) c
    rw [KFl, KF1] at b; rw [← mul_sum]; /-> b : 0 ≤ (γ k * ∑ a ∈ rg m, qf n (R k) fun x => c x a) - KF n m (R k) (Gz k) c  ⊢ w k * KF n m (G k) (Gz k) c ≤ … + w k * γ k * ∑ i ∈ rg m, qf n (R k) fun x => c x i -/ nlinarith [hw k h]
  linarith
structure Dir where
  L : ℝ
  m : ℕ
  s : ℕ → ℝ → ℝ
  e : ℕ → ℝ → ℝ
  sb : ∀ i, Bd (s i)
  eb : ∀ i, Bd (e i)
  bes : ∀ f, Bd f → ∑ i ∈ rg m, mo L s f i^2 ≤ ∫ t, f t^2 ∂nu L
def Dir.R (D : Dir) (ρ f : ℝ → ℝ) := RR D.L D.m D.s D.e ρ f
macro_rules | `(tactic| bd) => `(tactic| (with_reducible refine Bd.comp (Dir.sb _ _) ?_); fun_prop)
macro_rules | `(tactic| bd) => `(tactic| (with_reducible refine Bd.comp (Dir.eb _ _) ?_); fun_prop)
macro_rules | `(tactic| bd) => `(tactic| (first | unfold Dir.R | unfold RR | unfold mo); bd)
def Bes (L : ℝ) (p : ℕ) (u : ℕ → ℝ → ℝ) (γ : ℝ) := ∀ f, Bd f → ∑ i ∈ rg p, (∫ t, u i t * f t ∂nu L)^2 ≤ γ * ∫ t, f t^2 ∂nu L
structure Pot (D : Dir) (g ρ : ℝ → ℝ) (G : Mx) (γ : ℝ) : Prop where
  gb : Bd g
  rb : Bd ρ
  gp : ∀ t, 0 ≤ g t
  rp : ∀ t, 0 ≤ ρ t
  yp : 0 ≤ γ
  sp : SP' D.m G
  le : PS D.m fun a b => γ * dl a b - G a b
  ineq : ∀ f, Bd f → ∫ t, g t * f t^2 ∂nu D.L ≤ qf D.m G (mo D.L D.s f) + D.R ρ f
lemma Pot.ex {D g ρ G γ} (P : Pot D g ρ G γ) : ∃ (p : ℕ) (v : Mx) (u : ℕ → ℝ → ℝ), De D.m G p v ∧ (∀ i, Bd (u i)) ∧ (∀ l f, Bd f → ∫ t, u l t * f t ∂nu D.L = ∑ i ∈ rg D.m, v l i * ∫ t, D.s i t * f t ∂nu D.L) ∧ Bes D.L p u γ ∧ ∀ f, Bd f → ∫ t, g t * f t^2 ∂nu D.L ≤ ∑ l ∈ rg p, (∫ t, u l t * f t ∂nu D.L)^2 + D.R ρ f := by
  obtain ⟨p,v,d⟩ := P.sp.de
  --> p : ℕ;  v : Mx;  d : De D.m G p v
  refine ⟨p, v, fun l t => ∑ i ∈ rg D.m, v l i * D.s i t, d, fun _ => by bd, fun l f b => ilc D.sb b _, fun f b => ?_, fun f b => ?_⟩ <;> simp only [ilc D.sb b] <;> rw [← qf_dec d]
  --> f : ℝ → ℝ;  b : Bd f
  --> ⊢ (qf D.m G fun i => ∫ (x : ℝ), D.s i x * f x ∂nu D.L) ≤ γ * ∫ (t : ℝ), f t ^ 2 ∂nu D.L
  · have := P.le (mo D.L D.s f); rw [qf_sub, qf_mul, qf_dl, sub_nonneg] at this
    --> this : qf D.m G (mo D.L D.s f) ≤ γ * ∑ i ∈ rg D.m, mo D.L D.s f i ^ 2
    exact this.trans (mul_le_mul_of_nonneg_left (D.bes f b) P.yp)
  --> f : ℝ → ℝ;  b : Bd f
  --> ⊢ ∫ (t : ℝ), g t * f t ^ 2 ∂nu D.L ≤ (qf D.m G fun i => ∫ (x : ℝ), D.s i x * f x ∂nu D.L) + D.R ρ f
  · exact P.ineq f b
lemma mswap (L M : ℝ) {u v : ℝ → ℝ} (F : ℝ → ℝ → ℝ) (a : Bd u) (b : Bd v) (c : Bd2 F := by bd) : ∫ x, u x * ∫ y, v y * F x y ∂nu M ∂nu L = ∫ y, v y * ∫ x, u x * F x y ∂nu L ∂nu M := by
  simp only [← integral_const_mul]; rw [iswap _ _ _ (by bd)]; /-> ⊢ ∫ (y : ℝ), ∫ (x : ℝ), u x * (v y * F x y) ∂nu L ∂nu M = ∫ (y : ℝ), ∫ (a : ℝ), v y * (u a * F a y) ∂nu L ∂nu M -/ exact ic fun _ => ic fun _ => by ring
lemma Rcom (D : Dir) {L p u γ ρ} (B : Bes L p u γ) (ub : ∀ i, Bd (u i)) (rb : Bd ρ) (rp : ∀ t, 0 ≤ ρ t) (F : ℝ → ℝ → ℝ) (b : Bd2 F := by bd) : ∑ l ∈ rg p, D.R ρ (fun x => ∫ y, u l y * F x y ∂nu L) ≤ γ * ∫ y, D.R ρ (F · y) ∂nu L := by
  unfold Dir.R RR; rw [iswap _ _ _ (by bd), ← isum (by intro; bd), ← integral_const_mul]
  --> ⊢ ∫ (x : ℝ), ∑ i ∈ rg p, ρ x * ((fun x => ∫ (y : ℝ), u i y * F x y ∂nu L) x - ∑ i_1 ∈ rg D.m, D.e i_1 x * mo D.L D.s (fun x => ∫ (y : ℝ), u i y * F x y ∂nu L) i_1) ^ 2 ∂nu D.L ≤ ∫ (a : ℝ), γ * ∫ (x : ℝ), ρ a * ((fun x_1 => F x_1 x) a - ∑ i ∈ rg D.m, D.e i a * mo D.L D.s (fun x_1 => F x_1 x) i) ^ 2 ∂nu L ∂nu D.L
  refine imono _ fun x => ?_
  --> x : ℝ
  --> ⊢ … ≤ γ * ∫ (x_1 : ℝ), ρ x * ((fun x => F x x_1) x - ∑ i ∈ rg D.m, D.e i x * mo D.L D.s (fun x => F x x_1) i) ^ 2 ∂nu L
  rw [integral_const_mul, ← mul_sum, mul_left_comm]; refine mul_le_mul_of_nonneg_left (le_of_eq_of_le (sc fun l _ => ?_) (B _ (by bd))) (rp x)
  --> l : ℕ;  x✝ : l < p
  --> ⊢ ((fun x => ∫ (y : ℝ), u l y * F x y ∂nu L) x - ∑ i ∈ rg D.m, D.e i x * mo D.L D.s (fun x => ∫ (y : ℝ), u l y * F x y ∂nu L) i) ^ 2 = (∫ (t : ℝ), u l t * ((fun x => F x t) x - ∑ i ∈ rg D.m, D.e i x * mo D.L D.s (fun x => F x t) i) ∂nu L) ^ 2
  simp only [mo, mswap D.L L F (D.sb _) (ub l), mul_sub, mul_sum, mul_left_comm (u l _) (D.e _ _)]; /-> ⊢ (∫ (y : ℝ), u l y * F x y ∂nu L - ∑ x_1 ∈ rg D.m, D.e x_1 x * ∫ (y : ℝ), u l y * ∫ (x : ℝ), D.s x_1 x * F x y ∂nu D.L ∂nu L) ^ 2 = (∫ (t : ℝ), u l t * F x t - ∑ x_1 ∈ rg D.m, D.e x_1 x * (u l t * ∫ (t_1 : ℝ), D.s x_1 t_1 * F t_1 t ∂nu D.L) ∂nu L) ^ 2 -/ ilin
def C3 (X Y Z : Dir) (F : ℝ → ℝ → ℝ → ℝ) (i j k : ℕ) : ℝ := ∫ x, X.s i x * ∫ y, Y.s j y * ∫ z, Z.s k z * F x y z ∂nu Z.L ∂nu Y.L ∂nu X.L
def RZ (X Y Z : Dir) (ρ : ℝ → ℝ) (F : ℝ → ℝ → ℝ → ℝ) := ∫ x, ∫ y, Z.R ρ (F x y) ∂nu Y.L ∂nu X.L
def I3 (X Y Z : Dir) (F : ℝ → ℝ → ℝ → ℝ) := ∫ x, ∫ y, ∫ z, F x y z ∂nu Z.L ∂nu Y.L ∂nu X.L
section
variable {X Y Z : Dir} {F : ℝ → ℝ → ℝ → ℝ} (b : Bd3 F)
include b
lemma pot3 {g0 g1 g2 r0 r1 r2 G0 G1 G2 y0 y1 y2} (P0 : Pot X g0 r0 G0 y0) (P1 : Pot Y g1 r1 G1 y1) (P2 : Pot Z g2 r2 G2 y2) (l0 : ∀ t, g0 t ≤ 1) (l1 : ∀ t, g1 t ≤ 1) :
  I3 X Y Z (fun x y z => g0 x * (g1 y * (g2 z * F x y z^2))) ≤ KF (X.m*Y.m) Z.m (kr Y.m G0 G1) G2 (fun u => C3 X Y Z F (u/Y.m) (u%Y.m)) + RZ X Y Z r2 F + y2 * RZ X Z Y r1 (fun x z y => F x y z) + y2 * y1 * RZ Y Z X r0 fun y z x => F x y z := by
  obtain ⟨p,v,u,d2,ub,ue,B2,I2⟩ := P2.ex; obtain ⟨q,v',t,d1,tb,te,B1,I1⟩ := P1.ex
  --> p : ℕ;  v : Mx;  u : ℕ → ℝ → ℝ;  d2 : De Z.m G2 p v;  ub : ∀ (i : ℕ), Bd (u i)
  --> ue : ∀ (l : ℕ) (f : ℝ → ℝ), Bd f → ∫ (t : ℝ), u l t * f t ∂nu Z.L = ∑ i ∈ rg Z.m, v l i * ∫ (t : ℝ), Z.s i t * f t ∂nu Z.L
  --> B2 : Bes Z.L p u y2
  --> I2 : ∀ (f : ℝ → ℝ), Bd f → ∫ (t : ℝ), g2 t * f t ^ 2 ∂nu Z.L ≤ ∑ l ∈ rg p, (∫ (t : ℝ), u l t * f t ∂nu Z.L) ^ 2 + Z.R r2 f
  --> q : ℕ;  v' : Mx;  t : ℕ → ℝ → ℝ;  d1 : De Y.m G1 q v';  tb : ∀ (i : ℕ), Bd (t i)
  --> te : ∀ (l : ℕ) (f : ℝ → ℝ), Bd f → ∫ (t_1 : ℝ), t l t_1 * f t_1 ∂nu Y.L = ∑ i ∈ rg Y.m, v' l i * ∫ (t : ℝ), Y.s i t * f t ∂nu Y.L
  --> B1 : Bes Y.L q t y1
  --> I1 : ∀ (f : ℝ → ℝ), Bd f → ∫ (t : ℝ), g1 t * f t ^ 2 ∂nu Y.L ≤ ∑ l ∈ rg q, (∫ (t_1 : ℝ), t l t_1 * f t_1 ∂nu Y.L) ^ 2 + Y.R r1 f
  have := P0.gb; have := P1.gb; have := P2.gb; have := P0.rb; have := P1.rb; have := P2.rb
  --> this✝⁴ : Bd g0;  this✝³ : Bd g1;  this✝² : Bd g2;  this✝¹ : Bd r0;  this✝ : Bd r1;  this : Bd r2
  have rp {D g ρ G γ} (P : Pot D g ρ G γ) (f) : 0 ≤ D.R ρ f := integral_nonneg fun t => mul_nonneg (P.rp t) (sq_nonneg _)
  have wk {g a s r : ℝ} (_ : 0 ≤ g) (_ : g ≤ 1) (_ : 0 ≤ r) (_ : a ≤ s + r) : g * a ≤ g * s + r := by nlinarith
  obtain ⟨A, hA, Ab⟩ : ∃ A : ℕ → ℝ → ℝ → ℝ, (∀ l x y, ∫ z, u l z * F x y z ∂nu Z.L = A l x y) ∧ ∀ l, Bd2 (A l) := ⟨_, fun _ _ _ => rfl, fun l => by bd⟩
  obtain ⟨B, hB, Bb⟩ : ∃ B : ℕ → ℕ → ℝ → ℝ, (∀ l k x, ∫ y, t k y * A l x y ∂nu Y.L = B l k x) ∧ ∀ l k, Bd (B l k) := ⟨_, fun _ _ _ => rfl, fun l k => by bd⟩
  have s1 (x) : ∫ y, g1 y * ∫ z, g2 z * F x y z^2 ∂nu Z.L ∂nu Y.L ≤ ∑ l ∈ rg p, ∑ k ∈ rg q, B l k x^2 + (∫ y, Z.R r2 (F x y) ∂nu Y.L + y2 * ∫ z, Y.R r1 (F x · z) ∂nu Z.L) := by
    have a := imono (nu Y.L) fun y => wk (P1.gp y) (l1 y) (rp P2 _) (I2 (F x y) (by bd))
    --> a : ∫ (x_1 : ℝ), g1 x_1 * ∫ (t : ℝ), g2 t * F x x_1 t ^ 2 ∂nu Z.L ∂nu Y.L ≤ ∫ (x_1 : ℝ), g1 x_1 * ∑ l ∈ rg p, (∫ (t : ℝ), u l t * F x x_1 t ∂nu Z.L) ^ 2 + Z.R r2 (F x x_1) ∂nu Y.L
    have c := sle (n := p) fun l _ => I1 (A l x) (by bd)
    --> c : ∑ i ∈ rg p, ∫ (t : ℝ), g1 t * A i x t ^ 2 ∂nu Y.L ≤ ∑ i ∈ rg p, (∑ l ∈ rg q, (∫ (t_1 : ℝ), t l t_1 * A i x t_1 ∂nu Y.L) ^ 2 + Y.R r1 (A i x))
    have d := Rcom Y B2 ub P1.rb P1.rp (F x)
    --> d : (∑ l ∈ rg p, Y.R r1 fun x_1 => ∫ (y : ℝ), u l y * F x x_1 y ∂nu Z.L) ≤ y2 * ∫ (y : ℝ), Y.R r1 fun x_1 => F x x_1 y ∂nu Z.L
    simp only [hA, hB, mul_sum, sum_add_distrib] at a c d; ilin at a; /-> c : … ≤ ∑ x_1 ∈ rg p, ∑ x_2 ∈ rg q, B x_1 x_2 x ^ 2 + ∑ x_1 ∈ rg p, Y.R r1 (A x_1 x);  d : (∑ x_1 ∈ rg p, Y.R r1 fun x_2 => A x_1 x x_2) ≤ y2 * ∫ (y : ℝ), Y.R r1 fun x_1 => F x x_1 y ∂nu Z.L;  a : … ≤ ∑ i ∈ rg p, ∫ (x_1 : ℝ), g1 x_1 * A i x x_1 ^ 2 ∂nu Y.L + ∫ (x_1 : ℝ), Z.R r2 (F x x_1) ∂nu Y.L -/ linarith
  have a := imono (nu X.L) fun x => wk (P0.gp x) (l0 x) (add_nonneg (integral_nonneg fun _ => rp P2 _) (mul_nonneg P2.yp (integral_nonneg fun _ => rp P1 _))) (s1 x)
  --> a : ∫ (x : ℝ), g0 x * ∫ (y : ℝ), g1 y * ∫ (z : ℝ), g2 z * F x y z ^ 2 ∂nu Z.L ∂nu Y.L ∂nu X.L ≤ ∫ (x : ℝ), g0 x * ∑ l ∈ rg p, ∑ k ∈ rg q, B l k x ^ 2 + (∫ (x_1 : ℝ), Z.R r2 (F x x_1) ∂nu Y.L + y2 * ∫ (x_1 : ℝ), Y.R r1 fun x_2 => F x x_2 x_1 ∂nu Z.L) ∂nu X.L
  have c := sle (n := p) fun l _ => sle (n := q) fun k _ => P0.ineq (B l k) (Bb l k)
  --> c : ∑ i ∈ rg p, ∑ i_1 ∈ rg q, ∫ (t : ℝ), g0 t * B i i_1 t ^ 2 ∂nu X.L ≤ ∑ i ∈ rg p, ∑ i_1 ∈ rg q, (qf X.m G0 (mo X.L X.s (B i i_1)) + X.R r0 (B i i_1))
  have d := sle (n := p) fun l _ => Rcom X B1 tb P0.rb P0.rp (A l)
  --> d : (∑ i ∈ rg p, ∑ l ∈ rg q, X.R r0 fun x => ∫ (y : ℝ), t l y * A i x y ∂nu Y.L) ≤ ∑ i ∈ rg p, y1 * ∫ (y : ℝ), X.R r0 fun x => A i x y ∂nu Y.L
  have e := imono (nu Y.L) fun y => Rcom X B2 ub P0.rb P0.rp (fun x z => F x y z)
  --> e : ∫ (x : ℝ), ∑ l ∈ rg p, X.R r0 fun x_1 => ∫ (y : ℝ), u l y * F x_1 x y ∂nu Z.L ∂nu Y.L ≤ ∫ (x : ℝ), y2 * ∫ (y : ℝ), X.R r0 fun x_1 => F x_1 x y ∂nu Z.L ∂nu Y.L
  simp only [hA, hB, mul_sum, sum_add_distrib] at a c d e; ilin at a e; rw [← mul_sum] at d
  --> c : … ≤ ∑ x ∈ rg p, ∑ x_1 ∈ rg q, qf X.m G0 (mo X.L X.s (B x x_1)) + ∑ x ∈ rg p, ∑ x_1 ∈ rg q, X.R r0 (B x x_1)
  --> d : (∑ x ∈ rg p, ∑ x_1 ∈ rg q, X.R r0 fun x_2 => B x x_1 x_2) ≤ y1 * ∑ i ∈ rg p, …
  --> a : … ≤ ∑ x ∈ rg p, ∑ i ∈ rg q, ∫ (x_1 : ℝ), g0 x_1 * B x i x_1 ^ 2 ∂nu X.L + (∫ (x : ℝ), … ∂nu X.L + y2 * ∫ (a : ℝ), ∫ (x : ℝ), Y.R r1 fun x_1 => F a x_1 x ∂nu Z.L ∂nu X.L)
  --> e : ∑ i ∈ rg p, ∫ (x : ℝ), X.R r0 fun x_1 => A i x_1 x ∂nu Y.L ≤ y2 * ∫ (a : ℝ), ∫ (y : ℝ), X.R r0 fun x => F x a y ∂nu Z.L ∂nu Y.L
  have k : KF (X.m*Y.m) Z.m (kr Y.m G0 G1) G2 (fun u => C3 X Y Z F (u/Y.m) (u%Y.m)) = ∑ l ∈ rg p, ∑ k ∈ rg q, qf X.m G0 (mo X.L X.s (B l k)) := by
    rw [KFd d2]; refine sc fun l _ => ?_
    --> l : ℕ;  x✝ : l < p
    --> ⊢ (qf (X.m * Y.m) (kr Y.m G0 G1) fun i => ∑ a ∈ rg Z.m, v l a * C3 X Y Z F (i / Y.m) (i % Y.m) a) = …
    rw [KFf (c := fun i j => ∑ a ∈ rg Z.m, v l a * C3 X Y Z F i j a), KFd d1]; refine sc fun k _ => qf_cx fun i _ => ?_
    --> k : ℕ;  x✝¹ : k < q;  i : ℕ;  x✝ : i < X.m
    --> ⊢ ∑ a ∈ rg Y.m, v' k a * ∑ a_1 ∈ rg Z.m, v l a_1 * C3 X Y Z F i a a_1 = mo X.L X.s (B l k) i
    simp only [mo, ← hB]; simp (disch := bd) only [te]; simp only [← hA]; /-> ⊢ … = ∫ (t : ℝ), X.s i t * ∑ x ∈ rg Y.m, v' k x * ∫ (t_1 : ℝ), Y.s x t_1 * ∫ (z : ℝ), u l z * F t t_1 z ∂nu Z.L ∂nu Y.L ∂nu X.L -/ simp (disch := (intros; bd)) only [ue, irc, C3]
  simp only [k, I3, RZ, integral_const_mul]; /-> ⊢ ∫ (x : ℝ), g0 x * ∫ (a : ℝ), g1 a * ∫ (a_1 : ℝ), g2 a_1 * F x a a_1 ^ 2 ∂nu Z.L ∂nu Y.L ∂nu X.L ≤ ∑ l ∈ rg p, ∑ k ∈ rg q, qf X.m G0 (mo X.L X.s (B l k)) + ∫ (x : ℝ), ∫ (y : ℝ), Z.R r2 (F x y) ∂nu Y.L ∂nu X.L + y2 * ∫ (x : ℝ), ∫ (y : ℝ), Y.R r1 fun y_1 => F x y_1 y ∂nu Z.L ∂nu X.L + y2 * y1 * ∫ (x : ℝ), ∫ (y : ℝ), X.R r0 fun x_1 => F x_1 x y ∂nu Z.L ∂nu Y.L -/ linarith [mul_le_mul_of_nonneg_left e P1.yp]
omit b in
lemma bes2 (X Y : Dir) (A : ℝ → ℝ → ℝ) (b : Bd2 A := by bd) : ∑ j ∈ rg Y.m, ∑ i ∈ rg X.m, (∫ x, X.s i x * ∫ y, Y.s j y * A x y ∂nu Y.L ∂nu X.L)^2 ≤ ∫ x, ∫ y, A x y^2 ∂nu Y.L ∂nu X.L := by
  have a := imono (nu X.L) fun x => Y.bes (A x) (by bd)
  --> a : ∫ (x : ℝ), ∑ i ∈ rg Y.m, mo Y.L Y.s (A x) i ^ 2 ∂nu X.L ≤ ∫ (x : ℝ), ∫ (t : ℝ), A x t ^ 2 ∂nu Y.L ∂nu X.L
  ilin at a; /-> a : ∑ i ∈ rg Y.m, ∫ (x : ℝ), mo Y.L Y.s (A x) i ^ 2 ∂nu X.L ≤ ∫ (x : ℝ), ∫ (t : ℝ), A x t ^ 2 ∂nu Y.L ∂nu X.L -/ exact (sle fun j _ => X.bes (fun x => mo Y.L Y.s (A x) j) (by bd)).trans a
lemma bes3 {T} (h : SP' Z.m T) : ∑ j ∈ rg Y.m, ∑ i ∈ rg X.m, qf Z.m T (C3 X Y Z F i j) ≤ ∫ x, ∫ y, qf Z.m T (mo Z.L Z.s (F x y)) ∂nu Y.L ∂nu X.L := by
  obtain ⟨p,v,d⟩ := h.de; simp only [qf_dec d]; ilin; rw [c3]
  --> p : ℕ;  v : Mx;  d : De Z.m T p v
  --> ⊢ ∑ c ∈ rg p, ∑ a ∈ rg Y.m, ∑ b ∈ rg X.m, (∑ i ∈ rg Z.m, v c i * C3 X Y Z F b a i) ^ 2 ≤ ∑ i ∈ rg p, ∫ (x : ℝ), ∫ (x_1 : ℝ), (∑ i_1 ∈ rg Z.m, v i i_1 * mo Z.L Z.s (F x x_1) i_1) ^ 2 ∂nu Y.L ∂nu X.L
  refine sle fun l _ => le_of_eq_of_le ?_ (bes2 X Y _)
  --> l : ℕ;  x✝ : l < p
  --> ⊢ ∑ a ∈ rg Y.m, ∑ b ∈ rg X.m, (∑ i ∈ rg Z.m, v l i * C3 X Y Z F b a i) ^ 2 = ∑ j ∈ rg Y.m, ∑ i ∈ rg X.m, (∫ (x : ℝ), X.s i x * ∫ (y : ℝ), Y.s j y * ∑ i ∈ rg Z.m, v l i * mo Z.L Z.s (F x y) i ∂nu Y.L ∂nu X.L) ^ 2
  simp (disch := (intros; bd)) only [irc, C3, mo]
def Kin (D : Dir) (κ : ℝ) (T : Mx) (K : ℕ) (w : ℕ → ℝ) (ρ : ℕ → ℝ → ℝ) := SP' D.m T ∧ ∀ f g : ℝ → ℝ, (∀ x, HasDerivAt f (g x) x) → Continuous g → Bd f → Bd g → (∀ t, |t| = |D.L| → f t = 0) → qf D.m T (mo D.L D.s f) + ∑ k ∈ rg K, w k * D.R (ρ k) f ≤ κ * ∫ t, g t^2 ∂nu D.L
lemma kin3 {κ T K w ρ} (h : Kin Z κ T K w ρ) (rb : ∀ k, Bd (ρ k)) {G : ℝ → ℝ → ℝ → ℝ} (gb : Bd3 G) (d : ∀ x y z, HasDerivAt (F x y) (G x y z) z) (c : ∀ x y, Continuous (G x y)) (z : ∀ x y t, |t| = |Z.L| → F x y t = 0) :
  ∑ j ∈ rg Y.m, ∑ i ∈ rg X.m, qf Z.m T (C3 X Y Z F i j) + ∑ k ∈ rg K, w k * RZ X Y Z (ρ k) F ≤ κ * I3 X Y Z fun x y z => G x y z^2 := by
  have a := imono (nu X.L) fun x => imono (nu Y.L) fun y => h.2 (F x y) (G x y) (d x y) (c x y) (by bd) (by bd) (z x y)
  --> a : ∫ (x : ℝ), ∫ (x_1 : ℝ), qf Z.m T (mo Z.L Z.s (F x x_1)) + ∑ k ∈ rg K, w k * Z.R (ρ k) (F x x_1) ∂nu Y.L ∂nu X.L ≤ ∫ (x : ℝ), ∫ (x_1 : ℝ), κ * ∫ (t : ℝ), G x x_1 t ^ 2 ∂nu Z.L ∂nu Y.L ∂nu X.L
  ilin at a; /-> a : ∫ (x : ℝ), ∫ (x_1 : ℝ), qf Z.m T (mo Z.L Z.s (F x x_1)) ∂nu Y.L ∂nu X.L + ∑ x ∈ rg K, w x * ∫ (a : ℝ), ∫ (a_1 : ℝ), Z.R (ρ x) (F a a_1) ∂nu Y.L ∂nu X.L ≤ κ * ∫ (a : ℝ), ∫ (a_1 : ℝ), ∫ (t : ℝ), G a a_1 t ^ 2 ∂nu Z.L ∂nu Y.L ∂nu X.L -/ exact (add_le_add (bes3 b h.1) le_rfl).trans a
end
theorem one3 {X Y Z : Dir} {κ lam : ℝ} {K T0 T1 T2} {w a y0 y1 y2 : ℕ → ℝ} {r0 r1 r2 : ℕ → ℝ → ℝ} {G0 G1 G2 : ℕ → Mx} (hl : 0 ≤ lam) (hw : ∀ k < K, 0 ≤ w k) (ha : ∀ k, 0 < a k)
  (rb : ∀ k, Bd (r0 k) ∧ Bd (r1 k) ∧ Bd (r2 k)) (hL : ∀ k, L0 k ≤ ![X.L,Y.L,Z.L] k)
  (P0 : ∀ k < K, Pot X (gg 0 (a k)) (r0 k) (G0 k) (y0 k)) (P1 : ∀ k < K, Pot Y (gg 1 (a k)) (r1 k) (G1 k) (y1 k)) (P2 : ∀ k < K, Pot Z (gg 2 (a k)) (r2 k) (G2 k) (y2 k))
  (K0 : Kin X κ T0 K (fun k => w k * y2 k * y1 k) r0) (K1 : Kin Y κ T1 K (fun k => w k * y2 k) r1) (K2 : Kin Z κ T2 K w r2)
  {f : Space → ℝ} (s : Sm f) (cs : HasCompactSupport f) (r : ∀ r, f r ≠ 0 → r ∈ region) {c : Mx} (hc : c = fun u => C3 X Y Z (fun x y z => f (v3 x y z)) (u/Y.m) (u%Y.m)) :
  KF (X.m*Y.m) Z.m (fun u v => kr Y.m T0 dl u v + kr Y.m dl T1 u v) dl c + KF (X.m*Y.m) Z.m dl T2 c + lam * KF (X.m*Y.m) Z.m dl dl c - ∑ k ∈ rg K, w k * KF (X.m*Y.m) Z.m (kr Y.m (G0 k) (G1 k)) (G2 k) c ≤ H1 (mB ![X.L,Y.L,Z.L]) κ (UU (GS K w a)) f + lam * ∫ r, f r^2 ∂mB ![X.L,Y.L,Z.L] := by
  subst hc
  have fb := bdc s.continuous cs
  --> fb : Bd f  ⊢ (long)
  obtain ⟨g, hg, gb, gc⟩ : ∃ g : Fin 3 → Space → ℝ, (∀ k r, lineDeriv ℝ f r (ek k) = g k r) ∧ (∀ k, Bd (g k)) ∧ ∀ k, Continuous (g k) := ⟨_, fun _ _ => rfl, fun k => bdc (s.lc _) (s.ls cs _), fun k => s.lc _⟩
  have D (k) (p : ℝ → Space) (h : ∀ t, p t = p 0 + t • ek k) : (∀ t, HasDerivAt (fun t => f (p t)) (g k (p t)) t) ∧ Continuous fun t => g k (p t) := by
    have d (t) : HasDerivAt p (ek k) t := by rw [funext h]; /-> ⊢ HasDerivAt (fun x => p 0 + x • ek k) (ek k) t -/ simpa using ((hasDerivAt_id' t).smul_const (ek k)).const_add (p 0)
    exact ⟨fun t => by rw [← hg, s.ld]; exact (s.d _).hasFDerivAt.comp_hasDerivAt t (d t), (gc k).comp (continuous_iff_continuousAt.2 fun t => (d t).continuousAt)⟩
  have z (k) (p : Space) (h : |p k| = |![X.L,Y.L,Z.L] k|) : f p = 0 := by_contra fun e => by linarith [(regi _).1 (r p e) k, hL k, le_abs_self (![X.L,Y.L,Z.L] k)]
  have d0 (y z) := D 0 (v3 · y z) fun t => by ext i; /-> y z t : ℝ;  i : Fin 3  ⊢ (v3 t y z).ofLp i = (v3 0 y z + t • ek 0).ofLp i -/ fin_cases i <;> simp [v3, ek]
  --> d0 : ∀ (y z : ℝ), (∀ (t : ℝ), HasDerivAt (fun t => f (v3 t y z)) (g 0 (v3 t y z)) t) ∧ Continuous fun t => g 0 (v3 t y z)
  --> ⊢ (long)
  have d1 (x z) := D 1 (v3 x · z) fun t => by ext i; /-> x z t : ℝ;  i : Fin 3  ⊢ (v3 x t z).ofLp i = (v3 x 0 z + t • ek 1).ofLp i -/ fin_cases i <;> simp [v3, ek]
  --> d1 : ∀ (x z : ℝ), (∀ (t : ℝ), HasDerivAt (fun t => f (v3 x t z)) (g 1 (v3 x t z)) t) ∧ Continuous fun t => g 1 (v3 x t z)
  --> ⊢ (long)
  have d2 (x y) := D 2 (v3 x y) fun t => by ext i; /-> x y t : ℝ;  i : Fin 3  ⊢ (v3 x y t).ofLp i = (v3 x y 0 + t • ek 2).ofLp i -/ fin_cases i <;> simp [v3, ek]
  --> d2 : ∀ (x y : ℝ), (∀ (t : ℝ), HasDerivAt (fun t => f (v3 x y t)) (g 2 (v3 x y t)) t) ∧ Continuous fun t => g 2 (v3 x y t)
  --> ⊢ (long)
  have b : Bd3 fun x y z => f (v3 x y z) := by bd
  have k0 := kin3 (X := Y) (Y := Z) (by bd) K0 (rb · |>.1) (by bd) (fun a b => (d0 a b).1) (fun a b => (d0 a b).2) fun _ _ _ h => z 0 _ h
  --> k0 : (∑ j ∈ rg Z.m, ∑ i ∈ rg Y.m, qf X.m T0 (C3 Y Z X (fun a b t => f (v3 t a b)) i j) + ∑ k ∈ rg K, w k * y2 k * y1 k * RZ Y Z X (r0 k) fun a b t => f (v3 t a b)) ≤ κ * I3 Y Z X fun x y z => g 0 (v3 z x y) ^ 2
  --> ⊢ (long)
  have k1 := kin3 (X := X) (Y := Z) (by bd) K1 (rb · |>.2.1) (by bd) (fun a b => (d1 a b).1) (fun a b => (d1 a b).2) fun _ _ _ h => z 1 _ h
  --> k1 : (∑ j ∈ rg Z.m, ∑ i ∈ rg X.m, qf Y.m T1 (C3 X Z Y (fun a b t => f (v3 a t b)) i j) + ∑ k ∈ rg K, w k * y2 k * RZ X Z Y (r1 k) fun a b t => f (v3 a t b)) ≤ κ * I3 X Z Y fun x y z => g 1 (v3 x z y) ^ 2
  --> ⊢ (long)
  have k2 := kin3 (X := X) (Y := Y) b K2 (rb · |>.2.2) (by bd) (fun a b => (d2 a b).1) (fun a b => (d2 a b).2) fun _ _ _ h => z 2 _ h
  --> k2 : (∑ j ∈ rg Y.m, ∑ i ∈ rg X.m, qf Z.m T2 (C3 X Y Z (fun x y z => f (v3 x y z)) i j) + ∑ k ∈ rg K, w k * RZ X Y Z (r2 k) fun x y z => f (v3 x y z)) ≤ κ * I3 X Y Z fun x y z => g 2 (v3 x y z) ^ 2
  --> ⊢ (long)
  have g1 (k t) : gg 0 (a k) t ≤ 1 := by have := ha k; simp [gg, cn, cz, cp]; /-> this : 0 < a k  ⊢ 0 ≤ a k * t ^ 2 -/ positivity
  have p := sle fun k (h : k < K) => mul_le_mul_of_nonneg_left (pot3 b (P0 k h) (P1 k h) (P2 k h) (g1 k) (g1 k)) (hw k h)
  --> p : (∑ i ∈ rg K, w i * I3 X Y Z fun x y z => gg 0 (a i) x * (gg 1 (a i) y * (gg 2 (a i) z * f (v3 x y z) ^ 2))) ≤ ∑ i ∈ rg K, w i * ((((KF (X.m * Y.m) Z.m (kr Y.m (G0 i) (G1 i)) (G2 i) fun u => C3 X Y Z (fun x y z => f (v3 x y z)) (u / Y.m) (u % Y.m)) + RZ X Y Z (r2 i) fun x y z => f (v3 x y z)) + y2 i * RZ X Z Y (r1 i) fun x z y => f (v3 x y z)) + y2 i * y1 i * RZ Y Z X (r0 i) fun y z x => f (v3 x y z))
  --> ⊢ (long)
  have J {f : Space → ℝ} (b : Bd f) : ∫ r, f r ∂mB ![X.L,Y.L,Z.L] = I3 X Y Z fun x y z => f (v3 x y z) := i3 _ b
  have m := (bes3 (X := X) (Y := Y) (Z := Z) b (T := dl) ⟨fun x => by rw [qf_dl]; positivity, fun _ _ _ _ => by simp [dl, eq_comm]⟩).trans (imono _ fun x => imono _ fun y => qf_dl.trans_le (Z.bes _ (by bd)))
  --> m : ∑ j ∈ rg Y.m, ∑ i ∈ rg X.m, qf Z.m dl (C3 X Y Z (fun x y z => f (v3 x y z)) i j) ≤ ∫ (x : ℝ), ∫ (x_1 : ℝ), ∫ (t : ℝ), f (v3 x x_1 t) ^ 2 ∂nu Z.L ∂nu Y.L ∂nu X.L
  --> ⊢ (long)
  have gB := fun d k => ggb d (ha k)
  --> gB : ∀ (d k : ℕ), Bd (gg d (a k))  ⊢ (long)
  have E : H1 (mB ![X.L,Y.L,Z.L]) κ (UU (GS K w a)) f = κ * ∑ k, I3 X Y Z (fun x y z => g k (v3 x y z)^2) - ∑ k ∈ rg K, w k * I3 X Y Z fun x y z => gg 0 (a k) x * (gg 1 (a k) y * (gg 2 (a k) z * f (v3 x y z)^2)) := by
    simp only [H1, hg, UUe, sum_mul, mul_assoc]; ilin; simp (disch := bd) only [J]; /-> ⊢ ((κ * ∑ x, I3 X Y Z fun x_1 y z => g x (v3 x_1 y z) ^ 2) - ∑ x ∈ rg K, w x * I3 X Y Z fun x_1 y z => gg 0 (a x) ((v3 x_1 y z).ofLp 0) * (gg 1 (a x) ((v3 x_1 y z).ofLp 1) * (gg 2 (a x) ((v3 x_1 y z).ofLp 2) * f (v3 x_1 y z) ^ 2))) = (κ * ∑ x, I3 X Y Z fun x_1 y z => g x (v3 x_1 y z) ^ 2) - … -/ rfl
  have i1 (k) : I3 X Z Y (fun x z y => g k (v3 x y z)^2) = I3 X Y Z fun x y z => g k (v3 x y z)^2 := ic fun _ => iswap _ _ _
  have i0 : I3 Y Z X (fun y z x => g 0 (v3 x y z)^2) = I3 X Y Z fun x y z => g 0 (v3 x y z)^2 := (ic fun _ => iswap _ _ _).trans (iswap _ _ _)
  have c1 (i k) : C3 X Z Y (fun x z y => f (v3 x y z)) i k = fun j => C3 X Y Z (fun x y z => f (v3 x y z)) i j k := funext fun j => ic fun _ => congrArg _ (mswap _ _ _ (Z.sb _) (Y.sb _))
  have c0 (j k) : C3 Y Z X (fun y z x => f (v3 x y z)) j k = fun i => C3 X Y Z (fun x y z => f (v3 x y z)) i j k := funext fun i => (ic fun y => congrArg (Y.s j y * ·) (mswap _ _ _ (Z.sb _) (X.sb _))).trans (mswap _ _ _ (Y.sb _) (X.sb _))
  simp only [i0, i1, c0, c1] at k0 k1
  --> k0 : ((∑ x ∈ rg Z.m, ∑ x_1 ∈ rg Y.m, qf X.m T0 fun i => C3 X Y Z (fun x y z => f (v3 x y z)) i x_1 x) + …) ≤ κ * I3 X Y Z fun x y z => g 0 (v3 x y z) ^ 2
  --> k1 : ((∑ x ∈ rg Z.m, ∑ x_1 ∈ rg X.m, qf Y.m T1 fun j => C3 X Y Z (fun x y z => f (v3 x y z)) x_1 j x) + …) ≤ κ * I3 X Y Z fun x y z => g 1 (v3 x y z) ^ 2
  --> ⊢ (long)
  rw [E, J fb.sq, Fin.sum_univ_three]
  generalize C3 X Y Z (fun x y z => f (v3 x y z)) = C at *
  --> C : ℕ → ℕ → ℕ → ℝ;  k2 : (∑ j ∈ rg Y.m, ∑ i ∈ rg X.m, qf Z.m T2 (C i j) + …) ≤ …
  --> p : … ≤ ∑ i ∈ rg K, w i * ((((KF (X.m * Y.m) Z.m (kr Y.m (G0 i) (G1 i)) (G2 i) fun u => C (u / Y.m) (u % Y.m)) + …) + …) + …)
  --> m : ∑ j ∈ rg Y.m, ∑ i ∈ rg X.m, qf Z.m dl (C i j) ≤ …
  --> c1 : ∀ (i k : ℕ), C3 X Z Y (fun x z y => f (v3 x y z)) i k = fun j => C i j k
  --> c0 : ∀ (j k : ℕ), C3 Y Z X (fun y z x => f (v3 x y z)) j k = fun i => C i j k
  --> k0 : ((∑ x ∈ rg Z.m, ∑ x_1 ∈ rg Y.m, qf X.m T0 fun i => C i x_1 x) + …) ≤ …
  --> k1 : ((∑ x ∈ rg Z.m, ∑ x_1 ∈ rg X.m, qf Y.m T1 fun j => C x_1 j x) + …) ≤ …  ⊢ (long)
  have e1 (T) : KF (X.m*Y.m) Z.m dl T (fun u => C (u/Y.m) (u%Y.m)) = ∑ j ∈ rg Y.m, ∑ i ∈ rg X.m, qf Z.m T (C i j) := by rw [KFx, KF1, sum_comm, ← flat']
  have e2 (k A B) := KFf (n := X.m) (m := Y.m) (A := A) (B := B) (c := fun i j => C i j k)
  --> e2 : ∀ (k : ℕ) (A B : Mx), (qf (X.m * Y.m) (kr Y.m A B) fun u => C (u / Y.m) (u % Y.m) k) = KF X.m Y.m A B fun i j => C i j k
  --> ⊢ (long)
  rw [e1, e1, KF1]; simp only [qf_add, e2, sum_add_distrib, KFx (A := dl) (B := T1), KF1]
  simp only [mul_add, sum_add_distrib, ← mul_assoc (w _)] at p
  --> p : … ≤ (((∑ x ∈ rg K, w x * KF (X.m * Y.m) Z.m (kr Y.m (G0 x) (G1 x)) (G2 x) fun u => C (u / Y.m) (u % Y.m)) + ∑ x ∈ rg K, w x * RZ X Y Z (r2 x) fun x y z => f (v3 x y z)) + ∑ x ∈ rg K, w x * y2 x * RZ X Z Y (r1 x) fun x z y => f (v3 x y z)) + ∑ x ∈ rg K, w x * y2 x * y1 x * RZ Y Z X (r0 x) fun y z x => f (v3 x y z)
  --> ⊢ (long)
  replace m := mul_le_mul_of_nonneg_left m hl
  --> m : lam * … ≤ lam * …  ⊢ (long)
  simp only [I3] at *; linarith
lemma mkKin {n m K s} {x : ℕ → ℝ} {e : Mx} {w : ℕ → ℝ} {ρ : Mx} {f} (fb : Bd f) : RR (x n) m s (fun i => st n x (e i)) (st n x fun c => ∑ k ∈ rg K, w k * ρ k c) f = ∑ k ∈ rg K, w k * RR (x n) m s (fun i => st n x (e i)) (st n x (ρ k)) f :=
  ilc (u := fun k => st n x (ρ k)) (fun _ => stb ..) (fb.sub (Bd.sum fun i => (stb ..).mul (.const _))).sq w

end
end
section
open MeasureTheory Finset
set_option maxHeartbeats 1000000
noncomputable section
section
variable {α : Type} [MeasurableSpace α] {μ : Measure α} [SigmaFinite μ] {κ : α → α → ℝ} {P Q R : α → ℝ}
def J2 (μ : Measure α) (κ : α → α → ℝ) (P Q : α → ℝ) (v : ℝ) := HI (μ.prod μ) (fun x => κ x.1 x.2 * (P x.1 * Q x.2)) v
def KS (κ : α → α → ℝ) := ∀ x y, κ x y = κ y x
lemma J2.sw {v} (h : J2 μ κ P Q v) (s : KS κ) : J2 μ κ Q P v := HI.mp (e := .prodComm) Measure.measurePreserving_swap (h.cf fun x => by
  --> ⊢ κ x.1 x.2 * (P x.1 * Q x.2) = κ (MeasurableEquiv.prodComm x).1 (MeasurableEquiv.prodComm x).2 * (Q (MeasurableEquiv.prodComm x).1 * P (MeasurableEquiv.prodComm x).2)
  show _ = κ x.2 x.1 * (Q x.2 * P x.1); rw [s]; /-> ⊢ κ x.2 x.1 * (P x.1 * Q x.2) = κ x.2 x.1 * (Q x.2 * P x.1) -/ ring)
def lc (n : ℕ) (c : ℕ → ℝ) (b : ℕ → α → ℝ) (x : α) : ℝ := ∑ i ∈ rg n, c i * b i x
lemma lcb {b : ℕ → α → ℝ} (h : ∀ i, Bd (b i)) (n c) : Bd (lc n c b) := by unfold lc; /-> ⊢ Bd fun x => ∑ i ∈ rg n, c i * b i x -/ bd
lemma J2.lin {n c} {b : ℕ → α → ℝ} {v : ℕ → ℝ} (h : ∀ i < n, J2 μ κ P (Q * b i) (v i)) : J2 μ κ P (Q * lc n c b) (∑ i ∈ rg n, c i * v i) :=
  (HI.lin c h).cf fun x => by simp only [lc, Pi.mul_apply, mul_sum]; /-> ⊢ ∑ x_1 ∈ rg n, c x_1 * (κ x.1 x.2 * (P x.1 * (Q x.2 * b x_1 x.2))) = ∑ i ∈ rg n, κ x.1 x.2 * (P x.1 * (Q x.2 * (c i * b i x.2))) -/ exact sc fun _ _ => by ring
lemma J2.win {n nb lab loc cnt idx} (T : Pt n nb lab loc cnt idx) {s} {c : ℕ → ℝ} (z : s < nb ∧ ∀ p < n, lab p = s ∨ c p = 0) {b : ℕ → α → ℝ} (v : ℕ → ℝ) (h : ∀ p < n, lab p = s → J2 μ κ P (Q * b p) (v p)) : J2 μ κ P (Q * lc n c b) (∑ i ∈ rg (cnt s), c (idx s i) * v (idx s i)) := by
  rw [show lc n c b = lc (cnt s) (fun i => c (idx s i)) fun i => b (idx s i) from funext fun x => T.win z.1 fun p a e => by simp [(z.2 p a).resolve_left e]]
  --> ⊢ J2 μ κ P (Q * lc (cnt s) (fun i => c (idx s i)) fun i => b (idx s i)) …
  exact J2.lin fun i a => h _ (T.2 s z.1 i a).1 (T.2 s z.1 i a).2.1
lemma J2.win0 {n nb lab loc cnt idx} (T : Pt n nb lab loc cnt idx) {s} {c : ℕ → ℝ} (z : s < nb ∧ ∀ p < n, lab p = s ∨ c p = 0) {b : ℕ → α → ℝ} (h : ∀ p < n, lab p = s → J2 μ κ P (Q * b p) 0) : J2 μ κ P (Q * lc n c b) 0 := by
  simpa using J2.win T z (fun _ => 0) h
lemma J2.cm {v} (h : J2 μ κ P (Q * R) v) : J2 μ κ P (R * Q) v := mul_comm Q R ▸ h
omit [SigmaFinite μ] in
lemma HI.bil {n m} {w : α → ℝ} {f g : ℕ → α → ℝ} {A : Mx} (h : ∀ i < n, ∀ j < m, HI μ (fun x => w x * (f i x * g j x)) (A i j)) (c d : ℕ → ℝ) : HI μ (fun x => w x * (lc n c f x * lc m d g x)) (∑ i ∈ rg n, c i * ∑ j ∈ rg m, d j * A i j) :=
  (HI.lin c fun i a => HI.lin d (h i a)).cf fun x => by simp only [lc]; rw [sum_mul_sum]; simp only [mul_sum]; /-> ⊢ ∑ x_1 ∈ rg n, ∑ i ∈ rg m, c x_1 * (d i * (w x * (f x_1 x * g i x))) = ∑ x_1 ∈ rg n, ∑ i ∈ rg m, w x * (c x_1 * f x_1 x * (d i * g i x)) -/ exact sc fun _ _ => sc fun _ _ => by ring
lemma J2.refl {μ : Measure ℝ} [SigmaFinite μ] {κ : ℝ → ℝ → ℝ} {P Q v} (m : MeasurePreserving Neg.neg μ μ) (h : J2 μ κ P Q v) (k : ∀ x y, κ (-x) (-y) * (P (-x) * Q (-y)) = -(κ x y * (P x * Q y))) : v = 0 := by
  have := HI.mp (e := .prodCongr (.neg ℝ) (.neg ℝ)) (m.prod m) (f := fun x => κ x.1 x.2 * (P x.1 * Q x.2)) ((h.mul (-1)).cf fun x => (neg_one_mul _).trans (k x.1 x.2).symm)
  --> this : HI (μ.prod μ) (fun x => κ x.1 x.2 * (P x.1 * Q x.2)) (-1 * v)
  linarith [this.2, h.2]
end
def PI (n : ℕ) (id : ℕ → ℕ → ℕ) (a b : ℕ → ℕ) := ∀ i < n, ∀ j < n, (a (id i j) = i ∧ b (id i j) = j) ∨ (a (id i j) = j ∧ b (id i j) = i)
lemma PI.e {n id a b} (h : PI n id a b) {i j} (x : i < n) (y : j < n) {α : Type} [CommMonoid α] (f : ℕ → α) : (a (id i j) < n ∧ b (id i j) < n) ∧ f (a (id i j)) * f (b (id i j)) = f i * f j := by
  rcases h i x j y with h | h <;> simp [h, x, y, mul_comm]
def pr3 (f g h : ℝ → ℝ) (r : Space) : ℝ := f (r 0) * g (r 1) * h (r 2)
lemma pr3b {f g h} (_ : Bd f) (_ : Bd g) (_ : Bd h) : Bd (pr3 f g h) := by unfold pr3; /-> ⊢ Bd fun r => f (r.ofLp 0) * g (r.ofLp 1) * h (r.ofLp 2) -/ bd
def K3 (n : ℕ) (w : ℕ → ℝ) (a b c : ℕ → ℝ → ℝ → ℝ) (x y : Space) : ℝ := ∑ k ∈ rg n, w k * (a k (x 0) (y 0) * b k (x 1) (y 1) * c k (x 2) (y 2))
lemma f3 {P : Fin 3 → Prop} (a : P 0) (b : P 1) (c : P 2) : ∀ i, P i := fun i => by fin_cases i <;> assumption
section
variable (ν : Fin 3 → Measure ℝ) [∀ i, SigmaFinite (ν i)]
lemma hp3 {f g h u v w} (a : HI (ν 0) f u) (b : HI (ν 1) g v) (c : HI (ν 2) h w) : HI (m3 ν) (fun r => f (r 0) * g (r 1) * h (r 2)) (u*v*w) := HI.p3 (f := ![f,g,h]) (v := ![u,v,w]) (f3 a b c)
lemma J2.p3 {n} (w : ℕ → ℝ) {a b c : ℕ → ℝ → ℝ → ℝ} {f g h f1 g1 h1 f2 g2 h2 f4 g4 h4 : ℝ → ℝ} {x y z : ℕ → ℝ} (A : ∀ k, J2 (ν 0) (a k) (f*f1) (f2*f4) (x k)) (B : ∀ k, J2 (ν 1) (b k) (g*g1) (g2*g4) (y k)) (C : ∀ k, J2 (ν 2) (c k) (h*h1) (h2*h4) (z k)) :
    J2 (m3 ν) (K3 n w a b c) (pr3 f g h * pr3 f1 g1 h1) (pr3 f2 g2 h2 * pr3 f4 g4 h4) (∑ k ∈ rg n, w k * (x k * y k * z k)) := by
  have t {f g h u v w} (a : HI ((ν 0).prod (ν 0)) f u) (b : HI ((ν 1).prod (ν 1)) g v) (c : HI ((ν 2).prod (ν 2)) h w) : HI ((m3 ν).prod (m3 ν)) (fun r => f (r.1 0, r.2 0) * g (r.1 1, r.2 1) * h (r.1 2, r.2 2)) (u*v*w) := HI.p6 (f := ![f,g,h]) (v := ![u,v,w]) (f3 a b c)
  exact (HI.lin w fun k _ => t (A k) (B k) (C k)).cf fun r => by simp only [K3, pr3, Pi.mul_apply, sum_mul]; /-> r : Space × Space  ⊢ (long) -/ exact sc fun _ _ => by ring
end
lemma chol {α : Type} [MeasurableSpace α] {μ : Measure α} [IsFiniteMeasure μ] {M N} {b : ℕ → α → ℝ} (hb : ∀ i, Bd (b i)) {S L C D : Mx}
  (hS : ∀ i j, ∫ x, lc N (D i) b x * lc N (D j) b x ∂μ = S i j) (p : ∀ i < M, 0 < L i i)
  (l1 : ∀ i j, j < i → L i j = (S i j - ∑ k ∈ rg j, L i k * L j k) / L j j) (l2 : ∀ i, L i i = √(S i i - ∑ k ∈ rg i, L i k * L i k))
  (hC : ∀ i p, C i p = (D i p - ∑ k ∈ rg i, L i k * C k p) / L i i) : ∀ i < M, ∀ j < M, ∫ x, lc N (C i) b x * lc N (C j) b x ∂μ = dl i j := by
  have B := lcb hb N
  --> B : ∀ (c : ℕ → ℝ), Bd (lc N c b)
  have e (i) (h : i < M) (x) : lc N (D i) b x = ∑ k ∈ rg (i+1), L i k * lc N (C k) b x := by
    simp only [lc, mul_sum]; rw [sum_comm]; refine sc fun q _ => ?_
    --> q : ℕ;  x✝ : q < N  ⊢ D i q * b q x = ∑ x_1 ∈ rg (i + 1), L i x_1 * (C x_1 q * b q x)
    simp only [← mul_assoc, ← sum_mul]; rw [sum_range_succ, hC i, mul_div_cancel₀ _ (p i h).ne']; /-> ⊢ D i q * b q x = (∑ x ∈ rg i, L i x * C x q + (D i q - ∑ k ∈ rg i, L i k * C k q)) * b q x -/ ring
  have inj (x y : ℕ → ℝ) (h : ∀ i < M, ∑ k ∈ rg (i+1), L i k * x k = ∑ k ∈ rg (i+1), L i k * y k) (i) : i < M → x i = y i := by
    induction i using Nat.strong_induction_on with | _ i r =>
    --> r : ∀ m < i, m < M → x m = y m
    intro a; have := h i a
    --> a : i < M;  this : ∑ k ∈ rg (i + 1), L i k * x k = ∑ k ∈ rg (i + 1), L i k * y k
    rw [sum_range_succ, sum_range_succ, sc fun k b => by rw [r k b (by omega)]] at this
    --> this : ∑ i_1 ∈ rg i, L i i_1 * y i_1 + L i i * x i = ∑ x ∈ rg i, L i x * y x + L i i * y i
    exact mul_left_cancel₀ (p i a).ne' (add_left_cancel this)
  have s (i j) (a : i < M) (c : j < M) : S j i = ∑ k ∈ rg (i+1), L i k * ∑ l ∈ rg (j+1), L j l * dl k l := by
    wlog w : i ≤ j generalizing i j
    --> this : ∀ (i j : ℕ), i < M → j < M → i ≤ j → S j i = ∑ k ∈ rg (i + 1), L i k * ∑ l ∈ rg (j + 1), L j l * dl k l
    --> w : ¬i ≤ j
    · rw [← hS, ic fun _ => mul_comm _ _, hS, this j i c a (by omega)]; simp only [mul_sum]; rw [sum_comm]; /-> ⊢ ∑ y ∈ rg (i + 1), ∑ x ∈ rg (j + 1), L j x * (L i y * dl x y) = ∑ x ∈ rg (i + 1), ∑ i_1 ∈ rg (j + 1), L i x * (L j i_1 * dl x i_1) -/ exact sc fun _ _ => sc fun _ _ => by simp only [dl, eq_comm]; /-> x✝² : x✝³ < i + 1;  x✝ : x✝¹ < j + 1  ⊢ L i x✝³ * (L j x✝¹ * if x✝³ = x✝¹ then 1 else 0) = L j x✝¹ * (L i x✝³ * if x✝³ = x✝¹ then 1 else 0) -/ ring
    --> w : i ≤ j
    rw [sc (g := fun k => L j k * L i k) fun k _ => by simp [dl, show k ≤ j by omega, mul_comm], sum_range_succ]
    --> ⊢ S j i = ∑ x ∈ rg i, L j x * L i x + L j i * L i i
    rcases w.eq_or_lt with rfl | w
    --> c : i < M;  w : i ≤ i  ⊢ S i i = ∑ x ∈ rg i, L i x * L i x + L i i * L i i
    · have := p i a; rw [l2] at this ⊢; rw [Real.mul_self_sqrt (Real.sqrt_pos.1 this).le]; /-> this : 0 < √(S i i - ∑ k ∈ rg i, L i k * L i k)  ⊢ S i i = ∑ x ∈ rg i, L i x * L i x + (S i i - ∑ k ∈ rg i, L i k * L i k) -/ ring
    --> w : i < j
    · rw [l1 j i w, div_mul_cancel₀ _ (p i a).ne']; /-> ⊢ S j i = ∑ x ∈ rg i, L j x * L i x + (S j i - ∑ k ∈ rg i, L j k * L i k) -/ ring
  intro i a; refine inj _ _ fun j c => ?_; revert i; refine inj _ _ fun i a => ?_
  --> j : ℕ;  c : j < M;  i : ℕ;  a : i < M
  --> ⊢ ∑ k ∈ rg (i + 1), L i k * ∑ k_1 ∈ rg (j + 1), L j k_1 * ∫ (x : α), lc N (C k) b x * lc N (C k_1) b x ∂μ = ∑ k ∈ rg (i + 1), L i k * ∑ k_1 ∈ rg (j + 1), L j k_1 * dl k k_1
  rw [← s i j a c, ← hS, ic fun _ => mul_comm _ _]; simp only [e i a]; rw [ilc (fun _ => B _) (B _)]; /-> ⊢ … = ∑ i_1 ∈ rg (i + 1), L i i_1 * ∫ (x : α), lc N (C i_1) b x * lc N (D j) b x ∂μ -/ simp only [e j c, irc (fun _ => B _) (B _)]
lemma srf {n} {f g : ℕ → ℝ} {σ : ℝ} (h : ∀ c < n, g (n-1-c) = σ * f c) : ∑ c ∈ rg n, g c = σ * ∑ c ∈ rg n, f c := by rw [← sum_range_reflect, mul_sum]; /-> ⊢ ∑ j ∈ rg n, g (n - 1 - j) = ∑ i ∈ rg n, σ * f i -/ exact sc h
lemma odd1 {n : ℕ} {v : ℝ} (h : n%2 = 1) (e : v = (-1)^n * v) : v = 0 := by rw [(Nat.odd_iff.2 h).neg_one_pow] at e; /-> e : v = -1 * v -/ linarith

end
end
section
open MeasureTheory Finset
set_option maxHeartbeats 1000000
noncomputable section
def ga (a b x : ℝ) : ℝ := Real.exp (-a * (x-b)^2)
def pe (a b c d : ℝ) : ℝ := Real.exp (-(a*c/(a+c)) * (b-d)^2)
def pc (a b c d : ℝ) : ℝ := (a*b+c*d)/(a+c)
lemma gam {a c : ℝ} (h : 0 < a+c) (b d x) : ga a b x * ga c d x = pe a b c d * ga (a+c) (pc a b c d) x := by
  simp only [ga, pe, pc, ← Real.exp_add]; congr 1; field_simp; ring
lemma gab {a : ℝ} (h : 0 ≤ a) (b) : Bd (ga a b) := bdg (by fun_prop) h
lemma gad (a b x) : HasDerivAt (ga a b) (-2*a*(x-b) * ga a b x) x := ((((hasDerivAt_id' x).sub_const b).fun_pow 2).const_mul (-a)).exp.congr_deriv (by unfold ga; push_cast; ring)
lemma gai {a : ℝ} (h : 0 < a) (b) : HI volume (ga a b) √(Real.pi/a) := ⟨(integrable_exp_neg_mul_sq h).comp_sub_right b, (integral_sub_right_eq_self (fun x => Real.exp (-a*x^2)) b).trans (integral_gaussian a)⟩
def g2 (k p m q n : ℝ) : ℝ := Real.pi / √(p*q+k*(p+q)) * Real.exp (-(k*p*q/(p*q+k*(p+q))) * (m-n)^2)
def gk (k x y : ℝ) : ℝ := ga k y x
lemma gks (k) : KS (gk k) := fun x y => by unfold gk ga; congr 1; /-> ⊢ -k * (x - y) ^ 2 = -k * (y - x) ^ 2 -/ ring
lemma g2i {k p q : ℝ} (hk : 0 < k) (hp : 0 < p) (hq : 0 < q) (m n) : J2 volume (gk k) (ga p m) (ga q n) (g2 k p m q n) := by
  have b : Bd fun x : ℝ × ℝ => gk k x.1 x.2 := bdg (by fun_prop) hk.le
  obtain ⟨C, c⟩ := b.b
  --> C : ℝ;  c : ∀ (x : ℝ × ℝ), |gk k x.1 x.2| ≤ C
  have i := ((gai hp m).1.mul_prod (gai hq n).1).bdd_mul b.m.aestronglyMeasurable (ae_of_all _ c)
  --> i : Integrable (fun x => gk k x.1 x.2 * (ga p m x.1 * ga q n x.2)) (volume.prod volume)
  refine ⟨i, ?_⟩; rw [integral_prod_symm _ i]
  --> ⊢ ∫ (y : ℝ) (x : ℝ), gk k (x, y).1 (x, y).2 * (ga p m (x, y).1 * ga q n (x, y).2) = g2 k p m q n
  have r : 0 < k*p/(k+p)+q := by positivity
  have e (y) : ∫ x, gk k x y * (ga p m x * ga q n y) = √(Real.pi/(k+p)) * (ga (k*p/(k+p)) m y * ga q n y) := by
    simp only [gk, ← mul_assoc, gam (add_pos hk hp), integral_mul_const, integral_const_mul, (gai (add_pos hk hp) _).2]; unfold pe ga; /-> ⊢ Real.exp (-(k * p / (k + p)) * (y - m) ^ 2) * √(Real.pi / (k + p)) * Real.exp (-q * (y - n) ^ 2) = √(Real.pi / (k + p)) * Real.exp (-(k * p / (k + p)) * (y - m) ^ 2) * Real.exp (-q * (y - n) ^ 2) -/ ring
  simp only [e, gam r, integral_const_mul, (gai r _).2]; rw [mul_comm (pe ..), ← mul_assoc, g2, pe]
  --> ⊢ √(Real.pi / (k + p)) * √(Real.pi / (k * p / (k + p) + q)) * Real.exp (-(k * p / (k + p) * q / (k * p / (k + p) + q)) * (m - n) ^ 2) = Real.pi / √(p * q + k * (p + q)) * Real.exp (-(k * p * q / (p * q + k * (p + q))) * (m - n) ^ 2)
  have := Real.pi_pos
  --> this : 0 < Real.pi
  congr 1
  --> ⊢ √(Real.pi / (k + p)) * √(Real.pi / (k * p / (k + p) + q)) = Real.pi / √(p * q + k * (p + q))
  · rw [← Real.sqrt_mul (by positivity), Real.sqrt_eq_iff_eq_sq (by positivity) (by positivity), div_pow, Real.sq_sqrt (by positivity)]; field_simp; /-> ⊢ p * q + k * (p + q) = k * p + (k + p) * q -/ ring
  --> ⊢ Real.exp (-(k * p / (k + p) * q / (k * p / (k + p) + q)) * (m - n) ^ 2) = Real.exp (-(k * p * q / (p * q + k * (p + q))) * (m - n) ^ 2)
  · congr 3; field_simp; ring
def g0 (L a b : ℝ) : ℝ := GI a (L-b) - GI a (-L-b)
lemma g0i {L a : ℝ} (l : 0 < L) (h : 0 < a) (b) : HI (nu L) (ga a b) (g0 L a b) := ftc (by linarith) (GId h b) (by fun_prop)
def kA (p m b d x : ℝ) : ℝ := ((m-b)*(m-d) + 1/(2*p)) * GI p (x-m) - (x+m-b-d)/(2*p) * ga p m x
def kI (L a b c d : ℝ) : ℝ := 4*a*c*pe a b c d * (kA (a+c) (pc a b c d) b d L - kA (a+c) (pc a b c d) b d (-L))
def vI (L a b c d k e : ℝ) : ℝ := pe a b c d * (pe (a+c) (pc a b c d) k e * g0 L (a+c+k) (pc (a+c) (pc a b c d) k e))
section
variable {L a c : ℝ} (l : 0 < L) (h : 0 < a) (k : 0 < c) (b d : ℝ)
include l h k
lemma kIi : HI (nu L) (fun x => 1 * ((-2*a*(x-b) * ga a b x) * (-2*c*(x-d) * ga c d x))) (kI L a b c d) := by
  have t (p m : ℝ) (h : 0 < p) := ftc (a := -L) (b := L) (F := kA p m b d) (f := fun x => (x-b)*(x-d)*ga p m x) (by linarith) (fun x =>
    (((GId h m x).const_mul _).sub ((((((hasDerivAt_id' x).add_const m).sub_const b).sub_const d).div_const _).mul (gad p m x))).congr_deriv (by unfold ga; generalize Real.exp _ = e; field_simp; ring)) (by unfold ga; /-> p m : ℝ;  h : 0 < p  ⊢ Continuous fun x => (x - b) * (x - d) * Real.exp (-p * (x - m) ^ 2) -/ fun_prop)
  --> t : ∀ (p m : ℝ), 0 < p → HI (volume.restrict (Set.Ioc (-L) L)) (fun x => (x - b) * (x - d) * ga p m x) (kA p m b d L - kA p m b d (-L))
  exact ((t _ _ (add_pos h k)).mul _).cf fun x => by linear_combination -4*a*c*(x-b)*(x-d) * gam (add_pos h k) b d x
lemma vIi {k' : ℝ} (p : 0 ≤ k') (e) : HI (nu L) (fun x => ga k' e x * (ga a b x * ga c d x)) (vI L a b c d k' e) :=
  (((g0i l (by positivity) _).mul _).mul _).cf fun x => by rw [← gam (by positivity), gam (add_pos h k)]; /-> ⊢ pe a b c d * (ga (a + c) (pc a b c d) x * ga k' e x) = ga k' e x * (pe a b c d * ga (a + c) (pc a b c d) x) -/ ring
end
def g4 (k a b c d e f g h : ℝ) : ℝ := pe a b c d * pe e f g h * g2 k (a+c) (pc a b c d) (e+g) (pc e f g h)
lemma g4i {k a b c d e f g h : ℝ} (hk : 0 < k) (p : 0 < a) (q : 0 < c) (r : 0 < e) (s : 0 < g) : J2 volume (gk k) (ga a b * ga c d) (ga e f * ga g h) (g4 k a b c d e f g h) :=
  (HI.mul (g2i hk (add_pos p q) (add_pos r s) _ _) _).cf fun x => by simp only [Pi.mul_apply, gam (add_pos p q), gam (add_pos r s)]; /-> ⊢ pe a b c d * pe e f g h * (gk k x.1 x.2 * (ga (a + c) (pc a b c d) x.1 * ga (e + g) (pc e f g h) x.2)) = gk k x.1 x.2 * (pe a b c d * ga (a + c) (pc a b c d) x.1 * (pe e f g h * ga (e + g) (pc e f g h) x.2)) -/ ring
def tc (L : ℝ) (j : ℕ) : ℝ := if j = 0 then 1 else -(1 / (1 + ga 100000000 L (-L)))
def ta (j : ℕ) : ℝ := if j = 0 then 0 else 100000000
def tb (L : ℝ) (j : ℕ) : ℝ := if j = 1 then L else -L
def TH (L x : ℝ) : ℝ := ∑ j ∈ rg 3, tc L j * ga (ta j) (tb L j) x
lemma tap (j) : 0 ≤ ta j := by unfold ta; /-> ⊢ 0 ≤ if j = 0 then 0 else 100000000 -/ positivity
lemma gan (a b x) : ga a (-b) x = ga a b (-x) := by unfold ga; congr 1; ring
lemma THp (L) : (∀ x, TH L (-x) = TH L x) ∧ TH L L = 0 ∧ ∀ x, TH L x^2 ≤ 1 := by
  have p (a b x) : 0 < ga a b x := Real.exp_pos _
  have q (b x) : ga 100000000 b x ≤ 1 := Real.exp_le_one_iff.2 (by nlinarith [sq_nonneg (x-b)])
  have e (x) : TH L x = 1 - (ga 100000000 L x + ga 100000000 L (-x)) / (1 + ga 100000000 L (-L)) := by
    have z (b x) : ga 0 b x = 1 := by simp [ga]
    simp [TH, sum_range_succ, tc, ta, tb, gan, z]; /-> ⊢ 1 + -((1 + ga 100000000 L (-L))⁻¹ * ga 100000000 L x) + -((1 + ga 100000000 L (-L))⁻¹ * ga 100000000 L (-x)) = … -/ ring
  have r := p 100000000 L (-L)
  --> r : 0 < ga 100000000 L (-L)
  refine ⟨fun x => by rw [e, e, neg_neg, add_comm], ?_, fun x => ?_⟩
  --> ⊢ TH L L = 0
  · rw [e, show ga 100000000 L L = 1 by simp [ga], div_self (by positivity), sub_self]
  --> x : ℝ
  · rw [e, sq_le_one_iff_abs_le_one, abs_le]; refine ⟨?_, sub_le_self _ (div_pos (add_pos (p ..) (p ..)) (by positivity)).le⟩
    --> ⊢ -1 ≤ 1 - (ga 100000000 L x + ga 100000000 L (-x)) / (1 + ga 100000000 L (-L))
    rw [le_sub_comm, div_le_iff₀ (by positivity)]; /-> ⊢ ga 100000000 L x + ga 100000000 L (-x) ≤ (1 - -1) * (1 + ga 100000000 L (-L)) -/ linarith [q L x, q L (-x)]
def GF (n : ℕ) (c a b : ℕ → ℝ) := lc n c fun l => ga (a l) (b l)
lemma GFt {n c a b} (h : ∀ l, 0 < a l) (L x) : GF (n*3) (fun u => c (u/3) * tc L (u%3) * pe (a (u/3)) (b (u/3)) (ta (u%3)) (tb L (u%3))) (fun u => a (u/3) + ta (u%3)) (fun u => pc (a (u/3)) (b (u/3)) (ta (u%3)) (tb L (u%3))) x = GF n c a b x * TH L x := by
  simp only [GF, lc, TH]; rw [sum_mul_sum, ← flat']; /-> ⊢ ∑ x_1 ∈ rg (n * 3), c (x_1 / 3) * tc L (x_1 % 3) * pe (a (x_1 / 3)) (b (x_1 / 3)) (ta (x_1 % 3)) (tb L (x_1 % 3)) * ga (a (x_1 / 3) + ta (x_1 % 3)) (pc (a (x_1 / 3)) (b (x_1 / 3)) (ta (x_1 % 3)) (tb L (x_1 % 3))) x = ∑ u ∈ rg (n * 3), c (u / 3) * ga (a (u / 3)) (b (u / 3)) x * (tc L (u % 3) * ga (ta (u % 3)) (tb L (u % 3)) x) -/ exact sc fun u _ => by rw [mul_assoc, ← gam (add_pos_of_pos_of_nonneg (h _) (tap _))]; /-> u : ℕ;  x✝ : u < n * 3  ⊢ c (u / 3) * tc L (u % 3) * (ga (a (u / 3)) (b (u / 3)) x * ga (ta (u % 3)) (tb L (u % 3)) x) = … -/ ring
lemma GFs (n c a b) : Sm (GF n c a b) := by unfold GF lc ga Sm; /-> ⊢ ContDiff ℝ ↑⊤ fun x => ∑ i ∈ rg n, c i * (fun l x => Real.exp (-a l * (x - b l) ^ 2)) i x -/ fun_prop
lemma GFd (n c a b) : deriv (GF n c a b) = lc n c fun l x => -2*a l*(x-b l) * ga (a l) (b l) x := funext fun x => (HasDerivAt.fun_sum (u := rg n) fun l _ => (gad (a l) (b l) x).const_mul (c l)).deriv
lemma GFn {n} {c a b : ℕ → ℝ} {σ : ℝ} (h : ∀ l < n, c (n-1-l) = σ * c l ∧ a (n-1-l) = a l ∧ b (n-1-l) = -b l) (x) : GF n c a b (-x) = σ * GF n c a b x :=
  srf fun l i => by simp only [h l i, gan, neg_neg, mul_assoc]
lemma nuo {L σ v f} (l : 0 < L) (h : HI (nu L) f v) (e : ∀ x, f (-x) = σ * f x) : v = σ * v := by
  rw [← h.2, nu, ← intervalIntegral.integral_of_le (by linarith), ← intervalIntegral.integral_const_mul]; /-> ⊢ ∫ (x : ℝ) in -L..L, f x = ∫ (x : ℝ) in -L..L, σ * f x -/ simp only [← e, intervalIntegral.integral_comp_neg, neg_neg]
lemma pr3s {f g h} (a : Sm f) (b : Sm g) (c : Sm h) : Sm (pr3 f g h) := by
  have t (k) : Sm fun r : Space => r k := contDiff_euclidean.1 contDiff_id k
  exact ((a.comp (t 0)).mul (b.comp (t 1))).mul (c.comp (t 2))
lemma pr3d {f g h} (a : Sm f) (b : Sm g) (c : Sm h) (r v : Space) : lineDeriv ℝ (pr3 f g h) r v = v 0 * pr3 (deriv f) g h r + v 1 * pr3 f (deriv g) h r + v 2 * pr3 f g (deriv h) r := by
  have t {f : ℝ → ℝ} (a : Sm f) (k) := (a.d _).hasDerivAt.comp (0:ℝ) (((hasDerivAt_id' (0:ℝ)).mul_const (v k)).const_add (r k))
  --> t : ∀ {f : ℝ → ℝ}, Sm f → ∀ (k : Fin 3), HasDerivAt (f ∘ fun x => r.ofLp k + x * v.ofLp k) (deriv f (r.ofLp k + 0 * v.ofLp k) * (1 * v.ofLp k)) 0
  exact (((t a 0).mul (t b 1)).mul (t c 2)).deriv.trans (by simp [pr3]; /-> ⊢ (deriv f (r.ofLp 0) * v.ofLp 0 * g (r.ofLp 1) + f (r.ofLp 0) * (deriv g (r.ofLp 1) * v.ofLp 1)) * h (r.ofLp 2) + f (r.ofLp 0) * g (r.ofLp 1) * (deriv h (r.ofLp 2) * v.ofLp 2) = v.ofLp 0 * (deriv f (r.ofLp 0) * g (r.ofLp 1) * h (r.ofLp 2)) + v.ofLp 1 * (f (r.ofLp 0) * deriv g (r.ofLp 1) * h (r.ofLp 2)) + v.ofLp 2 * (f (r.ofLp 0) * g (r.ofLp 1) * deriv h (r.ofLp 2)) -/ ring)
lemma H1q {μ κ U n} {b : ℕ → Space → ℝ} (s : ∀ i, Sm (b i)) {A : Mx} (h : ∀ i < n, ∀ j < n, HI μ (fun r => κ * ∑ k, lineDeriv ℝ (b i) r (ek k) * lineDeriv ℝ (b j) r (ek k) - U r * (b i r * b j r)) (A i j)) (c) : H1 μ κ U (lc n c b) = qf n A c := by
  have d (r v) : lineDeriv ℝ (lc n c b) r v = ∑ i ∈ rg n, c i * lineDeriv ℝ (b i) r v := (HasDerivAt.fun_sum fun i _ => ((s i).hd r v).const_mul _).deriv
  refine ((HI.sum fun i x => HI.sum fun j y => (h i x j y).mul (c i * c j)).cf fun r => ?_).2.trans (sc fun _ _ => sc fun _ _ => by ring)
  --> r : Space
  --> ⊢ ∑ i ∈ rg n, ∑ i_1 ∈ rg n, c i * c i_1 * (κ * ∑ k, lineDeriv ℝ (b i) r (ek k) * lineDeriv ℝ (b i_1) r (ek k) - U r * (b i r * b i_1 r)) = κ * ∑ k, lineDeriv ℝ (lc n c b) r (ek k) ^ 2 - U r * lc n c b r ^ 2
  simp only [d]; simp only [Fin.sum_univ_three, lc, sq, sum_mul_sum]; simp only [mul_sum, ← sum_add_distrib, ← sum_sub_distrib]; exact sc fun _ _ => sc fun _ _ => by ring

end
end
section
open MeasureTheory Finset
set_option maxHeartbeats 1000000
noncomputable section
lemma sks {M : Type} [AddCommMonoid M] (f : ℕ → M) {n a} (h : a < n+1) : ∑ t ∈ rg (n+1), f t = f a + ∑ t ∈ rg n, f (sk a t) := by
  rw [Finset.sum_range, Finset.sum_range, Fin.sum_univ_succAbove _ ⟨a,h⟩]; congr 2; funext t; congr 1
  --> t : Fin n  ⊢ ↑(⟨a, h⟩.succAbove t) = sk a ↑t
  simp only [sk, Fin.succAbove, Fin.lt_def, Fin.val_castSucc]; /-> ⊢ ↑(if ↑t < a then t.castSucc else t.succ) = if ↑t < a then ↑t else ↑t + 1 -/ split_ifs <;> rfl
lemma ketp {φ : ℕ → Space → ℝ} (hφ : ∀ i, Bd (φ i)) (s : ∀ i, Sm (φ i)) (n l) (σ : Fin n → Bool) : Sm (fun x => (ket (sob hφ) n l).1 (zp σ x)) ∧ ∀ x, (ket (sob hφ) n l).1 (zp σ x) ≠ 0 → ∑ i, (if σ i then 0 else 1) = ∑ t ∈ rg n, l t % 2 := by
  induction n generalizing l with
  --> σ : Fin 0 → Bool
  --> ⊢ (Sm fun x => ↑(ket ⋯ 0 l) (zp σ x)) ∧ ∀ (x : Fin 0 → Space), ↑(ket ⋯ 0 l) (zp σ x) ≠ 0 → (∑ i, if σ i = true then 0 else 1) = ∑ t ∈ rg 0, l t % 2
  | zero => exact ⟨contDiff_const, by simp⟩
  | succ n h =>
    --> h : ∀ (l : ℕ → ℕ) (σ : Fin n → Bool), (Sm fun x => ↑(ket ⋯ n l) (zp σ x)) ∧ ∀ (x : Fin n → Space), ↑(ket ⋯ n l) (zp σ x) ≠ 0 → (∑ i, if σ i = true then 0 else 1) = ∑ t ∈ rg n, l t % 2
    --> σ : Fin (n + 1) → Bool
    --> ⊢ (Sm fun x => ↑(ket ⋯ (n + 1) l) (zp σ x)) ∧ ∀ (x : Fin (n + 1) → Space), ↑(ket ⋯ (n + 1) l) (zp σ x) ≠ 0 → (∑ i, if σ i = true then 0 else 1) = ∑ t ∈ rg (n + 1), l t % 2
    obtain ⟨b, σ, rfl⟩ := exc σ
    --> b : Bool;  σ : Fin n → Bool
    --> ⊢ (Sm fun x => ↑(ket ⋯ (n + 1) l) (zp (b ∷ σ) x)) ∧ ∀ (x : Fin (n + 1) → Space), ↑(ket ⋯ (n + 1) l) (zp (b ∷ σ) x) ≠ 0 → (∑ i, if (b ∷ σ) i = true then 0 else 1) = ∑ t ∈ rg (n + 1), l t % 2
    have e (x) : zp (b ∷ σ) x = (x 0, b) ∷ zp σ fun i => x i.succ := by funext i; /-> i : Fin n.succ  ⊢ zp (b ∷ σ) x i = ((x 0, b) ∷ zp σ fun i => x i.succ) i -/ cases i using Fin.cases <;> rfl
    simp only [e, lap, so]
    --> ⊢ (Sm fun x => ∑ a ∈ rg (n + 1), (if b = sb (l a) then 1 else 0) * φ (l a / 2) (x 0) * ((-1) ^ a * ↑(ket ⋯ n fun t => l (sk a t)) (zp σ fun i => x i.succ))) ∧ ∀ (x : Fin (n + 1) → Space), ∑ a ∈ rg (n + 1), (if b = sb (l a) then 1 else 0) * φ (l a / 2) (x 0) * ((-1) ^ a * ↑(ket ⋯ n fun t => l (sk a t)) (zp σ fun i => x i.succ)) ≠ 0 → …
    refine ⟨ContDiff.sum fun a _ => ((contDiff_const (c := if b = sb (l a) then (1:ℝ) else 0)).mul ((s _).comp (f := fun x : Fin (n+1) → Space => x 0) (by fun_prop))).mul (contDiff_const.mul ((h _ σ).1.comp (f := fun (x : Fin (n+1) → Space) (i : Fin n) => x i.succ) (by fun_prop))), fun x k => ?_⟩
    --> x : Fin (n + 1) → Space
    --> k : ∑ a ∈ rg (n + 1), (if b = sb (l a) then 1 else 0) * φ (l a / 2) (x 0) * ((-1) ^ a * ↑(ket ⋯ n fun t => l (sk a t)) (zp σ fun i => x i.succ)) ≠ 0
    obtain ⟨a, m, k⟩ := exists_ne_zero_of_sum_ne_zero k
    --> a : ℕ;  m : a ∈ rg (n + 1)
    --> k : (if b = sb (l a) then 1 else 0) * φ (l a / 2) (x 0) * ((-1) ^ a * ↑(ket ⋯ n fun t => l (sk a t)) (zp σ fun i => x i.succ)) ≠ 0
    simp only [mul_ne_zero_iff] at k
    --> k : ((if b = sb (l a) then 1 else 0) ≠ 0 ∧ φ (l a / 2) (x 0) ≠ 0) ∧ (-1) ^ a ≠ 0 ∧ … ≠ 0
    rw [sks _ (mem_range.1 m), Fin.sum_univ_succ, ← (h _ σ).2 _ k.2.2, (ite_ne_right_iff.1 k.1.1).1]; congr 1
    --> ⊢ (if (sb (l a) ∷ σ) 0 = true then 0 else 1) = l a % 2
    simp [sb]; /-> ⊢ (if l a % 2 = 0 then 0 else 1) = l a % 2 -/ split_ifs <;> omega
lemma experm {σ : Fin 9 → Bool} (h : ∑ i, (if σ i then 0 else 1) = 4) : ∃ p : Equiv.Perm (Fin 9), σ ∘ p = sg0 := by
  have a : Fintype.card {i // ¬ sg0 i} = Fintype.card {i // ¬ σ i} := by
    rw [show Fintype.card {i // ¬ sg0 i} = 4 by decide, ← h, Fintype.card_subtype, card_filter]; /-> ⊢ (∑ i, if σ i = true then 0 else 1) = ∑ i, if ¬σ i = true then 1 else 0 -/ simp only [ite_not]
  let e := Fintype.equivOfCardEq a
  refine ⟨e.extendSubtype, funext fun i => ?_⟩
  --> i : Fin 9  ⊢ (σ ∘ ⇑e.extendSubtype) i = sg0 i
  have := e.extendSubtype_mem i; have := e.extendSubtype_not_mem i
  --> this✝ : ¬sg0 i = true → ¬σ (e.extendSubtype i) = true
  --> this : ¬¬sg0 i = true → ¬¬σ (e.extendSubtype i) = true
  show σ (e.extendSubtype i) = sg0 i; cases h1 : sg0 i <;> cases h2 : σ (e.extendSubtype i) <;> first | rfl | exact absurd h2 (e.extendSubtype_mem i (by simp [h1])) | exact absurd (by rw [h2]; simp) (e.extendSubtype_not_mem i (by simp [h1]))
theorem uppE {φ : ℕ → Space → ℝ} {κ U w M h c n} {W : T4} {l : ℕ → ℕ → ℕ} {x} (hφ : ∀ i, Bd (φ i)) (s : ∀ i, Sm (φ i)) (z : ∀ i r k, |r k| = L0 k → φ i r = 0) (hκ : 0 ≤ κ) (cU : Continuous U) (cw : Continuous fun p : Space × Space => w p.1 p.2) (cV : Continuous (VV U w c))
  (o : ∀ i < M, ∀ j < M, ∫ x, φ i x * φ j x ∂mB L0 = dl i j) (b1 : ∀ c, H1 (mB L0) κ U (lc M c φ) = qf M h c)
  (b2 : ∀ d : ℕ → ℝ, ∫ z, ∫ y, w y z * (∑ u ∈ rg (M*M), d u * (φ (u/M) y * φ (u%M) z))^2 ∂mB L0 ∂mB L0 ≤ 2 * qf (M*M) (fl M W) d)
  (hl : ∀ i < n, Inc (M*2) 9 (l i) ∧ ∑ t ∈ rg 9, l i t % 2 = 4) (E : qf n (fun i j => HE c h W (l i) (l j)) x < 0) : ∃ ψ, SY.IsState ψ ∧ En L0 κ (VV U w c) ψ < 0 := by
  have O := soo L0 hφ o
  --> O : ∀ i < M * 2, ∀ j < M * 2, ∫ (x : XX), so φ i x * so φ j x ∂mX L0 = dl i j
  obtain ⟨Ψ, e⟩ : ∃ Ψ, Ψ = ∑ i ∈ rg n, x i • ket (sob hφ) 9 (l i) := ⟨_, rfl⟩
  rw [← cien _ _ O c h W (fun i a => (hl i a).1) x e] at E
  --> E : c * ((ip (mX L0)) Ψ) Ψ + P2 M h (R1 (mX L0) ⋯ Ψ) + P4 M W (R2 (mX L0) ⋯ Ψ) < 0
  have m : Ψ ∈ SP (sob hφ) (M*2) 9 := e ▸ sum_mem fun i a => Submodule.smul_mem _ _ (Submodule.subset_span ⟨_, (hl i (mem_range.1 a)).1, rfl⟩)
  have ev (σ) : cmp9 Ψ σ = fun y => ∑ i ∈ rg n, x i * (ket (sob hφ) 9 (l i)).1 (zp σ y) := by funext y; /-> y : Cf  ⊢ cmp9 Ψ σ y = ∑ i ∈ rg n, x i * ↑(ket ⋯ 9 (l i)) (zp σ y) -/ simp [cmp9, e]
  have S (σ) : Sm (cmp9 Ψ σ) := by rw [ev]; /-> ⊢ Sm fun y => ∑ i ∈ rg n, x i * ↑(ket ⋯ 9 (l i)) (zp σ y) -/ exact ContDiff.sum fun i _ => contDiff_const.mul (ketp hφ s _ _ _).1
  obtain ⟨C, Cp, F⟩ := spinC L0 κ U w c Ψ fun σ y k => by
    --> σ : Fin 9 → Bool;  y : Cf;  k : cmp9 Ψ σ y ≠ 0  ⊢ ∃ p, σ ∘ ⇑p = sg0
    rw [ev] at k; obtain ⟨i, a, k⟩ := exists_ne_zero_of_sum_ne_zero k
    --> k✝ : (fun y => ∑ i ∈ rg n, x i * ↑(ket ⋯ 9 (l i)) (zp σ y)) y ≠ 0;  i : ℕ;  a : i ∈ rg n
    --> k : x i * ↑(ket ⋯ 9 (l i)) (zp σ y) ≠ 0
    exact experm (((ketp hφ s _ _ _).2 _ (right_ne_zero_of_mul k)).trans (hl i (mem_range.1 a)).2)
  --> C : ℝ;  Cp : C > 0;  F : ∑ σ, En L0 κ (VV U w c) (cmp9 Ψ σ) = C * En L0 κ (VV U w c) (cmp9 Ψ sg0)
  clear e ev
  have ex (b : Bool) : ∃ s < 2, b = sb s := by cases b <;> decide
  have sp {n} {v} (m : v ∈ SP (sob hφ) (M*2) (n+1)) {s} (hs : s < 2) (y x) : v.1 ((y, sb s) ∷ x) = ∑ a ∈ rg M, (AA (mX L0) (sob hφ) a s v).1 x * φ a y := by
    rw [(SPa _ _ O m).2, flat]; refine sc fun a _ => ?_
    --> a : ℕ;  x✝ : a < M
    --> ⊢ ∑ j ∈ rg 2, ↑((An (mX L0) ⋯) v) x * so φ (a * 2 + j) (y, sb s) = ↑((AA (mX L0) ⋯ a s) v) x * φ a y
    have : (a*2+1)/2 = a := by omega
    interval_cases s <;> simp [s2, so, sb, AA, this]
  have qn (n) (A : Mx) (x) : qf n (fun i j => -A i j) x = -qf n A x := by simp [qf]
  have R := red L0 hφ (κ := -κ) (lam := 0) (U := fun r => -U r) (w := fun y z => -w y z) (M := M) (m := 0) (h := fun a b => -h a b) (W := fun a b c d => -W a b c d) (-c) Ψ S cU.neg cw.neg hφ (fun s x => by
    --> s : Bool;  x : Fin 8 → XX
    --> ⊢ B1 L0 (-κ) 0 (fun r => -U r) M 0 φ φ (fun a b => -h a b) fun y => ↑Ψ ((y, s) ∷ x)
    obtain ⟨s, hs, rfl⟩ := ex s
    --> s : ℕ;  hs : s < 2
    --> ⊢ B1 L0 (-κ) 0 (fun r => -U r) M 0 φ φ (fun a b => -h a b) fun y => ↑Ψ ((y, sb s) ∷ x)
    simp only [B1, KK, ← AAe L0 hφ _ _ hs, qn, ← b1]; unfold lc; simp only [← sp m hs, zero_mul, zero_add, sum_range_zero, add_zero, H1, ← integral_neg]
    --> ⊢ ∫ (a : Space), -(κ * ∑ x_1, lineDeriv ℝ (fun x_2 => ↑Ψ ((x_2, sb s) ∷ x)) a (ek x_1) ^ 2 - U a * ↑Ψ ((a, sb s) ∷ x) ^ 2) ∂mB L0 ≤ ∫ (r : Space), -κ * ∑ k, lineDeriv ℝ (fun y => ↑Ψ ((y, sb s) ∷ x)) r (ek k) ^ 2 - -U r * ↑Ψ ((r, sb s) ∷ x) ^ 2 ∂mB L0
    exact (ic fun _ => by ring).le) (fun s t x => by
    --> s t : Bool;  x : Fin 7 → XX
    --> ⊢ B2 L0 M 0 φ φ (fun a b c d => -W a b c d) (fun y z => -w y z) fun y z => ↑Ψ ((y, s) ∷ (z, t) ∷ x)
    obtain ⟨s, hs, rfl⟩ := ex s; obtain ⟨t, ht, rfl⟩ := ex t
    --> s : ℕ;  hs : s < 2;  t : ℕ;  ht : t < 2
    --> ⊢ B2 L0 M 0 φ φ (fun a b c d => -W a b c d) (fun y z => -w y z) fun y z => ↑Ψ ((y, sb s) ∷ (z, sb t) ∷ x)
    have := b2 fun u => (AA (mX L0) (sob hφ) (u%M) t (AA (mX L0) (sob hφ) (u/M) s Ψ)).1 x
    --> this : ∫ (z : Space), ∫ (y : Space), w y z * (∑ u ∈ rg (M * M), ↑((AA (mX L0) ⋯ (u % M) t) ((AA (mX L0) ⋯ (u / M) s) Ψ)) x * (φ (u / M) y * φ (u % M) z)) ^ 2 ∂mB L0 ∂mB L0 ≤ 2 * qf (M * M) (fl M W) fun u => ↑((AA (mX L0) ⋯ (u % M) t) ((AA (mX L0) ⋯ (u / M) s) Ψ)) x
    have e (y z) : Ψ.1 ((y, sb s) ∷ (z, sb t) ∷ x) = ∑ a ∈ rg M, ∑ b ∈ rg M, (AA (mX L0) (sob hφ) b t (AA (mX L0) (sob hφ) a s Ψ)).1 x * (φ a y * φ b z) := by
      rw [sp m hs]; refine sc fun a _ => ?_; rw [sp (v := AA _ _ a s Ψ) ((SPa _ _ O m).1 _ (by omega)) ht, sum_mul]; /-> a : ℕ;  x✝ : a < M  ⊢ ∑ i ∈ rg M, ↑((AA (mX L0) ⋯ i t) ((AA (mX L0) ⋯ a s) Ψ)) x * φ i z * φ a y = … -/ exact sc fun _ _ => by ring
    simp only [B2, dd, ← AAe L0 hφ _ _ hs, ← AAe L0 hφ _ _ ht]
    --> ⊢ (2 * qf (M * M) (fl M fun a b c d => -W a b c d) fun u => ↑((AA (mX L0) ⋯ (u % M) t) ((AA (mX L0) ⋯ (u / M) s) Ψ)) x) ≤ ∫ (z : Space), ∫ (y : Space), -w y z * ↑Ψ ((y, sb s) ∷ (z, sb t) ∷ x) ^ 2 ∂mB L0 ∂mB L0 + 1 / 8 * (∫ (z : Space), KK L0 0 φ fun x_1 => ↑Ψ ((x_1, sb s) ∷ (z, sb t) ∷ x) ∂mB L0 + ∫ (y : Space), KK L0 0 φ fun z => ↑Ψ ((y, sb s) ∷ (z, sb t) ∷ x) ∂mB L0)
    unfold fl at this ⊢; simp only [KK, sum_range_zero, integral_zero, qn, neg_mul, integral_neg, e, ← flat']; /-> this : … ≤ 2 * qf (M * M) (fun u v => W (u / M) (u % M) (v / M) (v % M)) …  ⊢ (2 * -qf (M * M) (fun i j => W (i / M) (i % M) (j / M) (j % M)) …) ≤ -∫ (a : Space), ∫ (a_1 : Space), w a_1 a * (∑ u ∈ rg (M * M), ↑((AA (mX L0) ⋯ (u % M) t) ((AA (mX L0) ⋯ (u / M) s) Ψ)) x * (φ (u / M) a_1 * φ (u % M) a)) ^ 2 ∂mB L0 ∂mB L0 + 1 / 8 * (0 + 0) -/ linarith)
  --> R : 362880 * ((-c + 9 * 0) * ((ip (mX L0)) Ψ) Ψ + P2 M (fun a b => -h a b) (R1 (mX L0) ⋯ Ψ) + P4 M (fun a b c d => -W a b c d) (R2 (mX L0) ⋯ Ψ)) ≤ ∑ σ, En L0 (-κ) (VV (fun r => -U r) (fun y z => -w y z) (-c)) (cmp9 Ψ σ)
  have N (ψ) : En L0 (-κ) (VV (fun r => -U r) (fun y z => -w y z) (-c)) ψ = -En L0 κ (VV U w c) ψ := by
    simp only [En, ← integral_neg, VV, mul_neg, sum_sub_distrib, sum_neg_distrib]; /-> ⊢ (∫ (x : Fin 9 → Space), -κ * ∑ i, GR ψ i x + (-c + (-∑ x_1, ∑ x_2, (if x_1 = x_2 then 0 else 1 / 2) * w (x x_1) (x x_2) - -∑ x_1, U (x x_1))) * ψ x ^ 2 ∂Measure.pi fun x => mB L0) = ∫ (a : Fin 9 → Space), -(κ * ∑ i, GR ψ i a + (c + (∑ x, ∑ j, (if x = j then 0 else 1 / 2) * w (a x) (a j) - ∑ x, U (a x))) * ψ a ^ 2) ∂Measure.pi fun x => mB L0 -/ exact ic fun _ => by ring
  simp only [N, P2, P4, neg_mul, sum_neg_distrib, F] at R E
  --> E : c * ((ip (mX L0)) Ψ) Ψ + ∑ a ∈ rg M, ∑ b ∈ rg M, h a b * R1 (mX L0) ⋯ Ψ a b + ∑ a ∈ rg M, ∑ b ∈ rg M, ∑ c ∈ rg M, ∑ d ∈ rg M, W a b c d * R2 (mX L0) ⋯ Ψ a b c d < 0
  --> R : 362880 * ((-c + 9 * 0) * ((ip (mX L0)) Ψ) Ψ + -∑ x ∈ rg M, ∑ x_1 ∈ rg M, h x x_1 * R1 (mX L0) ⋯ Ψ x x_1 + -∑ x ∈ rg M, ∑ x_1 ∈ rg M, ∑ x_2 ∈ rg M, ∑ x_3 ∈ rg M, W x x_1 x_2 x_3 * R2 (mX L0) ⋯ Ψ x x_1 x_2 x_3) ≤ -(C * En L0 κ (VV U w c) (cmp9 Ψ sg0))
  refine cutoff hκ cV (S sg0) (fun i j a b x => ?_) (fun x i k e => ?_) (neg_of_mul_neg_right (by linarith) Cp.le)
  --> i j : Fin 9;  a : i ≠ j;  b : ↑i < 5 ↔ ↑j < 5;  x : Fin 9 → Space
  --> ⊢ cmp9 Ψ sg0 (x ∘ ⇑(Equiv.swap i j)) = -cmp9 Ψ sg0 x
  · rw [cmp9, cmp9, ← Ψ.2.2 i j a]; refine congrArg Ψ.1 (funext fun k => ?_)
    --> k : Fin 9  ⊢ zp sg0 (x ∘ ⇑(Equiv.swap i j)) k = (zp sg0 x ∘ ⇑(Equiv.swap i j)) k
    exact Prod.ext rfl (Equiv.apply_swap_eq_self (v := sg0) (by simpa [sg0] using b) k).symm
  --> x : Cf;  i : Fin 9;  k : Fin 3;  e : |(x i).ofLp k| = L0 k  ⊢ cmp9 Ψ sg0 x = 0
  · have t := Ψ.2.2.perm (.swap 0 i) (zp sg0 x)
    --> t : ↑Ψ (zp sg0 x ∘ ⇑(Equiv.swap 0 i)) = ↑↑(Equiv.Perm.sign (Equiv.swap 0 i)) * ↑Ψ (zp sg0 x)
    rw [← Matrix.cons_head_tail (_ ∘ _), (SPa _ _ O m).2, sz fun p _ => by simp [so, Matrix.vecHead, zp, z _ _ _ e]] at t
    --> t : 0 = ↑↑(Equiv.Perm.sign (Equiv.swap 0 i)) * ↑Ψ (zp sg0 x)
    exact (mul_eq_zero.1 t.symm).resolve_left (Int.cast_ne_zero.2 (Units.ne_zero _))
lemma leak {φ χ : ℕ → Space → ℝ} {θ : Space → ℝ} {w M} {W : T4} (hφ : ∀ i, Bd (φ i)) (wb : Bd2 w) (wp : ∀ x y, 0 ≤ w x y) (e : ∀ i x, φ i x = χ i x * θ x) (t : ∀ x, θ x^2 ≤ 1)
  (h : ∀ a < M, ∀ b < M, ∀ c < M, ∀ d < M, J2 volume w (χ a * χ c) (χ b * χ d) (W a b c d)) (d : ℕ → ℝ) :
  ∫ z, ∫ y, w y z * (∑ u ∈ rg (M*M), d u * (φ (u/M) y * φ (u%M) z))^2 ∂mB L0 ∂mB L0 ≤ 2 * qf (M*M) (fl M fun a b c d => 1/2 * W a b c d) d := by
  have H := HI.qf (n := M*M) (A := fl M W) (w := fun p : Space × Space => w p.1 p.2) (f := fun u p => χ (u/M) p.1 * χ (u%M) p.2) (fun u a v b => HI.cf (h _ (Nat.div_lt_of_lt_mul a) _ (Nat.mod_lt _ (Nat.pos_of_lt_mul_left a)) _ (Nat.div_lt_of_lt_mul b) _ (Nat.mod_lt _ (Nat.pos_of_lt_mul_left a))) fun p => by simp only [Pi.mul_apply]; ring) d
  --> H : HI (volume.prod volume) (fun x => w x.1 x.2 * (∑ i ∈ rg (M * M), d i * (χ (i / M) x.1 * χ (i % M) x.2)) ^ 2) (qf (M * M) (fl M W) d)
  rw [show 2 * qf (M*M) (fl M fun a b c d => 1/2 * W a b c d) d = qf (M*M) (fl M W) d by unfold fl; rw [qf_mul]; ring, ← H.2]
  --> ⊢ … ≤ ∫ (x : Space × Space), (fun x => w x.1 x.2 * (∑ i ∈ rg (M * M), d i * (χ (i / M) x.1 * χ (i % M) x.2)) ^ 2) x ∂volume.prod volume
  have m : (mB L0).prod (mB L0) ≤ volume.prod volume := by rw [mBe, Measure.prod_restrict]; /-> ⊢ (volume.prod volume).restrict (bx3 L0 ×ˢ bx3 L0) ≤ volume.prod volume -/ exact Measure.restrict_le_self
  have b : Bd fun p : Space × Space => w p.1 p.2 * (∑ u ∈ rg (M*M), d u * (φ (u/M) p.1 * φ (u%M) p.2))^2 := by bd
  refine (integral_prod_symm _ b.i).ge.trans ((integral_mono b.i (H.1.mono_measure m) fun p => mul_le_mul_of_nonneg_left ?_ (wp _ _)).trans (integral_mono_measure m (ae_of_all _ fun p => mul_nonneg (wp _ _) (sq_nonneg _)) H.1))
  --> p : Space × Space
  --> ⊢ (∑ u ∈ rg (M * M), d u * (φ (u / M) p.1 * φ (u % M) p.2)) ^ 2 ≤ (∑ i ∈ rg (M * M), d i * (χ (i / M) p.1 * χ (i % M) p.2)) ^ 2
  rw [sc (g := fun u => d u * (χ (u/M) p.1 * χ (u%M) p.2) * (θ p.1 * θ p.2)) fun _ _ => by simp only [e]; ring, ← sum_mul, mul_pow, mul_pow]
  --> ⊢ … * (θ p.1 ^ 2 * θ p.2 ^ 2) ≤ (∑ i ∈ rg (M * M), d i * (χ (i / M) p.1 * χ (i % M) p.2)) ^ 2
  exact mul_le_of_le_one_right (sq_nonneg _) (mul_le_one₀ (t _) (sq_nonneg _) (t _))
lemma HEf {e h W} {l k o : ℕ → ℕ} (z : ∀ t < 9, o (k t) = 0) (b : ∀ p, o p ≤ 1) : HE e h W l k = if 2 < ∑ t ∈ rg 9, o (l t) then 0 else e * ovl 9 l k + (∑ a ∈ rg 9, if ∑ t ∈ rg 9, o (l t) = o (l a) then ∑ c ∈ rg 9, (-1)^(a+c) * (sv1 h (l a) (k c) * ovl 8 (fun t => l (sk a t)) (fun t => k (sk c t))) else 0) +
  ∑ a ∈ rg 9, ∑ b ∈ rg 8, if ∑ t ∈ rg 9, o (l t) = o (l a) + o (l (sk a b)) then ∑ c ∈ rg 9, ∑ d ∈ rg 8, (if ∀ t < 7, l (sk a (sk b t)) = k (sk c (sk d t)) then (-1)^(a+c) * ((-1)^(b+d) * sv2 W (l a) (l (sk a b)) (k c) (k (sk c d))) else 0) else 0 := by
  have sl {n t} (a) (_ : t < n) : sk a t < n+1 := by unfold sk; /-> ⊢ (if t < a then t else t + 1) < n + 1 -/ split_ifs <;> omega
  have Z {n} {l k : ℕ → ℕ} (z : ∀ t < n, o (k t) = 0) (h : ∑ t ∈ rg n, o (l t) ≠ 0) : ovl n l k = 0 := if_neg fun e => h (sum_eq_zero fun t a => by rw [mem_range] at a; /-> z✝ : ∀ t < 9, o (k✝ t) = 0;  n : ℕ;  z : ∀ t < n, o (k t) = 0;  h : ∑ t ∈ rg n, o (l t) ≠ 0;  e : ∀ t < n, l t = k t;  t : ℕ;  a : t < n  ⊢ o (l t) = 0 -/ rw [e t a, z t a])
  have A (a) (i : a < 9) (n : ∑ t ∈ rg 9, o (l t) ≠ o (l a)) (c) : ovl 8 (fun t => l (sk a t)) (fun t => k (sk c t)) = 0 := Z (fun t x => z _ (sl _ x)) (by rw [sks _ i] at n; /-> a : ℕ;  i : a < 9;  n : o (l a) + ∑ t ∈ rg 8, o (l (sk a t)) ≠ o (l a);  c : ℕ  ⊢ ∑ t ∈ rg 8, o (l (sk a t)) ≠ 0 -/ omega)
  have B (a) (i : a < 9) (b) (j : b < 8) (n : ∑ t ∈ rg 9, o (l t) ≠ o (l a) + o (l (sk a b))) (c d) : ovl 7 (fun t => l (sk a (sk b t))) (fun t => k (sk c (sk d t))) = 0 := Z (fun t x => z _ (sl _ (sl _ x))) (by rw [sks _ i, sks _ j] at n; /-> a : ℕ;  i : a < 9;  b : ℕ;  j : b < 8;  n : o (l a) + (o (l (sk a b)) + ∑ t ∈ rg 7, o (l (sk a (sk b t)))) ≠ o (l a) + o (l (sk a b));  c d : ℕ  ⊢ ∑ t ∈ rg 7, o (l (sk a (sk b t))) ≠ 0 -/ omega)
  unfold HE; split_ifs with g
  --> g : 2 < ∑ t ∈ rg 9, o (l t)
  --> ⊢ e * ovl 9 l k + ∑ a ∈ rg 9, … + ∑ a ∈ rg 9, ∑ b ∈ rg 8, ∑ c ∈ rg 9, ∑ d ∈ rg 8, (-1) ^ (a + c) * ((-1) ^ (b + d) * (… * ovl 7 (fun t => l (sk a (sk b t))) fun t => k (sk c (sk d t)))) = 0
  · rw [Z z (by omega), sz fun a i => by simp [A a i (by have := b (l a); omega)], sz fun a i => sz fun c j => by simp [B a i c j (by have := b (l a); have := b (l (sk a c)); omega)]]; /-> ⊢ e * 0 + 0 + 0 = 0 -/ simp
  --> g : ¬2 < ∑ t ∈ rg 9, o (l t)  ⊢ (long)
  refine congrArg₂ _ (congrArg _ (sc fun a i => ?_)) (sc fun a i => sc fun c j => ?_) <;> split_ifs with n
  --> a : ℕ;  i : a < 9;  n : ∑ t ∈ rg 9, o (l t) = o (l a)
  --> ⊢ … = ∑ c ∈ rg 9, (-1) ^ (a + c) * (sv1 h (l a) (k c) * ovl 8 (fun t => l (sk a t)) fun t => k (sk c t))
  · rfl
  --> a : ℕ;  i : a < 9;  n : ¬∑ t ∈ rg 9, o (l t) = o (l a)
  --> ⊢ ∑ c ∈ rg 9, (-1) ^ (a + c) * (sv1 h (l a) (k c) * ovl 8 (fun t => l (sk a t)) fun t => k (sk c t)) = 0
  · simp [A a i n]
  --> a : ℕ;  i : a < 9;  c : ℕ;  j : c < 8;  n : ∑ t ∈ rg 9, o (l t) = o (l a) + o (l (sk a c))
  --> ⊢ ∑ c_1 ∈ rg 9, ∑ d ∈ rg 8, (-1) ^ (a + c_1) * ((-1) ^ (c + d) * (sv2 W (l a) (l (sk a c)) (k c_1) (k (sk c_1 d)) * ovl 7 (fun t => l (sk a (sk c t))) fun t => k (sk c_1 (sk d t)))) = ∑ c_1 ∈ rg 9, ∑ d ∈ rg 8, if ∀ t < 7, l (sk a (sk c t)) = k (sk c_1 (sk d t)) then (-1) ^ (a + c_1) * ((-1) ^ (c + d) * sv2 W (l a) (l (sk a c)) (k c_1) (k (sk c_1 d))) else 0
  · simp only [ovl, mul_ite, mul_one, mul_zero]
  --> a : ℕ;  i : a < 9;  c : ℕ;  j : c < 8;  n : ¬∑ t ∈ rg 9, o (l t) = o (l a) + o (l (sk a c))
  --> ⊢ ∑ c_1 ∈ rg 9, ∑ d ∈ rg 8, (-1) ^ (a + c_1) * ((-1) ^ (c + d) * (sv2 W (l a) (l (sk a c)) (k c_1) (k (sk c_1 d)) * ovl 7 (fun t => l (sk a (sk c t))) fun t => k (sk c_1 (sk d t)))) = 0
  · simp [B a i c j n]

end
end
section
open MeasureTheory Finset
set_option maxHeartbeats 1000000
noncomputable section
def tht (x : ℕ → ℝ) (c : ℕ) (t : ℝ) : ℝ := max 0 (min 1 ((t - x c) / (x (c+1) - x c)))
def hat (n : ℕ) (x : ℕ → ℝ) (W : Mx) (a : ℕ) (t : ℝ) : ℝ := W (ci n x t) a + tht x (ci n x t) t * (W (ci n x t+1) a - W (ci n x t) a)
lemma th01 (x c t) : 0 ≤ tht x c t ∧ tht x c t ≤ 1 := by simp [tht]
lemma hatb (n x W a) : Bd (hat n x W a) := (stb n x (W · a)).add (Bd.mul ⟨measurable_const.max (measurable_const.min ((measurable_id.sub (stb n x x).m).div (stb n x fun c => x (c+1) - x c).m)), 1, fun t => abs_le.2 ⟨by linarith [(th01 x (ci n x t) t).1], (th01 ..).2⟩⟩ (stb n x fun c => W (c+1) a - W c a))
lemma the {x : ℕ → ℝ} {c t} (h : t ∈ Set.Ioc (x c) (x (c+1))) : tht x c t = (t - x c) / (x (c+1) - x c) := by
  obtain ⟨a,b⟩ := h; /-> a : x c < t;  b : t ≤ x (c + 1) -/ rw [tht, min_eq_right (div_le_one_of_le₀ (by linarith) (by linarith)), max_eq_right (div_nonneg (by linarith) (by linarith))]
def Pb (m : ℕ) (X p : ℕ → ℝ) (t : ℝ) := (∀ a < m, 0 ≤ p a) ∧ ∑ a ∈ rg m, p a = 1 ∧ ∑ a ∈ rg m, p a * X a = t
lemma hatp {n x m X} {W : Mx} (H : Mesh n x) (h : ∀ c < n+1, Pb m X (W c) (x c)) {t} (k : t ∈ Set.Ioc (-x n) (x n)) : Pb m X (hat n x W · t) t := by
  have l := H.lt t; have e := the (H.mem k); have d := sub_pos.2 (H.2.2 _ l); have b := th01 x (ci n x t) t
  --> l : ci n x t < n;  e : tht x (ci n x t) t = (t - x (ci n x t)) / (x (ci n x t + 1) - x (ci n x t))
  --> d : 0 < x (ci n x t + 1) - x (ci n x t);  b : 0 ≤ tht x (ci n x t) t ∧ tht x (ci n x t) t ≤ 1
  unfold hat; generalize ci n x t = c at *
  --> c : ℕ;  l : c < n;  e : tht x c t = (t - x c) / (x (c + 1) - x c);  d : 0 < x (c + 1) - x c
  --> b : 0 ≤ tht x c t ∧ tht x c t ≤ 1
  --> ⊢ Pb m X (fun x_1 => W c x_1 + tht x c t * (W (c + 1) x_1 - W c x_1)) t
  have p := h c (by omega); have q := h (c+1) (by omega)
  --> p : Pb m X (W c) (x c);  q : Pb m X (W (c + 1)) (x (c + 1))
  refine ⟨fun a i => by nlinarith [mul_nonneg (p.1 a i) (sub_nonneg.2 b.2), mul_nonneg (q.1 a i) b.1], ?_, ?_⟩
  --> ⊢ ∑ a ∈ rg m, (fun x_1 => W c x_1 + tht x c t * (W (c + 1) x_1 - W c x_1)) a = 1
  · simp [sum_add_distrib, ← mul_sum, p.2.1, q.2.1]
  --> ⊢ ∑ a ∈ rg m, (fun x_1 => W c x_1 + tht x c t * (W (c + 1) x_1 - W c x_1)) a * X a = t
  · simp only [add_mul, mul_assoc, sub_mul, sum_add_distrib, ← mul_sum, sum_sub_distrib, p.2.2, q.2.2, e]; field_simp; /-> ⊢ x c + (t - x c) = t -/ ring
def HH (n : ℕ) (x : ℕ → ℝ) (W : Mx) (v : ℕ → ℝ) (a : ℕ) := ∑ c ∈ rg n, (W c a + W (c+1) a) * (x (c+1) - x c) / 2 * v c
lemma hati {n x} (H : Mesh n x) (W v a) : HI (nu (x n)) (fun t => st n x v t * hat n x W a t) (HH n x W v a) := by
  have b := (stb n x v).mul (hatb n x W a)
  --> b : Bd fun x_1 => st n x v x_1 * hat n x W a x_1
  refine ⟨b.i, (H.sp (fun c t => v c * (W c a + tht x c t * (W (c+1) a - W c a))) b).trans (sc fun c l => ?_)⟩
  --> c : ℕ;  l : c < n
  --> ⊢ ∫ (t : ℝ), v c * (W c a + tht x c t * (W (c + 1) a - W c a)) ∂io (x c) (x (c + 1)) = (W c a + W (c + 1) a) * (x (c + 1) - x c) / 2 * v c
  have d := H.2.2 c l
  --> d : x c < x (c + 1)
  refine (setIntegral_congr_fun measurableSet_Ioc fun t k => ?_).trans ((((ioc d.le (W c a)).add (((iol d.le).sub (ioc d.le (x c))).mul ((W (c+1) a - W c a)/(x (c+1) - x c)))).mul (v c)).2.trans ?_)
  --> t : ℝ;  k : t ∈ Set.Ioc (x c) (x (c + 1))
  --> ⊢ … = v c * (W c a + (W (c + 1) a - W c a) / (x (c + 1) - x c) * (t - x c))
  · simp only [the k]; /-> ⊢ v c * (W c a + (t - x c) / (x (c + 1) - x c) * (W (c + 1) a - W c a)) = … -/ ring
  --> ⊢ v c * ((x (c + 1) - x c) * W c a + (W (c + 1) a - W c a) / (x (c + 1) - x c) * (x (c + 1) ^ 2 / 2 - x c ^ 2 / 2 - (x (c + 1) - x c) * x c)) = …
  · have := sub_pos.2 d; field_simp; /-> this : 0 < x (c + 1) - x c  ⊢ v c * ((x (c + 1) - x c) ^ 2 * W c a * 2 + (W (c + 1) a - W c a) * (x (c + 1) ^ 2 - x c ^ 2 - x c * (x (c + 1) - x c) * 2)) = v c * (x (c + 1) - x c) ^ 2 * (W c a + W (c + 1) a) -/ ring
def hk (m : ℕ) (X : ℕ → ℝ) (p : ℕ → ℝ → ℝ) (k s t : ℝ) : ℝ := ∑ a ∈ rg m, ∑ b ∈ rg m, Real.exp (-k * (X a - X b)^2) * (p a s * p b t)
lemma hks (m X p k) : KS (hk m X p k) := fun s t => sum_comm.trans (sc fun a _ => sc fun b _ => by rw [sub_sq_comm]; /-> ⊢ Real.exp (-k * (X a - X b) ^ 2) * (p b s * p a t) = Real.exp (-k * (X a - X b) ^ 2) * (p a t * p b s) -/ ring)
lemma hkb (m X n x W k) : Bd2 (hk m X (hat n x W) k) := by have := hatb n x W; unfold hk; /-> this : ∀ (a : ℕ), Bd (hat n x W a)  ⊢ Bd2 fun s t => ∑ a ∈ rg m, ∑ b ∈ rg m, Real.exp (-k * (X a - X b) ^ 2) * (hat n x W a s * hat n x W b t) -/ bd
def HJ (n m : ℕ) (x X : ℕ → ℝ) (W : Mx) (k : ℝ) (u v : ℕ → ℝ) := ∑ a ∈ rg m, HH n x W u a * ∑ b ∈ rg m, Real.exp (-k * (X a - X b)^2) * HH n x W v b
lemma hatj {n x} (H : Mesh n x) (m X W k u v) : J2 (nu (x n)) (hk m X (hat n x W) k) (st n x u) (st n x v) (HJ n m x X W k u v) := by
  have t (a b) : HI ((nu (x n)).prod (nu (x n))) _ _ := ⟨(hati H W u a).1.mul_prod (hati H W v b).1, integral_prod_mul (fun t => st n x u t * hat n x W a t) fun t => st n x v t * hat n x W b t⟩
  --> t : ∀ (a b : ℕ), HI ((nu (x n)).prod (nu (x n))) (fun z => st n x u z.1 * hat n x W a z.1 * (st n x v z.2 * hat n x W b z.2)) ((∫ (x_1 : ℝ), st n x u x_1 * hat n x W a x_1 ∂nu (x n)) * ∫ (y : ℝ), st n x v y * hat n x W b y ∂nu (x n))
  refine ((HI.sum (n := m) fun a _ => HI.sum (n := m) fun b _ => (t a b).mul (Real.exp (-k * (X a - X b)^2))).cf fun p => ?_).cv ?_ <;> simp only [hk, HJ, (hati H _ _ _).2, sum_mul, mul_sum] <;> exact sc fun _ _ => sc fun _ _ => by ring
lemma hatz {n m : ℕ} {x X u v : ℕ → ℝ} {W : Mx} {σ τ k : ℝ} (h : ∀ c < n, x (n-1-c+1) - x (n-1-c) = x (c+1) - x c) (hX : ∀ a < m, X (m-1-a) = -X a) (hW : ∀ c < n+1, ∀ a < m, W (n-c) (m-1-a) = W c a) (hu : ∀ c < n, u (n-1-c) = σ * u c) (hv : ∀ c < n, v (n-1-c) = τ * v c) : HJ n m x X W k u v = σ * τ * HJ n m x X W k u v := by
  have e {σ} {u : ℕ → ℝ} (hu : ∀ c < n, u (n-1-c) = σ * u c) (a) (i : a < m) : HH n x W u (m-1-a) = σ * HH n x W u a := srf fun c l => by
    --> hu✝ : ∀ c < n, u✝ (n - 1 - c) = σ✝ * u✝ c;  a : ℕ;  i : a < m;  c : ℕ;  l : c < n
    --> ⊢ (W (n - 1 - c) (m - 1 - a) + W (n - 1 - c + 1) (m - 1 - a)) * (x (n - 1 - c + 1) - x (n - 1 - c)) / 2 * u (n - 1 - c) = σ * ((W c a + W (c + 1) a) * (x (c + 1) - x c) / 2 * u c)
    rw [h c l, hu c l, show n-1-c+1 = n-c by omega, show n-1-c = n-(c+1) by omega, hW _ (by omega) a i, hW _ (by omega) a i]; /-> ⊢ (W (c + 1) a + W c a) * (x (c + 1) - x c) / 2 * (σ * u c) = … -/ ring
  refine srf fun a i => ?_
  --> a : ℕ;  i : a < m
  --> ⊢ HH n x W u (m - 1 - a) * ∑ b ∈ rg m, Real.exp (-k * (X (m - 1 - a) - X b) ^ 2) * HH n x W v b = σ * τ * (HH n x W u a * ∑ b ∈ rg m, Real.exp (-k * (X a - X b) ^ 2) * HH n x W v b)
  rw [e hu a i, mul_mul_mul_comm]; /-> ⊢ σ * HH n x W u a * … = σ * HH n x W u a * (τ * …) -/ exact congrArg _ (srf fun b j => by rw [e hv b j, hX a i, hX b j, show (-X a - -X b)^2 = (X a - X b)^2 by ring]; /-> b : ℕ;  j : b < m  ⊢ Real.exp (-k * (X a - X b) ^ 2) * (τ * HH n x W v b) = τ * (Real.exp (-k * (X a - X b) ^ 2) * HH n x W v b) -/ ring)
lemma jen1 {m K X p q s t} {w a : ℕ → ℝ} {L u v : ℝ} (P : Pb m X p s) (Q : Pb m X q t) (b : ∀ a < m, |X a| ≤ L) (h : ∀ d, |d| ≤ 2*L → u * d + v ≤ ∑ k ∈ rg K, w k * Real.exp (-a k * d^2)) :
    u * (s-t) + v ≤ ∑ k ∈ rg K, w k * ∑ i ∈ rg m, ∑ j ∈ rg m, Real.exp (-a k * (X i - X j)^2) * (p i * q j) := by
  convert sle fun i x => sle fun j y => mul_le_mul_of_nonneg_right (h (X i - X j) (by linarith [abs_sub (X i) (X j), b i x, b j y])) (mul_nonneg (P.1 i x) (Q.1 j y)) using 1
  --> ⊢ u * (s - t) + v = ∑ i ∈ rg m, ∑ i_1 ∈ rg m, (u * (X i - X i_1) + v) * (p i * q i_1)
  · have e (i j) : (u * (X i - X j) + v) * (p i * q j) = p i * X i * (u * q j) + p i * (v * q j - u * (q j * X j)) := by ring
    simp only [e, sum_add_distrib, ← mul_sum, sum_sub_distrib, ← sum_mul, P.2.1, P.2.2, Q.2.1, Q.2.2]; /-> ⊢ u * (s - t) + v = s * (u * 1) + 1 * (v * 1 - u * t) -/ ring
  --> ⊢ … = ∑ i ∈ rg m, ∑ i_1 ∈ rg m, (∑ k ∈ rg K, w k * Real.exp (-a k * (X i - X i_1) ^ 2)) * (p i * q i_1)
  · simp only [mul_sum, sum_mul, mul_assoc]; /-> ⊢ ∑ x ∈ rg K, ∑ x_1 ∈ rg m, ∑ i ∈ rg m, w x * (Real.exp (-a x * (X x_1 - X i) ^ 2) * (p x_1 * q i)) = ∑ x ∈ rg m, ∑ x_1 ∈ rg m, ∑ x_2 ∈ rg K, w x_2 * (Real.exp (-a x_2 * (X x - X x_1) ^ 2) * (p x * q x_1)) -/ exact (c3 ..).symm
lemma jen3 {K m0 m1 m2 X0 X1 X2} {p0 p1 p2 : ℕ → ℝ → ℝ} {w a : ℕ → ℝ} {e} {x y : Space} (h : ∀ r, 0 ≤ r → r ≤ 17 → r + e ≤ GS K w a r)
  (b0 : ∀ a < m0, |X0 a| ≤ 1.9) (b1 : ∀ a < m1, |X1 a| ≤ 3.2) (b2 : ∀ a < m2, |X2 a| ≤ 7.6)
  (P0 : Pb m0 X0 (p0 · (x 0)) (x 0)) (P1 : Pb m1 X1 (p1 · (x 1)) (x 1)) (P2 : Pb m2 X2 (p2 · (x 2)) (x 2))
  (Q0 : Pb m0 X0 (p0 · (y 0)) (y 0)) (Q1 : Pb m1 X1 (p1 · (y 1)) (y 1)) (Q2 : Pb m2 X2 (p2 · (y 2)) (y 2)) :
  ‖x-y‖ + e ≤ K3 K w (fun k => hk m0 X0 p0 (a k)) (fun k => hk m1 X1 p1 (a k)) (fun k => hk m2 X2 p2 (a k)) x y := by
  obtain ⟨g, g1, g2⟩ := exists_dual_vector'' ℝ (x-y)
  --> g : StrongDual ℝ Space;  g1 : ‖g‖ ≤ 1;  g2 : g (x - y) = ↑‖x - y‖
  have ge (r : Space) : g r = g (ek 0) * r 0 + g (ek 1) * r 1 + g (ek 2) * r 2 := by
    conv_lhs => rw [show r = r 0 • ek 0 + r 1 • ek 1 + r 2 • ek 2 by ext i; /-> i : Fin 3  ⊢ r.ofLp i = (r.ofLp 0 • ek 0 + r.ofLp 1 • ek 1 + r.ofLp 2 • ek 2).ofLp i -/ fin_cases i <;> simp [ek]]
    --> ⊢ g (r.ofLp 0 • ek 0 + r.ofLp 1 • ek 1 + r.ofLp 2 • ek 2) = …
    simp [mul_comm]
  have A (u v z : ℝ) (i : |u| ≤ 2*1.9) (j : |v| ≤ 2*3.2) (k : |z| ≤ 2*7.6) : g (ek 2) * z + (g (ek 0) * u + g (ek 1) * v + e) ≤ ∑ k ∈ rg K, w k * Real.exp (-a k * u^2) * Real.exp (-a k * v^2) * Real.exp (-a k * z^2) := by
    have n : ‖v3 u v z‖^2 = u^2+v^2+z^2 := nsq _
    have s {u L : ℝ} (h : |u| ≤ L) : u^2 ≤ L^2 := by rw [← sq_abs]; /-> ⊢ |u| ^ 2 ≤ L ^ 2 -/ gcongr
    have := h ‖v3 u v z‖ (norm_nonneg _) (le_of_sq_le_sq (by linarith [s i, s j, s k]) (by norm_num))
    --> this : ‖v3 u v z‖ + e ≤ GS K w a ‖v3 u v z‖
    simp only [GS, n, mul_add, Real.exp_add, ← mul_assoc] at this
    --> this : ‖v3 u v z‖ + e ≤ ∑ x ∈ rg K, w x * Real.exp (-a x * u ^ 2) * Real.exp (-a x * v ^ 2) * Real.exp (-a x * z ^ 2)
    have l : g (v3 u v z) = g (ek 0) * u + g (ek 1) * v + g (ek 2) * z := ge _
    linarith [(le_abs_self _).trans (g.le_of_opNorm_le g1 (v3 u v z))]
  have B (u v i j) := jen1 P2 Q2 b2 fun z k => A u v z i j k
  --> B : ∀ (u v : ℝ), |u| ≤ 2 * 1.9 → |v| ≤ 2 * 3.2 → g (ek 2) * (x.ofLp 2 - y.ofLp 2) + (g (ek 0) * u + g (ek 1) * v + e) ≤ ∑ k ∈ rg K, w k * Real.exp (-a k * u ^ 2) * Real.exp (-a k * v ^ 2) * ∑ i ∈ rg m2, ∑ j ∈ rg m2, Real.exp (-a k * (X2 i - X2 j) ^ 2) * (p2 i (x.ofLp 2) * p2 j (y.ofLp 2))
  have C (u i) := jen1 (K := K) (a := a) (u := g (ek 1)) (v := g (ek 0) * u + g (ek 2) * (x 2 - y 2) + e) (w := fun k => w k * Real.exp (-a k * u^2) * hk m2 X2 p2 (a k) (x 2) (y 2)) P1 Q1 b1 fun v j => le_of_eq_of_le (by ring) ((B u v i j).trans_eq (sc fun _ _ => by unfold hk; /-> u : ℝ;  i : |u| ≤ 2 * 1.9;  v : ℝ;  j : |v| ≤ 2 * 3.2;  x✝ : x✝¹ < K  ⊢ w x✝¹ * Real.exp (-a x✝¹ * u ^ 2) * Real.exp (-a x✝¹ * v ^ 2) * ∑ i ∈ rg m2, ∑ j ∈ rg m2, Real.exp (-a x✝¹ * (X2 i - X2 j) ^ 2) * (p2 i (x.ofLp 2) * p2 j (y.ofLp 2)) = (w x✝¹ * Real.exp (-a x✝¹ * u ^ 2) * ∑ a_1 ∈ rg m2, ∑ b ∈ rg m2, Real.exp (-a x✝¹ * (X2 a_1 - X2 b) ^ 2) * (p2 a_1 (x.ofLp 2) * p2 b (y.ofLp 2))) * Real.exp (-a x✝¹ * v ^ 2) -/ exact mul_right_comm ..))
  --> C : ∀ (u : ℝ), |u| ≤ 2 * 1.9 → g (ek 1) * (x.ofLp 1 - y.ofLp 1) + (g (ek 0) * u + g (ek 2) * (x.ofLp 2 - y.ofLp 2) + e) ≤ ∑ k ∈ rg K, w k * Real.exp (-a k * u ^ 2) * hk m2 X2 p2 (a k) (x.ofLp 2) (y.ofLp 2) * ∑ i ∈ rg m1, ∑ j ∈ rg m1, Real.exp (-a k * (X1 i - X1 j) ^ 2) * (p1 i (x.ofLp 1) * p1 j (y.ofLp 1))
  have D := jen1 (K := K) (a := a) (u := g (ek 0)) (v := g (ek 1) * (x 1 - y 1) + g (ek 2) * (x 2 - y 2) + e) (w := fun k => w k * hk m2 X2 p2 (a k) (x 2) (y 2) * hk m1 X1 p1 (a k) (x 1) (y 1)) P0 Q0 b0 fun u i => le_of_eq_of_le (by ring) ((C u i).trans_eq (sc fun _ _ => by rw [← hk]; /-> u : ℝ;  i : |u| ≤ 2 * 1.9;  x✝ : x✝¹ < K  ⊢ w x✝¹ * Real.exp (-a x✝¹ * u ^ 2) * hk m2 X2 p2 (a x✝¹) (x.ofLp 2) (y.ofLp 2) * hk m1 X1 p1 (a x✝¹) (x.ofLp 1) (y.ofLp 1) = w x✝¹ * hk m2 X2 p2 (a x✝¹) (x.ofLp 2) (y.ofLp 2) * hk m1 X1 p1 (a x✝¹) (x.ofLp 1) (y.ofLp 1) * Real.exp (-a x✝¹ * u ^ 2) -/ ring))
  --> D : g (ek 0) * (x.ofLp 0 - y.ofLp 0) + (g (ek 1) * (x.ofLp 1 - y.ofLp 1) + g (ek 2) * (x.ofLp 2 - y.ofLp 2) + e) ≤ ∑ k ∈ rg K, w k * hk m2 X2 p2 (a k) (x.ofLp 2) (y.ofLp 2) * hk m1 X1 p1 (a k) (x.ofLp 1) (y.ofLp 1) * ∑ i ∈ rg m0, ∑ j ∈ rg m0, Real.exp (-a k * (X0 i - X0 j) ^ 2) * (p0 i (x.ofLp 0) * p0 j (y.ofLp 0))
  refine le_of_eq_of_le ?_ (D.trans_eq (sc fun _ _ => by rw [← hk]; /-> x✝ : x✝¹ < K  ⊢ w x✝¹ * hk m2 X2 p2 (a x✝¹) (x.ofLp 2) (y.ofLp 2) * hk m1 X1 p1 (a x✝¹) (x.ofLp 1) (y.ofLp 1) * hk m0 X0 p0 (a x✝¹) (x.ofLp 0) (y.ofLp 0) = w x✝¹ * ((fun k => hk m0 X0 p0 (a k)) x✝¹ (x.ofLp 0) (y.ofLp 0) * (fun k => hk m1 X1 p1 (a k)) x✝¹ (x.ofLp 1) (y.ofLp 1) * (fun k => hk m2 X2 p2 (a k)) x✝¹ (x.ofLp 2) (y.ofLp 2)) -/ ring))
  --> ⊢ ‖x - y‖ + e = g (ek 0) * (x.ofLp 0 - y.ofLp 0) + (g (ek 1) * (x.ofLp 1 - y.ofLp 1) + g (ek 2) * (x.ofLp 2 - y.ofLp 2) + e)
  rw [ge] at g2; simp at g2; /-> g2 : g (ek 0) * (x.ofLp 0 - y.ofLp 0) + g (ek 1) * (x.ofLp 1 - y.ofLp 1) + g (ek 2) * (x.ofLp 2 - y.ofLp 2) = ‖x - y‖ -/ linarith
lemma cover (x : ℕ → ℝ) {r n} (a : x 0 ≤ r) (b : r < x n) : ∃ i < n, x i ≤ r ∧ r ≤ x (i+1) := by
  induction n with
  | zero => linarith
  | succ n h =>
    rcases lt_or_ge r (x n) with c | c
    · exact (h c).imp fun _ k => ⟨by omega, k.2⟩
    · exact ⟨n, by omega, c, b.le⟩
lemma GSm {n} {w a : ℕ → ℝ} (h : ∀ k < n, 0 ≤ a k ∧ 0 ≤ w k * a k) {r s : ℝ} (p : 0 ≤ r) (l : r ≤ s) : GS n w a s ≤ GS n w a r := sle fun k i => by
  --> ⊢ w k * Real.exp (-a k * s ^ 2) ≤ w k * Real.exp (-a k * r ^ 2)
  rcases (h k i).1.eq_or_lt with e | e
  --> e : 0 = a k
  · simp [← e]
  --> e : 0 < a k
  · exact mul_le_mul_of_nonneg_left (Real.exp_le_exp.2 (mul_le_mul_of_nonpos_left (by gcongr) (by linarith))) (nonneg_of_mul_nonneg_left (h k i).2 e)

end
end
section
open MeasureTheory Finset
set_option maxHeartbeats 1000000
noncomputable section
abbrev SS := Space × Space
abbrev m6 (L : Fin 3 → ℝ) : Measure SS := (mB L).prod (mB L)
def tp (f g : Space → ℝ) (p : SS) : ℝ := f p.1 * g p.2
lemma tpb {f g} (_ : Bd f) (_ : Bd g) : Bd (tp f g) := by unfold tp; /-> ⊢ Bd fun p => f p.1 * g p.2 -/ bd
def sym (σ : ℝ) (F : SS → ℝ) (p : SS) : ℝ := F p + σ * F p.swap
lemma symb {F} (h : Bd F) (σ) : Bd (sym σ F) := by unfold sym; /-> ⊢ Bd fun p => F p + σ * F (Prod.swap p) -/ bd
def RF (L : Fin 3 → ℝ) (κ : Space → Space → ℝ) (F G : SS → ℝ) (v : ℝ) := HI (m6 L) (fun p => κ p.1 p.2 * (F p * G p)) v
def M2 (N : ℕ) (b : ℕ → Space → ℝ) (Y : Mx) (x : SS) : ℝ := ∑ p ∈ rg N, ∑ q ∈ rg N, Y p q * tp (b p) (b q) x
section
variable {L : Fin 3 → ℝ} {κ : Space → Space → ℝ} {F G : SS → ℝ} {v w σ τ : ℝ} {N : ℕ} {b : ℕ → Space → ℝ}
lemma J2.rf {f g h k} (H : J2 (mB L) κ (f*g) (h*k) v) : RF L κ (tp f h) (tp g k) v := HI.cf H fun _ => by simp only [tp, Pi.mul_apply]; /-> ⊢ κ x✝.1 x✝.2 * (f x✝.1 * g x✝.1 * (h x✝.2 * k x✝.2)) = κ x✝.1 x✝.2 * (f x✝.1 * h x✝.2 * (g x✝.1 * k x✝.2)) -/ ring
lemma RF.cm (h : RF L κ F G v) : RF L κ G F v := HI.cf h fun _ => by ring
lemma RF.sw (h : RF L κ F (sym τ G) v) (s : KS κ) (t : τ*τ = 1) : RF L κ (fun p => F p.swap) (sym τ G) (τ*v) := HI.mp (e := .prodComm) Measure.measurePreserving_swap ((HI.mul h τ).cf fun x => by
  --> ⊢ τ * (κ x.1 x.2 * (F x * sym τ G x)) = κ (MeasurableEquiv.prodComm x).1 (MeasurableEquiv.prodComm x).2 * ((fun p => F (Prod.swap p)) (MeasurableEquiv.prodComm x) * sym τ G (MeasurableEquiv.prodComm x))
  show _ = κ x.2 x.1 * (F x * (G x.swap + τ * G x)); rw [s, sym]; /-> ⊢ τ * (κ x.2 x.1 * (F x * (G x + τ * G (Prod.swap x)))) = κ x.2 x.1 * (F x * (G (Prod.swap x) + τ * G x)) -/ linear_combination κ x.2 x.1 * F x * G x.swap * t)
lemma RF.sy (h : RF L κ F (sym τ G) v) (s : KS κ) (t : τ*τ = 1) : RF L κ (sym σ F) (sym τ G) ((1+σ*τ)*v) := ((HI.add h (HI.mul (h.sw s t) σ)).cf fun _ => by simp only [sym]; ring).cv (by ring)
lemma RF.ad {f g} (h : RF L κ F (tp f g) v) (k : RF L κ F (tp g f) w) : RF L κ F (sym τ (tp f g)) (v+τ*w) := (HI.add h (HI.mul k τ)).cf fun _ => by simp only [sym, tp, Prod.swap]; /-> ⊢ κ x✝.1 x✝.2 * (F x✝ * (f x✝.1 * g x✝.2)) + τ * (κ x✝.1 x✝.2 * (F x✝ * (g x✝.1 * f x✝.2))) = κ x✝.1 x✝.2 * (F x✝ * (f x✝.1 * g x✝.2 + τ * (f x✝.2 * g x✝.1))) -/ ring
lemma RF.m2 {A : Mx} (Y) (h : ∀ p < N, ∀ q < N, RF L κ (tp (b p) (b q)) G (A p q)) : RF L κ (M2 N b Y) G (∑ p ∈ rg N, ∑ q ∈ rg N, Y p q * A p q) :=
  (HI.sum fun p i => HI.lin (Y p) (h p i)).cf fun _ => by simp only [M2, sum_mul, mul_sum]; /-> ⊢ ∑ i ∈ rg N, ∑ i_1 ∈ rg N, Y i i_1 * (κ x✝.1 x✝.2 * (tp (b i) (b i_1) x✝ * G x✝)) = ∑ x ∈ rg N, ∑ i ∈ rg N, κ x✝.1 x✝.2 * (Y x i * tp (b x) (b i) x✝ * G x✝) -/ exact sc fun _ _ => sc fun _ _ => by ring
lemma tpl (c d) : tp (lc N c b) (lc N d b) = M2 N b fun p q => c p * d q := by funext x; simp only [tp, lc, M2, sum_mul_sum]; /-> x : SS  ⊢ ∑ i ∈ rg N, ∑ j ∈ rg N, c i * b i x.1 * (d j * b j x.2) = ∑ p ∈ rg N, ∑ q ∈ rg N, c p * d q * (b p x.1 * b q x.2) -/ exact sc fun _ _ => sc fun _ _ => by ring
lemma symM (Y) : sym σ (M2 N b Y) = M2 N b fun p q => Y p q + σ * Y q p := by
  funext x; simp only [sym, M2, add_mul, sum_add_distrib, mul_sum, tp, Prod.swap]; congr 1; rw [sum_comm]; /-> x : SS  ⊢ ∑ y ∈ rg N, ∑ x_1 ∈ rg N, σ * (Y x_1 y * (b x_1 x.2 * b y x.1)) = ∑ x_1 ∈ rg N, ∑ x_2 ∈ rg N, σ * Y x_2 x_1 * (b x_1 x.1 * b x_2 x.2) -/ exact sc fun _ _ => sc fun _ _ => by ring
lemma sumM (m) (c d : Mx) : (fun x => ∑ l ∈ rg m, tp (lc N (c l) b) (lc N (d l) b) x) = M2 N b fun p q => ∑ l ∈ rg m, c l p * d l q := by funext x; simp only [tpl, M2, sum_mul]; /-> x : SS  ⊢ ∑ x_1 ∈ rg m, ∑ x_2 ∈ rg N, ∑ x_3 ∈ rg N, c x_1 x_2 * d x_1 x_3 * tp (b x_2) (b x_3) x = ∑ x_1 ∈ rg N, ∑ x_2 ∈ rg N, ∑ i ∈ rg m, c i x_1 * d i x_2 * tp (b x_1) (b x_2) x -/ exact (c3 ..).symm
lemma itp {f g} (a : Bd f) (c : Bd g) {F : Space → Space → ℝ} (h : Bd2 F) : ∫ p, sym σ (tp f g) p * F p.1 p.2 ∂m6 L = (∫ z, g z * ∫ y, f y * F y z ∂mB L ∂mB L) + σ * ∫ z, f z * ∫ y, g y * F y z ∂mB L ∂mB L := by
  simp only [sym, tp, Prod.swap]; rw [integral_prod_symm _ (by bd)]; simp only [add_mul, mul_assoc]; ilin
  --> ⊢ ∫ (x : Space), ∫ (x_1 : Space), f x_1 * (g x * F x_1 x) ∂mB L ∂mB L + σ * ∫ (a : Space), f a * ∫ (a_1 : Space), g a_1 * F a_1 a ∂mB L ∂mB L = …
  congr 1; /-> ⊢ ∫ (x : Space), ∫ (x_1 : Space), f x_1 * (g x * F x_1 x) ∂mB L ∂mB L = ∫ (z : Space), g z * ∫ (y : Space), f y * F y z ∂mB L ∂mB L -/ exact ic fun z => by rw [← integral_const_mul]; /-> z : Space  ⊢ ∫ (x : Space), f x * (g z * F x z) ∂mB L = ∫ (a : Space), g z * (f a * F a z) ∂mB L -/ exact ic fun _ => by ring
lemma baz {w F : Space → Space → ℝ} {n m MM M R} {φ k : ℕ → Space → ℝ} {ξ : ℕ → ℕ → Space → ℝ} {g : ℕ → SS → ℝ} {σ : ℕ → ℝ} {O : Mx} (wb : Bd2 w) (Fb : Bd2 F) (hφ : ∀ i, Bd (φ i)) (hk : ∀ i, Bd (k i)) (hξ : ∀ i j, Bd (ξ i j))
  (hw : ∀ x ∈ bx3 L, ∀ y ∈ bx3 L, 0 < w x y ∧ (w x y)⁻¹ ≤ κ x y)
  (g1 : ∀ u < MM, g u = tp (φ (u/M)) (φ (u%M))) (g2 : ∀ x, g (MM+x) = fun p => ∑ l ∈ rg m, tp (k l) (ξ x l) p)
  (hR : ∀ u < MM+n, ∀ v < MM+n, RF L κ (sym (σ u) (g u)) (sym (σ v) (g v)) ((R : Mx) u v)) (hO : ∀ x y, O x y = ∑ l ∈ rg m, ∫ z, ξ x l z * ξ y l z ∂mB L) (t : ℕ → ℝ) :
  2 * ∑ u ∈ rg MM, t u * (dd L φ F (u/M) (u%M) + σ u * dd L φ F (u%M) (u/M)) - qf (MM+n) (fun u v => R u v + if u < MM ∨ v < MM then 0 else 8 * (1 + σ u * σ v) * O (u-MM) (v-MM)) t ≤ (∫ z, ∫ y, w y z * F y z^2 ∂mB L ∂mB L) + 1/8 * ((∫ z, KK L m k (F · z) ∂mB L) + ∫ y, KK L m k (F y) ∂mB L) := by
  have gb (u) : Bd (g u) := by
    rcases lt_or_ge u MM with h | h
    --> h : u < MM
    · rw [g1 u h]; /-> ⊢ Bd (tp (φ (u / M)) (φ (u % M))) -/ exact tpb (hφ _) (hφ _)
    --> h : MM ≤ u
    · obtain ⟨x, rfl⟩ := Nat.exists_eq_add_of_le h; rw [g2]; unfold tp; /-> x : ℕ;  h : MM ≤ MM + x  ⊢ Bd fun p => ∑ l ∈ rg m, k l p.1 * ξ x l p.2 -/ bd
  have xb := fun u => symb (gb u) (σ u)
  --> xb : ∀ (u : ℕ), Bd (sym (σ u) (g u))
  have ae : ∀ᵐ x ∂mB L, x ∈ bx3 L := by rw [mBe]; /-> ⊢ ∀ᵐ (x : Space) ∂volume.restrict (bx3 L), x ∈ bx3 L -/ exact ae_restrict_mem (by unfold bx3; /-> ⊢ MeasurableSet {r | ∀ (k : Fin 3), r.ofLp k ∈ Set.Ioc (-L k) (L k)} -/ measurability)
  have A := ((hb (m6 L) fun p => (∑ u ∈ rg (MM+n), t u * sym (σ u) (g u) p) * F p.1 p.2).mul 2).lea ((hb (m6 L) fun p => w p.1 p.2 * F p.1 p.2^2).add (HI.qf hR t)) (by
    --> ⊢ ∀ᵐ (x : SS) ∂m6 L, 2 * ((∑ u ∈ rg (MM + n), t u * sym (σ u) (g u) x) * F x.1 x.2) ≤ w x.1 x.2 * F x.1 x.2 ^ 2 + κ x.1 x.2 * (∑ i ∈ rg (MM + n), t i * sym (σ i) (g i) x) ^ 2
    filter_upwards [Measure.quasiMeasurePreserving_fst.ae ae, Measure.quasiMeasurePreserving_snd.ae ae] with p a b
    --> p : SS;  a : p.1 ∈ bx3 L;  b : p.2 ∈ bx3 L
    --> ⊢ 2 * ((∑ u ∈ rg (MM + n), t u * sym (σ u) (g u) p) * F p.1 p.2) ≤ w p.1 p.2 * F p.1 p.2 ^ 2 + κ p.1 p.2 * (∑ i ∈ rg (MM + n), t i * sym (σ i) (g i) p) ^ 2
    obtain ⟨a, b⟩ := hw _ a _ b
    --> a : 0 < w p.1 p.2;  b : (w p.1 p.2)⁻¹ ≤ κ p.1 p.2
    generalize ∑ u ∈ rg (MM+n), t u * sym (σ u) (g u) p = c
    --> c : ℝ  ⊢ 2 * (c * F p.1 p.2) ≤ w p.1 p.2 * F p.1 p.2 ^ 2 + κ p.1 p.2 * c ^ 2
    refine le_trans ?_ (add_le_add le_rfl (mul_le_mul_of_nonneg_right b (sq_nonneg c)))
    --> ⊢ 2 * (c * F p.1 p.2) ≤ w p.1 p.2 * F p.1 p.2 ^ 2 + (w p.1 p.2)⁻¹ * c ^ 2
    field_simp; /-> ⊢ 2 * c * F p.1 p.2 * w p.1 p.2 ≤ F p.1 p.2 ^ 2 * w p.1 p.2 ^ 2 + c ^ 2 -/ linarith [sq_nonneg (c - w p.1 p.2 * F p.1 p.2)])
  --> A : 2 * ∫ (x : SS), (∑ u ∈ rg (MM + n), t u * sym (σ u) (g u) x) * F x.1 x.2 ∂m6 L ≤ ∫ (x : SS), w x.1 x.2 * F x.1 x.2 ^ 2 ∂m6 L + qf (MM + n) R t
  rw [ilc xb (by bd), sum_range_add, sc fun u h => by rw [g1 u h, itp (hφ _) (hφ _) Fb], integral_prod_symm (fun p : SS => w p.1 p.2 * F p.1 p.2^2) (by bd)] at A
  --> A : 2 * (∑ i ∈ rg MM, t i * (∫ (z : Space), φ (i % M) z * ∫ (y : Space), φ (i / M) y * F y z ∂mB L ∂mB L + σ i * ∫ (z : Space), φ (i / M) z * ∫ (y : Space), φ (i % M) y * F y z ∂mB L ∂mB L) + ∑ x ∈ rg n, t (MM + x) * ∫ (x_1 : SS), sym (σ (MM + x)) (g (MM + x)) x_1 * F x_1.1 x_1.2 ∂m6 L) ≤ ∫ (y : Space), ∫ (x : Space), w (x, y).1 (x, y).2 * F (x, y).1 (x, y).2 ^ 2 ∂mB L ∂mB L + qf (MM + n) R t
  have P (F : Space → Space → ℝ) (Fb : Bd2 F) (t : ℕ → ℝ) : -2 * ∑ x ∈ rg n, t x * ∑ l ∈ rg m, ∫ z, ξ x l z * ∫ y, k l y * F y z ∂mB L ∂mB L ≤ 1/8 * (∫ z, KK L m k (F · z) ∂mB L) + 8 * qf n O t := by
    have := sle (n := m) fun l _ => ((hb (mB L) fun z => (∑ x ∈ rg n, t x * ξ x l z) * ∫ y, k l y * F y z ∂mB L).mul (-2)).le (((hb (mB L) fun z => (∫ y, k l y * F y z ∂mB L)^2).mul (1/8)).add ((HI.qf (n := n) (w := fun _ => 1) (fun x _ y _ => hb (mB L) fun z => 1 * (ξ x l z * ξ y l z)) t).mul 8)) fun z => by
      --> l : ℕ;  x✝ : l < m;  z : Space
      --> ⊢ -2 * ((∑ x ∈ rg n, t x * ξ x l z) * ∫ (y : Space), k l y * F y z ∂mB L) ≤ 1 / 8 * (∫ (y : Space), k l y * F y z ∂mB L) ^ 2 + 8 * (1 * (∑ i ∈ rg n, t i * ξ i l z) ^ 2)
      linarith [sq_nonneg (8 * (∑ x ∈ rg n, t x * ξ x l z) + ∫ y, k l y * F y z ∂mB L)]
    --> this : ∑ i ∈ rg m, -2 * ∫ (x : Space), (∑ x_1 ∈ rg n, t x_1 * ξ x_1 i x) * ∫ (y : Space), k i y * F y x ∂mB L ∂mB L ≤ ∑ i ∈ rg m, (1 / 8 * ∫ (x : Space), (∫ (y : Space), k i y * F y x ∂mB L) ^ 2 ∂mB L + 8 * qf n (fun x y => ∫ (x_1 : Space), 1 * (ξ x i x_1 * ξ y i x_1) ∂mB L) t)
    simp (disch := (intros; bd)) only [ilc, one_mul, sum_add_distrib, ← mul_sum] at this
    --> this : -2 * ∑ i ∈ rg m, ∑ i_1 ∈ rg n, t i_1 * ∫ (x : Space), ξ i_1 i x * ∫ (y : Space), k i y * F y x ∂mB L ∂mB L ≤ 1 / 8 * ∑ i ∈ rg m, … + 8 * ∑ i ∈ rg m, qf n (fun x y => ∫ (x_1 : Space), ξ x i x_1 * ξ y i x_1 ∂mB L) t
    rw [sum_comm] at this; simp only [← mul_sum] at this
    --> this : -2 * ∑ x ∈ rg n, t x * ∑ i ∈ rg m, ∫ (x_1 : Space), ξ x i x_1 * ∫ (y : Space), k i y * F y x_1 ∂mB L ∂mB L ≤ …
    rw [funext₂ hO, qf_sum]; unfold KK; /-> ⊢ … ≤ 1 / 8 * ∫ (z : Space), ∑ l ∈ rg m, (∫ (y : Space), k l y * (fun x => F x z) y ∂mB L) ^ 2 ∂mB L + 8 * ∑ k ∈ rg m, qf n (fun a b => ∫ (z : Space), ξ a k z * ξ b k z ∂mB L) t -/ rwa [isum (by intro; /-> ⊢ Bd fun z => (∫ (y : Space), k i✝ y * (fun x => F x z) y ∂mB L) ^ 2 -/ bd)]
  have p1 := P F Fb fun x => t (MM+x); have p2 := P (fun y z => F z y) (by bd) fun x => t (MM+x) * σ (MM+x)
  --> p1 : -2 * ∑ x ∈ rg n, t (MM + x) * ∑ l ∈ rg m, ∫ (z : Space), ξ x l z * ∫ (y : Space), k l y * F y z ∂mB L ∂mB L ≤ 1 / 8 * ∫ (z : Space), KK L m k fun x => F x z ∂mB L + 8 * qf n O fun x => t (MM + x)
  --> p2 : -2 * ∑ x ∈ rg n, t (MM + x) * σ (MM + x) * ∑ l ∈ rg m, ∫ (z : Space), ξ x l z * ∫ (y : Space), k l y * F z y ∂mB L ∂mB L ≤ 1 / 8 * ∫ (z : Space), KK L m k fun x => F z x ∂mB L + 8 * qf n O fun x => t (MM + x) * σ (MM + x)
  have E (x) : ∫ p, sym (σ (MM+x)) (g (MM+x)) p * F p.1 p.2 ∂m6 L = ∑ l ∈ rg m, (∫ z, ξ x l z * ∫ y, k l y * F y z ∂mB L ∂mB L) + σ (MM+x) * ∑ l ∈ rg m, ∫ z, ξ x l z * ∫ y, k l y * F z y ∂mB L ∂mB L := by
    rw [g2]; simp only [sym, mul_sum, ← sum_add_distrib, sum_mul]; rw [isum (by intro; unfold tp; /-> ⊢ Bd fun p => (k i✝ p.1 * ξ x i✝ p.2 + σ (MM + x) * (k i✝ (Prod.swap p).1 * ξ x i✝ (Prod.swap p).2)) * F p.1 p.2 -/ bd)]
    --> ⊢ ∑ i ∈ rg m, ∫ (x_1 : SS), (tp (k i) (ξ x i) x_1 + σ (MM + x) * tp (k i) (ξ x i) (Prod.swap x_1)) * F x_1.1 x_1.2 ∂m6 L = ∑ x_1 ∈ rg m, (∫ (z : Space), ξ x x_1 z * ∫ (y : Space), k x_1 y * F y z ∂mB L ∂mB L + σ (MM + x) * ∫ (z : Space), ξ x x_1 z * ∫ (y : Space), k x_1 y * F z y ∂mB L ∂mB L)
    refine sc fun l _ => (itp (hk l) (hξ x l) Fb).trans ?_; congr 2
    --> l : ℕ;  x✝ : l < m
    --> ⊢ ∫ (z : Space), k l z * ∫ (y : Space), ξ x l y * F y z ∂mB L ∂mB L = ∫ (z : Space), ξ x l z * ∫ (y : Space), k l y * F z y ∂mB L ∂mB L
    simp only [← integral_const_mul]; rw [iswap _ _ _ (by bd)]; /-> ⊢ ∫ (y : Space), ∫ (x_1 : Space), k l x_1 * (ξ x l y * F y x_1) ∂mB L ∂mB L = ∫ (z : Space), ∫ (a : Space), ξ x l z * (k l a * F z a) ∂mB L ∂mB L -/ exact ic fun _ => ic fun _ => by ring
  have Q : qf (MM+n) (fun u v => if u < MM ∨ v < MM then 0 else 8 * (1 + σ u * σ v) * O (u-MM) (v-MM)) t = 8 * qf n O (fun x => t (MM+x)) + 8 * qf n O fun x => t (MM+x) * σ (MM+x) := by
    simp only [qf, mul_sum, ← sum_add_distrib]; rw [sum_range_add, sz fun u h => by simp [h], zero_add]; refine sc fun x _ => ?_
    --> x : ℕ;  x✝ : x < n
    --> ⊢ ∑ x_1 ∈ rg (MM + n), (t (MM + x) * if MM + x < MM ∨ x_1 < MM then 0 else 8 * (1 + σ (MM + x) * σ x_1) * O (MM + x - MM) (x_1 - MM)) * t x_1 = ∑ x_1 ∈ rg n, (8 * (t (MM + x) * O x x_1 * t (MM + x_1)) + 8 * (t (MM + x) * σ (MM + x) * O x x_1 * (t (MM + x_1) * σ (MM + x_1))))
    rw [sum_range_add, sz fun u h => by simp [h], zero_add]; /-> ⊢ ∑ x_1 ∈ rg n, (t (MM + x) * if MM + x < MM ∨ MM + x_1 < MM then 0 else 8 * (1 + σ (MM + x) * σ (MM + x_1)) * O (MM + x - MM) (MM + x_1 - MM)) * t (MM + x_1) = … -/ exact sc fun y _ => by simp; /-> y : ℕ;  x✝ : y < n  ⊢ t (MM + x) * (8 * (1 + σ (MM + x) * σ (MM + y)) * O x y) * t (MM + y) = 8 * (t (MM + x) * O x y * t (MM + y)) + 8 * (t (MM + x) * σ (MM + x) * O x y * (t (MM + y) * σ (MM + y))) -/ ring
  rw [qf_add, Q]; simp only [E, mul_add (t (MM+_)), sum_add_distrib, ← mul_assoc (t (MM+_))] at A; simp only [dd]; linarith
end
def swp (M u : ℕ) := u%M*M + u/M
lemma swl (M) (σ f : ℕ → ℝ) (d : Mx) : ∑ u ∈ rg (M*M), (d (u/M) (u%M) + σ u * d (u%M) (u/M)) * f u = ∑ u ∈ rg (M*M), d (u/M) (u%M) * (f u + σ (swp M u) * f (swp M u)) := by
  simp only [add_mul, mul_add, sum_add_distrib]; congr 1; simp only [flat, swp]; rw [sum_comm]
  --> ⊢ ∑ y ∈ rg M, ∑ x ∈ rg M, σ (x * M + y) * d ((x * M + y) % M) ((x * M + y) / M) * f (x * M + y) = ∑ i ∈ rg M, ∑ j ∈ rg M, d ((i * M + j) / M) ((i * M + j) % M) * (σ ((i * M + j) % M * M + (i * M + j) / M) * f ((i * M + j) % M * M + (i * M + j) / M))
  exact sc fun a i => sc fun b j => by simp only [fdv i, fdv j, fmd i, fmd j]; /-> a : ℕ;  i : a < M;  b : ℕ;  j : b < M  ⊢ σ (b * M + a) * d a b * f (b * M + a) = d a b * (σ (b * M + a) * f (b * M + a)) -/ ring
def pull (M : ℕ) (σ : ℕ → ℝ) (A : Mx) : Mx := fun u v => A u v + σ (swp M v) * A u (swp M v) + σ (swp M u) * (A (swp M u) v + σ (swp M v) * A (swp M u) (swp M v))
lemma pullq (M σ A) (d : Mx) : qf (M*M) A (fun u => d (u/M) (u%M) + σ u * d (u%M) (u/M)) = 2 * qf (M*M) (fl M fun a b c e => 1/2 * pull M σ A (a*M+b) (c*M+e)) fun u => d (u/M) (u%M) := by
  unfold fl; simp only [Nat.div_add_mod', qf_mul]; rw [← mul_assoc, show (2:ℝ)*(1/2) = 1 by norm_num, one_mul]
  --> ⊢ … = qf (M * M) (pull M σ A) fun u => d (u / M) (u % M)
  conv_lhs => simp only [qf, mul_assoc, ← mul_sum, mul_comm (A _ _), swl]
  --> ⊢ ∑ u ∈ rg (M * M), d (u / M) (u % M) * (∑ u_1 ∈ rg (M * M), d (u_1 / M) (u_1 % M) * (A u u_1 + σ (swp M u_1) * A u (swp M u_1)) + σ (swp M u) * ∑ u_1 ∈ rg (M * M), d (u_1 / M) (u_1 % M) * (A (swp M u) u_1 + σ (swp M u_1) * A (swp M u) (swp M u_1))) = …
  simp only [qf, pull, mul_sum, ← sum_add_distrib]; /-> ⊢ ∑ x ∈ rg (M * M), ∑ i ∈ rg (M * M), d (x / M) (x % M) * (d (i / M) (i % M) * (A x i + σ (swp M i) * A x (swp M i)) + σ (swp M x) * (d (i / M) (i % M) * (A (swp M x) i + σ (swp M i) * A (swp M x) (swp M i)))) = ∑ i ∈ rg (M * M), ∑ j ∈ rg (M * M), d (i / M) (i % M) * (A i j + σ (swp M j) * A i (swp M j) + σ (swp M i) * (A (swp M i) j + σ (swp M j) * A (swp M i) (swp M j))) * d (j / M) (j % M) -/ exact sc fun _ _ => sc fun _ _ => by ring
lemma weff {MM n nb lab loc cnt idx} (T : Pt (MM+n) nb lab loc cnt idx) {R U : Mx} (z : ∀ u < MM+n, ∀ v < MM+n, lab u = lab v ∨ R u v = 0) (d : ℕ → ℝ) : ∃ t : ℕ → ℝ,
    qf MM (fun v w => if lab v = lab w then 2 * U v (loc w) - ∑ i ∈ rg (cnt (lab v)), U v i * ∑ j ∈ rg (cnt (lab w)), R (idx (lab w) i) (idx (lab w) j) * U w j else 0) d = 2 * ∑ u ∈ rg MM, t u * d u - qf (MM+n) R t := by
  let P : Mx := fun u v => if lab v = lab u then U v (loc u) else 0
  refine ⟨fun u => ∑ v ∈ rg MM, P u v * d v, ?_⟩
  --> ⊢ … = 2 * ∑ u ∈ rg MM, (fun u => ∑ v ∈ rg MM, P u v * d v) u * d u - qf (MM + n) R fun u => ∑ v ∈ rg MM, P u v * d v
  have : ∑ u ∈ rg MM, (∑ v ∈ rg MM, P u v * d v) * d u = qf MM (fun v u => P u v) d := by simp only [sum_mul]; rw [sum_comm]; /-> ⊢ ∑ y ∈ rg MM, ∑ x ∈ rg MM, P x y * d y * d x = qf MM (fun v u => P u v) d -/ exact sc fun _ _ => sc fun _ _ => by ring
  rw [this, ← qf_con, ← qf_mul, ← qf_sub]; refine qf_cg fun v a w b => ?_
  --> v : ℕ;  a : v < MM;  w : ℕ;  b : w < MM
  --> ⊢ (if lab v = lab w then … else 0) = 2 * P w v - ∑ a ∈ rg (MM + n), P a v * ∑ b ∈ rg (MM + n), R a b * P b w
  have e (v) (a : v < MM) (f : ℕ → ℝ) : ∑ u ∈ rg (MM+n), P u v * f u = ∑ i ∈ rg (cnt (lab v)), U v i * f (idx (lab v) i) := by
    have l := (T.1 v (by omega)).1
    --> l : lab v < nb
    rw [T.win l fun u _ e => by simp [P, e.symm]]; /-> ⊢ ∑ i ∈ rg (cnt (lab v)), P (idx (lab v) i) v * f (idx (lab v) i) = … -/ exact sc fun i h => by simp [P, T.2 _ l i h]
  simp only [mul_comm (R _ _), e v a, e w b]; by_cases h : lab v = lab w
  --> h : lab v = lab w
  --> ⊢ (if lab v = lab w then 2 * U v (loc w) - ∑ x ∈ rg (cnt (lab v)), U v x * ∑ x_1 ∈ rg (cnt (lab w)), U w x_1 * R (idx (lab w) x) (idx (lab w) x_1) else 0) = 2 * P w v - ∑ i ∈ rg (cnt (lab v)), U v i * ∑ i_1 ∈ rg (cnt (lab w)), U w i_1 * R (idx (lab v) i) (idx (lab w) i_1)
  · simp [P, h]
  --> h : ¬lab v = lab w
  --> ⊢ (if lab v = lab w then 2 * U v (loc w) - ∑ x ∈ rg (cnt (lab v)), U v x * ∑ x_1 ∈ rg (cnt (lab w)), U w x_1 * R (idx (lab w) x) (idx (lab w) x_1) else 0) = 2 * P w v - ∑ i ∈ rg (cnt (lab v)), U v i * ∑ i_1 ∈ rg (cnt (lab w)), U w i_1 * R (idx (lab v) i) (idx (lab w) i_1)
  simp only [P, h, if_false]; rw [sz]; /-> ⊢ 0 = 2 * 0 - 0 -/ · simp
  --> ⊢ ∀ i < cnt (lab v), U v i * ∑ i_1 ∈ rg (cnt (lab w)), U w i_1 * R (idx (lab v) i) (idx (lab w) i_1) = 0
  intro i x; rw [sz, mul_zero]; intro j y
  --> i : ℕ;  x : i < cnt (lab v);  j : ℕ;  y : j < cnt (lab w)
  --> ⊢ U w j * R (idx (lab v) i) (idx (lab w) j) = 0
  have p := T.2 _ (T.1 v (by omega)).1 i x; have q := T.2 _ (T.1 w (by omega)).1 j y
  --> p : idx (lab v) i < MM + n ∧ lab (idx (lab v) i) = lab v ∧ loc (idx (lab v) i) = i
  --> q : idx (lab w) j < MM + n ∧ lab (idx (lab w) j) = lab w ∧ loc (idx (lab w) j) = j
  simp [(z _ p.1 _ q.1).resolve_left (by omega)]
lemma gps {n nb lab loc cnt idx} (T : Pt n nb lab loc cnt idx) (r : ℕ → ℕ) (L : Mx) : PS n fun u v => if lab u = lab v then ∑ l ∈ rg (r (lab u)), L u l * L (idx (lab u) (loc v)) l else 0 := by
  refine T.ps (fun u _ v _ => by by_cases h : lab u = lab v <;> simp [h]) fun b h x => ?_
  --> b : ℕ;  h : b < nb;  x : ℕ → ℝ
  --> ⊢ 0 ≤ qf (cnt b) (fun i j => if lab (idx b i) = lab (idx b j) then ∑ l ∈ rg (r (lab (idx b i))), L (idx b i) l * L (idx (lab (idx b i)) (loc (idx b j))) l else 0) x
  rw [qf_dec (m := r b) (v := fun l i => L (idx b i) l) fun i p j q => by simp [T.2 b h i p, T.2 b h j q]]; /-> ⊢ 0 ≤ ∑ l ∈ rg (r b), (∑ i ∈ rg (cnt b), L (idx b i) l * x i) ^ 2 -/ positivity
lemma gps4 {M A} (h : PS (M*M) A) : PS (M*M) (fl M fun a b c d => A (a*M+b) (c*M+d)) := by unfold fl; /-> ⊢ PS (M * M) fun u v => (fun a b c d => A (a * M + b) (c * M + d)) (u / M) (u % M) (v / M) (v % M) -/ simpa only [Nat.div_add_mod']

end
end
section
open MeasureTheory Finset
set_option maxHeartbeats 1000000
noncomputable section
class HF : Prop where
  h : Facts
lemma F_lam [F : HF] : ((0 : ℝ) ≤ (Numerics.«nlam»)) := F.h.1

-- Left out here: 13 repetitive declarations (F_fu0, F_fu1, F_fu2, …, F_d2M).
lemma F_d2L [F : HF] : ((7.5 : ℝ) ≤ (Numerics.«d2x» Numerics.«d2n»)) := F.h.2.2.2.2.2.2.2.2.2.2.2.2.2.2.1

-- Left out here: 7 repetitive declarations (F_d2B, F_d2P0, F_d2P1, …, F_d1M).
lemma F_d1L [F : HF] : ((3.1 : ℝ) ≤ (Numerics.«d1x» Numerics.«d1n»)) := F.h.2.2.2.2.2.2.2.2.2.2.2.2.2.2.2.2.2.2.2.2.2.2.1

-- Left out here: 7 repetitive declarations (F_d1B, F_d1P0, F_d1P1, …, F_d0M).
lemma F_d0L [F : HF] : ((1.8 : ℝ) ≤ (Numerics.«d0x» Numerics.«d0n»)) := F.h.2.2.2.2.2.2.2.2.2.2.2.2.2.2.2.2.2.2.2.2.2.2.2.2.2.2.2.2.2.2.1

-- Left out here: 56 repetitive declarations (F_d0B, F_d0P0, F_d0P1, …, F_u2).
lemma F_fin [F : HF] : (((-(39.19945 : ℝ)) ≤ (Numerics.«zlo»)) ∧ ((Numerics.«uhi») ≤ (-(38.8765 : ℝ)))) := F.h.2.2.2.2.2.2.2.2.2.2.2.2.2.2.2.2.2.2.2.2.2.2.2.2.2.2.2.2.2.2.2.2.2.2.2.2.2.2.2.2.2.2.2.2.2.2.2.2.2.2.2.2.2.2.2.2.2.2.2.2.2.2.2.2.2.2.2.2.2.2.2.2.2.2.2.2.2.2.2.2.2.2.2.2.2.2.2.1

end
end
section
open MeasureTheory Finset
set_option maxHeartbeats 1000000
noncomputable section
open Numerics
section
variable [HF]
def rw1 (r : ℝ) : ℝ := (|r| + 0.00000001)⁻¹
lemma apr : Ap (-1) 0 rw1 := ⟨by unfold rw1; fun_prop (disch := intros; positivity), le_rfl, fun r p _ => by
  --> ⊢ -1 * (1 / r - rw1 r) ≤ 0 / r ^ 2
  have : rw1 r ≤ r⁻¹ := inv_anti₀ p (by linarith [le_abs_self r])
  rw [zero_div, one_div]; /-> ⊢ -1 * (r⁻¹ - rw1 r) ≤ 0 -/ linarith⟩
lemma fuxp (i) : 0 < fux i := mul_pos F_fu0.1 (Real.exp_pos _)
lemma fucv {r} (a : fud ≤ r) (b : r ≤ 17) : ∃ i < Numerics.fun, fux i ≤ r ∧ r ≤ fux (i+1) := cover _ (by simpa [fux]) (b.trans_lt F_fu0.2)
lemma fuap (k) : 0 < fua k := Real.exp_pos _
lemma fumo {r s} (a : 0 ≤ r) (b : r ≤ s) : fuS s ≤ fuS r := GSm (fun k h => ⟨(fuap k).le, mul_nonneg (F_fu1 k h) (fuap k).le⟩) a b
lemma fuSp (r) : 0 ≤ fuS r := sum_nonneg fun k h => mul_nonneg (F_fu1 k (mem_range.1 h)) (Real.exp_pos _).le
lemma fuA : Ap 1 fud fuS := ⟨GSc fuK fuw fua, F_fu0.1.le, fun r p l => by
  --> ⊢ 1 * (1 / r - fuS r) ≤ fud / r ^ 2
  have := F_fu0.1
  --> this : 0 < fud
  rcases le_total r fud with a | a
  --> a : r ≤ fud
  · have : 1/r ≤ fud/r^2 := by field_simp; /-> ⊢ r ≤ fud -/ exact a
    linarith [fuSp r]
  --> a : fud ≤ r
  obtain ⟨i, h, a, b⟩ := fucv a l
  --> i : ℕ;  h : i < «fun»;  a : fux i ≤ r;  b : r ≤ fux (i + 1)
  have : fud / fux (i+1)^2 ≤ fud / r^2 := by gcongr
  linarith [F_fu2 i h, fumo p.le b, one_div_le_one_div_of_le (fuxp i) a]⟩
lemma fexp (i) : 0 < fex i := mul_pos F_fe0.1 (Real.exp_pos _)
lemma fecv {r} (a : fed ≤ r) (b : r ≤ 17) : ∃ i < fen, fex i ≤ r ∧ r ≤ fex (i+1) := cover _ (by simpa [fex]) (b.trans_lt F_fe0.2)
lemma feap (k) : 0 < fea k := Real.exp_pos _
lemma femo {r s} (a : 0 ≤ r) (b : r ≤ s) : feS s ≤ feS r := GSm (fun k h => ⟨(feap k).le, mul_nonneg (F_fe1 k h) (feap k).le⟩) a b
lemma feSp (r) : 0 ≤ feS r := sum_nonneg fun k h => mul_nonneg (F_fe1 k (mem_range.1 h)) (Real.exp_pos _).le
lemma feA : Ap 1 fed feS := ⟨GSc feK few fea, F_fe0.1.le, fun r p l => by
  --> ⊢ 1 * (1 / r - feS r) ≤ fed / r ^ 2
  have := F_fe0.1
  --> this : 0 < fed
  rcases le_total r fed with a | a
  --> a : r ≤ fed
  · have : 1/r ≤ fed/r^2 := by field_simp; /-> ⊢ r ≤ fed -/ exact a
    linarith [feSp r]
  --> a : fed ≤ r
  obtain ⟨i, h, a, b⟩ := fecv a l
  --> i : ℕ;  h : i < fen;  a : fex i ≤ r;  b : r ≤ fex (i + 1)
  have : fed / fex (i+1)^2 ≤ fed / r^2 := by gcongr
  linarith [F_fe2 i h, femo p.le b, one_div_le_one_div_of_le (fexp i) a]⟩
lemma flxp (i) : 0 < flx i := mul_pos F_fl0.1 (Real.exp_pos _)
lemma flcv {r} (a : fld ≤ r) (b : r ≤ 17) : ∃ i < fln, flx i ≤ r ∧ r ≤ flx (i+1) := cover _ (by simpa [flx]) (b.trans_lt F_fl0.2)
lemma flap (k) : 0 < fla k := Real.exp_pos _
lemma flmo {r s} (a : 0 ≤ r) (b : r ≤ s) : flS s ≤ flS r := GSm (fun k h => ⟨(flap k).le, mul_nonneg (F_fl1 k h) (flap k).le⟩) a b
lemma flSp (r) : 0 ≤ flS r := sum_nonneg fun k h => mul_nonneg (F_fl1 k (mem_range.1 h)) (Real.exp_pos _).le
lemma frxp (i) : 0 < frx i := mul_pos F_fr0.1 (Real.exp_pos _)
lemma frcv {r} (a : frd ≤ r) (b : r ≤ 17) : ∃ i < frn, frx i ≤ r ∧ r ≤ frx (i+1) := cover _ (by simpa [frx]) (b.trans_lt F_fr0.2)
lemma flA : Ap (-1) 0 flS := ⟨GSc flK flw fla, le_rfl, fun r p l => by
  --> ⊢ -1 * (1 / r - flS r) ≤ 0 / r ^ 2
  rw [zero_div]; rcases le_total r fld with a | a
  --> a : r ≤ fld  ⊢ -1 * (1 / r - flS r) ≤ 0
  · linarith [F_fl2.1, flmo le_rfl p.le, one_div_le_one_div_of_le p a]
  --> a : fld ≤ r  ⊢ -1 * (1 / r - flS r) ≤ 0
  obtain ⟨i, h, a, b⟩ := flcv a l
  --> i : ℕ;  h : i < fln;  a : flx i ≤ r;  b : r ≤ flx (i + 1)
  linarith [F_fl2.2 i h, flmo (flxp i).le a, one_div_le_one_div_of_le p b]⟩
lemma frA (r) (p : 0 ≤ r) (l : r ≤ 17) : r + 0.00000001 ≤ frS r := by
  have m {r s} (a : 0 ≤ r) (b : r ≤ s) : frS r ≤ frS s := by simpa [GS, frS] using GSm F_fr1 a b
  rcases le_total r frd with a | a
  --> a : r ≤ frd
  · linarith [F_fr2.1, m le_rfl p]
  --> a : frd ≤ r
  obtain ⟨i, h, a, b⟩ := frcv a l
  --> i : ℕ;  h : i < frn;  a : frx i ≤ r;  b : r ≤ frx (i + 1)
  linarith [F_fr2.2 i h, m (frxp i).le a]
def LL : Fin 3 → ℝ := ![d0x d0n, d1x d1n, d2x d2n]
lemma LLe : ∀ k, L0 k ≤ LL k := f3 F_d0L F_d1L F_d2L
end

end
end
section
open MeasureTheory Finset
set_option maxHeartbeats 1000000
noncomputable section
open Numerics
section
variable [HF]
@[reducible] def D0 : Dir := ⟨d0x d0n, d0m, fun i => st d0n d0x (d0s i), fun i => st d0n d0x (d0e i), fun _ => stb .., fun _ => stb .., fun f b => bessel (fun _ => stb ..) (fun i _ j _ => Mesh.ss F_d0M (d0s i) (d0s j)) F_d0B b⟩
def d0ro (k : ℕ) := st d0n d0x fun c => d0hi k c + d0sl k c
lemma d0Pot (k) (h : k < fuK) : Pot D0 (gg 0 (fua k)) (d0ro k) (d0G k) (d0ga k) := by
  have H : Mesh d0n d0x := F_d0M
  obtain ⟨a,b,c,d⟩ := F_d0P0 k h
  --> a : 0 ≤ d0ga k;  b : ∀ c < d0n, 0 < d0sl k c
  --> c : (psd d0m fun i j => d0G k i j) ∧ ∀ i < d0m, ∀ j < d0m, d0G k i j = d0G k j i
  --> d : psd d0m fun i j => d0ga k * ndl i j - d0G k i j
  exact ⟨ggb _ (fuap k), stb .., fun t => sum_nonneg fun i _ => mul_nonneg (czp ..) (Real.exp_pos _).le, fun t => add_nonneg (sum_nonneg fun i _ => mul_nonneg (czp 0 i) (Real.exp_pos _).le) (b _ (H.lt t)).le, a, c, d, fun f fb =>
    H.pot (s := d0s) (e := d0e) (G := d0G k) (Y := d0Y k) (h := d0h) (I := d0I k) (lo := d0lo k) (hi := d0hi k) (fun _ => rfl) (ggb _ (fuap k)) b (fun c l => ggc 0 (fuap k) (H.2.2 c l)) (F_d0P1 k h) fb⟩
lemma d0Kin : Kin D0 lka d0T fuK (fun k => fuw k * d2ga k * d1ga k) d0ro := ⟨F_d0K1, fun f g d c fb gb z => le_of_eq_of_le (congrArg _ (mkKin fb).symm)
  (Mesh.kin F_d0M (s := d0s) (e := d0e) (T := d0T) (Λ := d0La) (h := d0h) (fun _ => rfl) F_d0K0 F_d0K2 d c fb gb (z _ (abs_neg _)) (z _ rfl))⟩
@[reducible] def D1 : Dir := ⟨d1x d1n, d1m, fun i => st d1n d1x (d1s i), fun i => st d1n d1x (d1e i), fun _ => stb .., fun _ => stb .., fun f b => bessel (fun _ => stb ..) (fun i _ j _ => Mesh.ss F_d1M (d1s i) (d1s j)) F_d1B b⟩
def d1ro (k : ℕ) := st d1n d1x fun c => d1hi k c + d1sl k c
lemma d1Pot (k) (h : k < fuK) : Pot D1 (gg 1 (fua k)) (d1ro k) (d1G k) (d1ga k) := …  -- left out, as it's much like another proof
lemma d1Kin : Kin D1 lka d1T fuK (fun k => fuw k * d2ga k) d1ro := …  -- left out, as it's much like another proof
@[reducible] def D2 : Dir := ⟨d2x d2n, d2m, fun i => st d2n d2x (d2s i), fun i => st d2n d2x (d2e i), fun _ => stb .., fun _ => stb .., fun f b => bessel (fun _ => stb ..) (fun i _ j _ => Mesh.ss F_d2M (d2s i) (d2s j)) F_d2B b⟩
def d2ro (k : ℕ) := st d2n d2x fun c => d2hi k c + d2sl k c
lemma d2Pot (k) (h : k < fuK) : Pot D2 (gg 2 (fua k)) (d2ro k) (d2G k) (d2ga k) := …  -- left out, as it's much like another proof
lemma d2Kin : Kin D2 lka d2T fuK (fuw) d2ro := …  -- left out, as it's much like another proof
end

end
end
section
open MeasureTheory Finset
set_option maxHeartbeats 1000000
noncomputable section
open Numerics
section
variable [HF]
def l0g (i : ℕ) := st d0n d0x (l0f i)
abbrev l0h := l0g
def l0k (k : ℕ) := hk l0m l0X (hat d0n d0x l0W) (fra k)
lemma l0ks (k) : KS (l0k k) := hks _ _ _ _
lemma l0hb (i) : Bd (l0h i) := stb ..
lemma l0Or' (i j) : HI (nu (d0x d0n)) (fun t => l0h i t * l0h j t) (l0Or i j) := ⟨((l0hb i).mul (l0hb j)).i, Mesh.ss F_d0M _ _⟩
lemma l0Jr' (u v k) : J2 (nu (d0x d0n)) (l0k k) (l0g (l0Pa u) * l0g (l0Pb u)) (l0g (l0Pa v) * l0g (l0Pb v)) (l0Jr u v k) := hatj F_d0M l0m l0X l0W (fra k) (l0ff u) (l0ff v)
lemma l0par {i c} (a : i < l0n) (b : c < d0n) : l0f i (d0n-1-c) = (-1)^l0p i * l0f i c := by simp only [l0f, mul_sum]; /-> ⊢ ∑ j ∈ rg d0m, l0F i j * d0s j (d0n - 1 - c) = ∑ i_1 ∈ rg d0m, (-1) ^ l0p i * (l0F i i_1 * d0s i_1 c) -/ exact sc fun j h => F_l0Sy.2.2.2 i a j h c b
lemma l0O' {i j} (a : i < l0n) (b : j < l0n) : HI (nu (d0x d0n)) (fun t => l0h i t * l0h j t) (l0O i j) := by
  refine (l0Or' i j).cv ?_; unfold l0O; split_ifs with h
  --> h : (l0p i + l0p j) % 2 = 1  ⊢ l0Or i j = 0
  · exact odd1 h (srf fun c l => by rw [l0par a l, l0par b l, F_l0Sy.1 c l]; /-> c : ℕ;  l : c < d0n  ⊢ (-1) ^ l0p i * l0f i c * d0h c * ((-1) ^ l0p j * l0f j c) = (-1) ^ (l0p i + l0p j) * (l0f i c * d0h c * l0f j c) -/ ring)
  --> h : ¬(l0p i + l0p j) % 2 = 1  ⊢ l0Or i j = l0Or i j
  · rfl
lemma l0J' {i j l m} (hi : i < l0n) (hj : j < l0n) (hl : l < l0n) (hm : m < l0n) (k) : J2 (nu (d0x d0n)) (l0k k) (l0g i * l0g j) (l0g l * l0g m) (l0J (l0Pi i j) (l0Pi l m) k) := by
  obtain ⟨a, e⟩ := PI.e F_l0PPI hi hj l0g; obtain ⟨b, f⟩ := PI.e F_l0PPI hl hm l0g; rw [← e, ← f]
  --> a : l0Pa (l0Pi i j) < l0n ∧ l0Pb (l0Pi i j) < l0n
  --> e : l0g (l0Pa (l0Pi i j)) * l0g (l0Pb (l0Pi i j)) = l0g i * l0g j
  --> b : l0Pa (l0Pi l m) < l0n ∧ l0Pb (l0Pi l m) < l0n
  --> f : l0g (l0Pa (l0Pi l m)) * l0g (l0Pb (l0Pi l m)) = l0g l * l0g m
  --> ⊢ J2 (nu (d0x d0n)) (l0k k) (l0g (l0Pa (l0Pi i j)) * l0g (l0Pb (l0Pi i j))) (l0g (l0Pa (l0Pi l m)) * l0g (l0Pb (l0Pi l m))) (l0J (l0Pi i j) (l0Pi l m) k)
  generalize l0Pi i j = u at *; generalize l0Pi l m = v at *
  --> u : ℕ;  a : l0Pa u < l0n ∧ l0Pb u < l0n;  e : l0g (l0Pa u) * l0g (l0Pb u) = l0g i * l0g j;  v : ℕ
  --> b : l0Pa v < l0n ∧ l0Pb v < l0n;  f : l0g (l0Pa v) * l0g (l0Pb v) = l0g l * l0g m
  --> ⊢ J2 (nu (d0x d0n)) (l0k k) (l0g (l0Pa u) * l0g (l0Pb u)) (l0g (l0Pa v) * l0g (l0Pb v)) (l0J u v k)
  refine HI.cv (l0Jr' u v k) ?_; unfold l0J; split_ifs with h
  --> h : (l0p (l0Pa u) + l0p (l0Pb u) + (l0p (l0Pa v) + l0p (l0Pb v))) % 2 = 1  ⊢ l0Jr u v k = 0
  · refine odd1 h ?_; rw [pow_add]
    --> ⊢ l0Jr u v k = (-1) ^ (l0p (l0Pa u) + l0p (l0Pb u)) * (-1) ^ (l0p (l0Pa v) + l0p (l0Pb v)) * l0Jr u v k
    exact hatz (x := d0x) (k := fra k) (u := l0ff u) (v := l0ff v) F_l0Sy.1 F_l0Sy.2.1 F_l0Sy.2.2.1 (fun c l => by simp only [l0ff]; rw [l0par a.1 l, l0par a.2 l]; ring) (fun c l => by simp only [l0ff]; rw [l0par b.1 l, l0par b.2 l]; /-> hl : l✝ < l0n;  f : l0g (l0Pa v) * l0g (l0Pb v) = l0g l✝ * l0g m;  c : ℕ;  l : c < d0n  ⊢ (-1) ^ l0p (l0Pa v) * l0f (l0Pa v) c * ((-1) ^ l0p (l0Pb v) * l0f (l0Pb v) c) = … * (l0f (l0Pa v) c * l0f (l0Pb v) c) -/ ring)
  --> h : ¬(l0p (l0Pa u) + l0p (l0Pb u) + (l0p (l0Pa v) + l0p (l0Pb v))) % 2 = 1  ⊢ l0Jr u v k = l0Jr u v k
  · rfl
lemma l0Jz {i j l m} (hi : i < l0n) (hj : j < l0n) (hl : l < l0n) (hm : m < l0n) (h : (l0p i + l0p j + l0p l + l0p m)%2 = 1) (k) : l0J (l0Pi i j) (l0Pi l m) k = 0 := by
  refine if_pos ?_
  --> ⊢ (l0p (l0Pa (l0Pi i j)) + l0p (l0Pb (l0Pi i j)) + (l0p (l0Pa (l0Pi l m)) + l0p (l0Pb (l0Pi l m)))) % 2 = 1
  rcases F_l0PPI i hi j hj with a | a <;> rcases F_l0PPI l hl m hm with b | b <;> rw [a.1, a.2, b.1, b.2] <;> omega

-- Left out here: 21 repetitive declarations (l1g, l1h, l1k, …, l2Jz).
lemma lT0e (u v) : lT0m u v = lT0f u v := by
  simp only [lT0m]; split_ifs with h
  --> h : lT0r (lT0o (u / 16) + v / 16 - lT0l (u / 16)) = u / 16 ∧ lT0c (lT0o (u / 16) + v / 16 - lT0l (u / 16)) = v / 16
  --> ⊢ lT0t (lT0o (u / 16) + v / 16 - lT0l (u / 16)) (u % 16) (v % 16) = lT0f u v
  · rw [lT0t, h.1, h.2, Nat.div_add_mod', Nat.div_add_mod']
  --> h : ¬(lT0r (lT0o (u / 16) + v / 16 - lT0l (u / 16)) = u / 16 ∧ lT0c (lT0o (u / 16) + v / 16 - lT0l (u / 16)) = v / 16)
  --> ⊢ lT0f u v = lT0f u v
  · rfl
lemma lT1e (u v) : lT1m u v = lT1f u v := …  -- left out, as it's much like another proof
lemma lT2e (u v) : lT2m u v = lT2f u v := …  -- left out, as it's much like another proof
lemma lT3e (u v) : lT3m u v = lT3f u v := …  -- left out, as it's much like another proof
lemma lT4e (u v) : lT4m u v = lT4f u v := …  -- left out, as it's much like another proof
def lpg (p : ℕ) := pr3 (l0g (l0t p)) (l1g (l1t p)) (l2g (l2t p))
def lph (p : ℕ) := pr3 (l0h (l0t p)) (l1h (l1t p)) (l2h (l2t p))
def log (a : ℕ) := lc lN (lC a) lpg
def loh (a : ℕ) := lc lN (lC a) lph
lemma lphb (p) : Bd (lph p) := pr3b (l0hb _) (l1hb _) (l2hb _)
lemma lohb (a) : Bd (loh a) := lcb lphb _ _
def lker := K3 frK frw l0k l1k l2k
lemma lks' : KS lker := fun x y => sc fun k _ => by rw [l0ks, l1ks, l2ks]
lemma lov (c d) : ∫ x, lc lN c lph x * lc lN d lph x ∂mB LL = ∑ p ∈ rg lN, c p * ∑ q ∈ rg lN, d q * lO p q := by
  refine ((HI.bil (w := fun _ => 1) (f := lph) (g := lph) (A := lO) (fun p a q b => ?_) c d).cf fun _ => one_mul _).2
  --> p : ℕ;  a : p < lN;  q : ℕ;  b : q < lN  ⊢ HI (mB LL) (fun x => 1 * (lph p x * lph q x)) (lO p q)
  have a := F_lt p a; have b := F_lt q b
  --> a : l0t p < l0n ∧ l1t p < l1n ∧ l2t p < l2n ∧ llab p / 2 = l0p (l0t p) ∧ llab p % 2 = l1p (l1t p)
  --> b : l0t q < l0n ∧ l1t q < l1n ∧ l2t q < l2n ∧ llab q / 2 = l0p (l0t q) ∧ llab q % 2 = l1p (l1t q)
  exact (hp3 (fun i => nu (LL i)) (l0O' a.1 b.1) (l1O' a.2.1 b.2.1) (l2O' a.2.2.1 b.2.2.1)).cf fun _ => by simp only [lph, pr3]; /-> x✝ : Space  ⊢ l0h (l0t p) (x✝.ofLp 0) * l0h (l0t q) (x✝.ofLp 0) * (l1h (l1t p) (x✝.ofLp 1) * l1h (l1t q) (x✝.ofLp 1)) * (l2h (l2t p) (x✝.ofLp 2) * l2h (l2t q) (x✝.ofLp 2)) = 1 * (l0h (l0t p) (x✝.ofLp 0) * l1h (l1t p) (x✝.ofLp 1) * l2h (l2t p) (x✝.ofLp 2) * (l0h (l0t q) (x✝.ofLp 0) * l1h (l1t q) (x✝.ofLp 1) * l2h (l2t q) (x✝.ofLp 2))) -/ ring
lemma lon : ∀ i < lM, ∀ j < lM, ∫ x, loh i x * loh j x ∂mB LL = dl i j :=
  chol (S := lS) (D := lD) (L := lL) (C := lC) lphb (fun i j => lov _ _) F_lL (fun i j h => by rw [lL, if_pos h]) (fun i => by rw [lL]; simp) (fun i p => by rw [lC])
abbrev lJ := J2 (m3 (fun i => nu (LL i))) lker
lemma lJ0 {p r q s} (a : p < lN) (b : r < lN) (c : q < lN) (d : s < lN) : lJ (lpg p * lpg r) (lpg q * lpg s) (∑ k ∈ rg frK, frw k * (l0J (l0Pi (l0t p) (l0t r)) (l0Pi (l0t q) (l0t s)) k * l1J (l1Pi (l1t p) (l1t r)) (l1Pi (l1t q) (l1t s)) k * l2J (l2Pi (l2t p) (l2t r)) (l2Pi (l2t q) (l2t s)) k)) := by
  have a := F_lt _ a; have b := F_lt _ b; have c := F_lt _ c; have d := F_lt _ d
  --> a : l0t p < l0n ∧ l1t p < l1n ∧ l2t p < l2n ∧ llab p / 2 = l0p (l0t p) ∧ llab p % 2 = l1p (l1t p)
  --> b : l0t r < l0n ∧ l1t r < l1n ∧ l2t r < l2n ∧ llab r / 2 = l0p (l0t r) ∧ llab r % 2 = l1p (l1t r)
  --> c : l0t q < l0n ∧ l1t q < l1n ∧ l2t q < l2n ∧ llab q / 2 = l0p (l0t q) ∧ llab q % 2 = l1p (l1t q)
  --> d : l0t s < l0n ∧ l1t s < l1n ∧ l2t s < l2n ∧ llab s / 2 = l0p (l0t s) ∧ llab s % 2 = l1p (l1t s)
  exact J2.p3 (fun i => nu (LL i)) frw (l0J' a.1 b.1 c.1 d.1) (l1J' a.2.1 b.2.1 c.2.1 d.2.1) (l2J' a.2.2.1 b.2.2.1 c.2.2.1 d.2.2.1)
lemma lJz {p r q s} (a : p < lN) (b : r < lN) (c : q < lN) (d : s < lN) (h : nod (llab p) (llab r) (llab q) (llab s) ≠ 0) : lJ (lpg p * lpg r) (lpg q * lpg s) 0 := by
  refine HI.cv (lJ0 a b c d) (sz fun k _ => ?_)
  --> k : ℕ;  x✝ : k < frK
  --> ⊢ frw k * (l0J (l0Pi (l0t p) (l0t r)) (l0Pi (l0t q) (l0t s)) k * l1J (l1Pi (l1t p) (l1t r)) (l1Pi (l1t q) (l1t s)) k * l2J (l2Pi (l2t p) (l2t r)) (l2Pi (l2t q) (l2t s)) k) = 0
  have a := F_lt _ a; have b := F_lt _ b; have c := F_lt _ c; have d := F_lt _ d
  --> a : l0t p < l0n ∧ l1t p < l1n ∧ l2t p < l2n ∧ llab p / 2 = l0p (l0t p) ∧ llab p % 2 = l1p (l1t p)
  --> b : l0t r < l0n ∧ l1t r < l1n ∧ l2t r < l2n ∧ llab r / 2 = l0p (l0t r) ∧ llab r % 2 = l1p (l1t r)
  --> c : l0t q < l0n ∧ l1t q < l1n ∧ l2t q < l2n ∧ llab q / 2 = l0p (l0t q) ∧ llab q % 2 = l1p (l1t q)
  --> d : l0t s < l0n ∧ l1t s < l1n ∧ l2t s < l2n ∧ llab s / 2 = l0p (l0t s) ∧ llab s % 2 = l1p (l1t s)
  unfold nod at h; by_cases e : (llab p + llab r + llab q + llab s)%2 = 1
  --> h : (llab p + llab r + llab q + llab s) % 2 + (llab p / 2 + llab r / 2 + llab q / 2 + llab s / 2) % 2 ≠ 0
  --> e : (llab p + llab r + llab q + llab s) % 2 = 1
  · rw [l1Jz a.2.1 b.2.1 c.2.1 d.2.1 (by omega)]; /-> ⊢ frw k * (… * 0 * …) = 0 -/ ring
  --> h : (llab p + llab r + llab q + llab s) % 2 + (llab p / 2 + llab r / 2 + llab q / 2 + llab s / 2) % 2 ≠ 0
  --> e : ¬(llab p + llab r + llab q + llab s) % 2 = 1
  · rw [l0Jz a.1 b.1 c.1 d.1 (by omega)]; /-> ⊢ frw k * (0 * … * …) = 0 -/ ring
lemma lJ1 {p r q s} (a : p < lN) (b : r < lN) (c : q < lN) (d : s < lN) : lJ (lpg p * lpg r) (lpg q * lpg s) (lG (lPi p r) (lPi q s)) := by
  obtain ⟨a, e⟩ := PI.e F_lPPI a b lpg; obtain ⟨b, f⟩ := PI.e F_lPPI c d lpg; rw [← e, ← f, lG, lT0e, lT0e]; split_ifs
  --> a : lPa (lPi p r) < lN ∧ lPb (lPi p r) < lN
  --> e : lpg (lPa (lPi p r)) * lpg (lPb (lPi p r)) = lpg p * lpg r
  --> b : lPa (lPi q s) < lN ∧ lPb (lPi q s) < lN
  --> f : lpg (lPa (lPi q s)) * lpg (lPb (lPi q s)) = lpg q * lpg s;  h✝ : lPi p r < lPi q s
  --> ⊢ lJ (lpg (lPa (lPi p r)) * lpg (lPb (lPi p r))) (lpg (lPa (lPi q s)) * lpg (lPb (lPi q s))) (lT0f (lPi q s) (lPi p r))
  · exact J2.sw (lJ0 b.1 b.2 a.1 a.2) lks'
  --> a : lPa (lPi p r) < lN ∧ lPb (lPi p r) < lN
  --> e : lpg (lPa (lPi p r)) * lpg (lPb (lPi p r)) = lpg p * lpg r
  --> b : lPa (lPi q s) < lN ∧ lPb (lPi q s) < lN
  --> f : lpg (lPa (lPi q s)) * lpg (lPb (lPi q s)) = lpg q * lpg s;  h✝ : ¬lPi p r < lPi q s
  --> ⊢ lJ (lpg (lPa (lPi p r)) * lpg (lPb (lPi p r))) (lpg (lPa (lPi q s)) * lpg (lPb (lPi q s))) (lT0f (lPi p r) (lPi q s))
  · exact lJ0 a.1 a.2 b.1 b.2
lemma lhalf {P} {A : ℕ → ℕ → ℝ} (B : ℕ → ℝ) (h : ∀ q < lN, ∀ s < lN, lJ P (lpg q * lpg s) (A q s)) (e : ∀ v, B v = ∑ i ∈ rg (lcnt (lso (lQb v))), lC (lQb v) (lidx (lso (lQb v)) i) * A (lQa v) (lidx (lso (lQb v)) i)) {a b} (x : a < lM) (y : b < lM) :
    lJ P (log a * log b) (∑ i ∈ rg (lcnt (lso (lAb (lAi a b)))), lC (lAb (lAi a b)) (lidx (lso (lAb (lAi a b))) i) * B (lQi (lidx (lso (lAb (lAi a b))) i) (lAa (lAi a b)))) := by
  obtain ⟨l, f⟩ := PI.e F_lAPI x y log; rw [← f]; generalize lAi a b = v at *
  --> v : ℕ;  l : lAa v < lM ∧ lAb v < lM;  f : log (lAa v) * log (lAb v) = log a * log b
  --> ⊢ lJ P (log (lAa v) * log (lAb v)) (∑ i ∈ rg (lcnt (lso (lAb v))), lC (lAb v) (lidx (lso (lAb v)) i) * B (lQi (lidx (lso (lAb v)) i) (lAa v)))
  refine J2.win F_lPt (F_lC _ l.2) (fun p => B (lQi p (lAa v))) fun p i _ => J2.cm ?_
  --> p : ℕ;  i : p < lN;  x✝ : llab p = lso (lAb v)
  --> ⊢ J2 (m3 fun i => nu (LL i)) lker P (lpg p * log (lAa v)) (B (lQi p (lAa v)))
  simp only [e, F_lQ p i _ l.1]
  --> ⊢ J2 (m3 fun i => nu (LL i)) lker P (lpg p * log (lAa v)) (∑ x ∈ rg (lcnt (lso (lAa v))), lC (lAa v) (lidx (lso (lAa v)) x) * A p (lidx (lso (lAa v)) x))
  exact J2.win F_lPt (F_lC _ l.1) (A p) fun s j _ => h p i s j
lemma lW' {a b c d} (ha : a < lM) (hb : b < lM) (hc : c < lM) (hd : d < lM) : lJ (log a * log c) (log b * log d) (lW a b c d) := by
  unfold lW; split_ifs with h
  --> h : nod (lso a) (lso c) (lso b) (lso d) = 0
  --> ⊢ lJ (log a * log c) (log b * log d) (lT4m (lAi b d) (lAi a c))
  · rw [lT4e]; refine J2.sw (lhalf (A := fun p r => lT2m (lPi p r) (lAi b d)) (lT3m (lAi b d)) (fun p i r j => ?_) (fun v => lT3e _ _) ha hc) lks'
    --> p : ℕ;  i : p < lN;  r : ℕ;  j : r < lN
    --> ⊢ lJ (log b * log d) (lpg p * lpg r) (lT2m (lPi p r) (lAi b d))
    rw [lT2e]; /-> ⊢ lJ (log b * log d) (lpg p * lpg r) (lT2f (lPi p r) (lAi b d)) -/ exact J2.sw (lhalf (lT1m (lPi p r)) (fun q k s l => lJ1 i j k l) (fun v => lT1e _ _) hb hd) lks'
  --> h : ¬nod (lso a) (lso c) (lso b) (lso d) = 0  ⊢ lJ (log a * log c) (log b * log d) 0
  · refine J2.win0 F_lPt (F_lC _ hd) fun s l e1 => J2.cm <| J2.win0 F_lPt (F_lC _ hb) fun q k e2 => J2.cm <| J2.sw ?_ lks'
    --> s : ℕ;  l : s < lN;  e1 : llab s = lso d;  q : ℕ;  k : q < lN;  e2 : llab q = lso b
    --> ⊢ J2 (m3 fun i => nu (LL i)) lker (lpg q * lpg s) (log a * log c) 0
    exact J2.win0 F_lPt (F_lC _ hc) fun r j e3 => J2.cm <| J2.win0 F_lPt (F_lC _ ha) fun p i e4 => J2.cm <| J2.sw (lJz i j k l (by rwa [e1, e2, e3, e4])) lks'
end

end
end
section
open MeasureTheory Finset
set_option maxHeartbeats 1000000
noncomputable section
open Numerics
section
variable [HF]
def u0g (i : ℕ) := GF (u0l i) (u0c i) (u0a i) (u0b i)
def u0h (i : ℕ) := GF (u0l i*3) (u0C i) (u0A i) (u0B i)
def u0k (k : ℕ) := gk (fea k)
lemma u0ks (k) : KS (u0k k) := gks _
lemma u0ap (i l) : 0 < u0a i l := Real.exp_pos _
lemma u0Ap (i l) : 0 < u0A i l := add_pos_of_pos_of_nonneg (u0ap _ _) (tap _)
lemma u0he (i x) : u0h i x = u0g i x * TH 1.8 x := GFt (n := u0l i) (c := u0c i) (b := u0b i) (u0ap i) 1.8 x
lemma u0hb (i) : Bd (u0h i) := lcb (fun l => gab (u0Ap i l).le _) _ _
lemma u0hs (i) : Sm (u0h i) := GFs ..
lemma u0v' (i j) {k} (h : 0 ≤ k) (e) : HI (nu 1.8) (fun t => ga k e t * (u0h i t * u0h j t)) (u0v i j k e) := HI.bil (fun u _ v _ => vIi (L := 1.8) (by norm_num) (u0Ap i u) (u0Ap j v) (u0B i u) (u0B j v) h e) (u0C i) (u0C j)
lemma u0Or' (i j) : HI (nu 1.8) (fun t => u0h i t * u0h j t) (u0Or i j) := (u0v' i j le_rfl 0).cf fun _ => by simp [ga]
lemma u0V' (i j k) : HI (nu 1.8) (fun t => gg 0 (fla k) t * (u0h i t * u0h j t)) (u0V i j k) := (HI.lin (n := cn 0) (cz 0) fun a _ => u0v' i j (flap k).le (cp 0 a)).cf fun _ => by simp only [gg, ga, sum_mul, mul_assoc]
lemma u0K' (i j) : HI (nu 1.8) (fun t => deriv (u0h i) t * deriv (u0h j) t) (u0K i j) := (HI.bil (n := u0l i*3) (m := u0l j*3) (fun u _ v _ => kIi (L := 1.8) (by norm_num) (u0Ap i u) (u0Ap j v) (u0B i u) (u0B j v)) (u0C i) (u0C j)).cf fun _ => by simp only [u0h, GFd, one_mul]
lemma u0Jr' (u v k) : J2 volume (u0k k) (u0g (u0Pa u) * u0g (u0Pb u)) (u0g (u0Pa v) * u0g (u0Pb v)) (u0Jr u v k) :=
  (J2.lin fun x _ => (J2.lin fun y _ => (J2.lin fun z _ => (J2.lin fun w _ => g4i (b := u0b (u0Pa u) x) (d := u0b (u0Pb u) y) (f := u0b (u0Pa v) z) (h := u0b (u0Pb v) w) (feap k) (u0ap (u0Pa u) x) (u0ap (u0Pb u) y) (u0ap (u0Pa v) z) (u0ap (u0Pb v) w)).cm).cm.sw (gks _)).cm).cm.sw (gks _)
lemma u0par {i} (a : i < u0n) (x) : u0g i (-x) = (-1)^u0p i * u0g i x := GFn (fun l h => have t := F_u0Sy i a l h; ⟨t.1, congrArg Real.exp t.2.1, t.2.2⟩) x
lemma u0O' {i j} (a : i < u0n) (b : j < u0n) : HI (nu 1.8) (fun t => u0h i t * u0h j t) (u0O i j) := by
  refine (u0Or' i j).cv ?_; unfold u0O; split_ifs with h
  --> h : (u0p i + u0p j) % 2 = 1  ⊢ u0Or i j = 0
  · exact odd1 h (nuo (by norm_num) (u0Or' i j) fun x => by simp only [u0he, u0par a, u0par b, (THp _).1]; /-> x : ℝ  ⊢ (-1) ^ u0p i * u0g i x * TH 1.8 x * ((-1) ^ u0p j * u0g j x * TH 1.8 x) = (-1) ^ (u0p i + u0p j) * (u0g i x * TH 1.8 x * (u0g j x * TH 1.8 x)) -/ ring)
  --> h : ¬(u0p i + u0p j) % 2 = 1  ⊢ u0Or i j = u0Or i j
  · rfl
lemma u0J' {i j l m} (hi : i < u0n) (hj : j < u0n) (hl : l < u0n) (hm : m < u0n) (k) : J2 volume (u0k k) (u0g i * u0g j) (u0g l * u0g m) (u0J (u0Pi i j) (u0Pi l m) k) := by
  obtain ⟨a, e⟩ := PI.e F_u0PPI hi hj u0g; obtain ⟨b, f⟩ := PI.e F_u0PPI hl hm u0g; rw [← e, ← f]
  --> a : u0Pa (u0Pi i j) < u0n ∧ u0Pb (u0Pi i j) < u0n
  --> e : u0g (u0Pa (u0Pi i j)) * u0g (u0Pb (u0Pi i j)) = u0g i * u0g j
  --> b : u0Pa (u0Pi l m) < u0n ∧ u0Pb (u0Pi l m) < u0n
  --> f : u0g (u0Pa (u0Pi l m)) * u0g (u0Pb (u0Pi l m)) = u0g l * u0g m
  --> ⊢ J2 volume (u0k k) (u0g (u0Pa (u0Pi i j)) * u0g (u0Pb (u0Pi i j))) (u0g (u0Pa (u0Pi l m)) * u0g (u0Pb (u0Pi l m))) (u0J (u0Pi i j) (u0Pi l m) k)
  generalize u0Pi i j = u at *; generalize u0Pi l m = v at *
  --> u : ℕ;  a : u0Pa u < u0n ∧ u0Pb u < u0n;  e : u0g (u0Pa u) * u0g (u0Pb u) = u0g i * u0g j;  v : ℕ
  --> b : u0Pa v < u0n ∧ u0Pb v < u0n;  f : u0g (u0Pa v) * u0g (u0Pb v) = u0g l * u0g m
  --> ⊢ J2 volume (u0k k) (u0g (u0Pa u) * u0g (u0Pb u)) (u0g (u0Pa v) * u0g (u0Pb v)) (u0J u v k)
  refine HI.cv (u0Jr' u v k) ?_; unfold u0J; split_ifs with h
  --> h : (u0p (u0Pa u) + u0p (u0Pb u) + (u0p (u0Pa v) + u0p (u0Pb v))) % 2 = 1  ⊢ u0Jr u v k = 0
  · refine (u0Jr' u v k).refl (Measure.measurePreserving_neg _) fun x y => ?_
    --> x y : ℝ
    --> ⊢ u0k k (-x) (-y) * ((u0g (u0Pa u) * u0g (u0Pb u)) (-x) * (u0g (u0Pa v) * u0g (u0Pb v)) (-y)) = -(u0k k x y * ((u0g (u0Pa u) * u0g (u0Pb u)) x * (u0g (u0Pa v) * u0g (u0Pb v)) y))
    rw [← neg_one_mul (_ * _), ← (Nat.odd_iff.2 h).neg_one_pow (α := ℝ)]; simp only [Pi.mul_apply, u0par a.1, u0par a.2, u0par b.1, u0par b.2, u0k, gk, gan, neg_neg]; /-> ⊢ ga (fea k) y x * ((-1) ^ u0p (u0Pa u) * u0g (u0Pa u) x * ((-1) ^ u0p (u0Pb u) * u0g (u0Pb u) x) * ((-1) ^ u0p (u0Pa v) * u0g (u0Pa v) y * ((-1) ^ u0p (u0Pb v) * u0g (u0Pb v) y))) = (-1) ^ (u0p (u0Pa u) + u0p (u0Pb u) + (u0p (u0Pa v) + u0p (u0Pb v))) * (ga (fea k) y x * (u0g (u0Pa u) x * u0g (u0Pb u) x * (u0g (u0Pa v) y * u0g (u0Pb v) y))) -/ ring
  --> h : ¬(u0p (u0Pa u) + u0p (u0Pb u) + (u0p (u0Pa v) + u0p (u0Pb v))) % 2 = 1  ⊢ u0Jr u v k = u0Jr u v k
  · rfl
lemma u0Jz {i j l m} (hi : i < u0n) (hj : j < u0n) (hl : l < u0n) (hm : m < u0n) (h : (u0p i + u0p j + u0p l + u0p m)%2 = 1) (k) : u0J (u0Pi i j) (u0Pi l m) k = 0 := by
  refine if_pos ?_
  --> ⊢ (u0p (u0Pa (u0Pi i j)) + u0p (u0Pb (u0Pi i j)) + (u0p (u0Pa (u0Pi l m)) + u0p (u0Pb (u0Pi l m)))) % 2 = 1
  rcases F_u0PPI i hi j hj with a | a <;> rcases F_u0PPI l hl m hm with b | b <;> rw [a.1, a.2, b.1, b.2] <;> omega

-- Left out here: 35 repetitive declarations (u1g, u1h, u1k, …, u2Jz).
lemma uT0e (u v) : uT0m u v = uT0f u v := by
  simp only [uT0m]; split_ifs with h
  --> h : uT0r (uT0o (u / 16) + v / 16 - uT0l (u / 16)) = u / 16 ∧ uT0c (uT0o (u / 16) + v / 16 - uT0l (u / 16)) = v / 16
  --> ⊢ uT0t (uT0o (u / 16) + v / 16 - uT0l (u / 16)) (u % 16) (v % 16) = uT0f u v
  · rw [uT0t, h.1, h.2, Nat.div_add_mod', Nat.div_add_mod']
  --> h : ¬(uT0r (uT0o (u / 16) + v / 16 - uT0l (u / 16)) = u / 16 ∧ uT0c (uT0o (u / 16) + v / 16 - uT0l (u / 16)) = v / 16)
  --> ⊢ uT0f u v = uT0f u v
  · rfl
lemma uT1e (u v) : uT1m u v = uT1f u v := …  -- left out, as it's much like another proof
lemma uT2e (u v) : uT2m u v = uT2f u v := …  -- left out, as it's much like another proof
lemma uT3e (u v) : uT3m u v = uT3f u v := …  -- left out, as it's much like another proof
lemma uT4e (u v) : uT4m u v = uT4f u v := …  -- left out, as it's much like another proof
def upg (p : ℕ) := pr3 (u0g (u0t p)) (u1g (u1t p)) (u2g (u2t p))
def uph (p : ℕ) := pr3 (u0h (u0t p)) (u1h (u1t p)) (u2h (u2t p))
def uog (a : ℕ) := lc uN (uC a) upg
def uoh (a : ℕ) := lc uN (uC a) uph
lemma uphb (p) : Bd (uph p) := pr3b (u0hb _) (u1hb _) (u2hb _)
lemma uohb (a) : Bd (uoh a) := lcb uphb _ _
def uker := K3 feK few u0k u1k u2k
lemma uks' : KS uker := fun x y => sc fun k _ => by rw [u0ks, u1ks, u2ks]
lemma uov (c d) : ∫ x, lc uN c uph x * lc uN d uph x ∂mB L0 = ∑ p ∈ rg uN, c p * ∑ q ∈ rg uN, d q * uO p q := by
  refine ((HI.bil (w := fun _ => 1) (f := uph) (g := uph) (A := uO) (fun p a q b => ?_) c d).cf fun _ => one_mul _).2
  --> p : ℕ;  a : p < uN;  q : ℕ;  b : q < uN  ⊢ HI (mB L0) (fun x => 1 * (uph p x * uph q x)) (uO p q)
  have a := F_ut p a; have b := F_ut q b
  --> a : u0t p < u0n ∧ u1t p < u1n ∧ u2t p < u2n ∧ ulab p / 2 = u0p (u0t p) ∧ ulab p % 2 = u1p (u1t p)
  --> b : u0t q < u0n ∧ u1t q < u1n ∧ u2t q < u2n ∧ ulab q / 2 = u0p (u0t q) ∧ ulab q % 2 = u1p (u1t q)
  exact (hp3 (fun i => nu (L0 i)) (u0O' a.1 b.1) (u1O' a.2.1 b.2.1) (u2O' a.2.2.1 b.2.2.1)).cf fun _ => by simp only [uph, pr3]; /-> x✝ : Space  ⊢ u0h (u0t p) (x✝.ofLp 0) * u0h (u0t q) (x✝.ofLp 0) * (u1h (u1t p) (x✝.ofLp 1) * u1h (u1t q) (x✝.ofLp 1)) * (u2h (u2t p) (x✝.ofLp 2) * u2h (u2t q) (x✝.ofLp 2)) = 1 * (u0h (u0t p) (x✝.ofLp 0) * u1h (u1t p) (x✝.ofLp 1) * u2h (u2t p) (x✝.ofLp 2) * (u0h (u0t q) (x✝.ofLp 0) * u1h (u1t q) (x✝.ofLp 1) * u2h (u2t q) (x✝.ofLp 2))) -/ ring
lemma uon : ∀ i < uM, ∀ j < uM, ∫ x, uoh i x * uoh j x ∂mB L0 = dl i j :=
  chol (S := uS) (D := uD) (L := uL) (C := uC) uphb (fun i j => uov _ _) F_uL (fun i j h => by rw [uL, if_pos h]) (fun i => by rw [uL]; simp) (fun i p => by rw [uC])
abbrev uJ := J2 (m3 (fun _ => volume)) uker
lemma uJ0 {p r q s} (a : p < uN) (b : r < uN) (c : q < uN) (d : s < uN) : uJ (upg p * upg r) (upg q * upg s) (∑ k ∈ rg feK, few k * (u0J (u0Pi (u0t p) (u0t r)) (u0Pi (u0t q) (u0t s)) k * u1J (u1Pi (u1t p) (u1t r)) (u1Pi (u1t q) (u1t s)) k * u2J (u2Pi (u2t p) (u2t r)) (u2Pi (u2t q) (u2t s)) k)) := by
  have a := F_ut _ a; have b := F_ut _ b; have c := F_ut _ c; have d := F_ut _ d
  --> a : u0t p < u0n ∧ u1t p < u1n ∧ u2t p < u2n ∧ ulab p / 2 = u0p (u0t p) ∧ ulab p % 2 = u1p (u1t p)
  --> b : u0t r < u0n ∧ u1t r < u1n ∧ u2t r < u2n ∧ ulab r / 2 = u0p (u0t r) ∧ ulab r % 2 = u1p (u1t r)
  --> c : u0t q < u0n ∧ u1t q < u1n ∧ u2t q < u2n ∧ ulab q / 2 = u0p (u0t q) ∧ ulab q % 2 = u1p (u1t q)
  --> d : u0t s < u0n ∧ u1t s < u1n ∧ u2t s < u2n ∧ ulab s / 2 = u0p (u0t s) ∧ ulab s % 2 = u1p (u1t s)
  exact J2.p3 (fun _ => volume) few (u0J' a.1 b.1 c.1 d.1) (u1J' a.2.1 b.2.1 c.2.1 d.2.1) (u2J' a.2.2.1 b.2.2.1 c.2.2.1 d.2.2.1)
lemma uJz {p r q s} (a : p < uN) (b : r < uN) (c : q < uN) (d : s < uN) (h : nod (ulab p) (ulab r) (ulab q) (ulab s) ≠ 0) : uJ (upg p * upg r) (upg q * upg s) 0 := by
  refine HI.cv (uJ0 a b c d) (sz fun k _ => ?_)
  --> k : ℕ;  x✝ : k < feK
  --> ⊢ few k * (u0J (u0Pi (u0t p) (u0t r)) (u0Pi (u0t q) (u0t s)) k * u1J (u1Pi (u1t p) (u1t r)) (u1Pi (u1t q) (u1t s)) k * u2J (u2Pi (u2t p) (u2t r)) (u2Pi (u2t q) (u2t s)) k) = 0
  have a := F_ut _ a; have b := F_ut _ b; have c := F_ut _ c; have d := F_ut _ d
  --> a : u0t p < u0n ∧ u1t p < u1n ∧ u2t p < u2n ∧ ulab p / 2 = u0p (u0t p) ∧ ulab p % 2 = u1p (u1t p)
  --> b : u0t r < u0n ∧ u1t r < u1n ∧ u2t r < u2n ∧ ulab r / 2 = u0p (u0t r) ∧ ulab r % 2 = u1p (u1t r)
  --> c : u0t q < u0n ∧ u1t q < u1n ∧ u2t q < u2n ∧ ulab q / 2 = u0p (u0t q) ∧ ulab q % 2 = u1p (u1t q)
  --> d : u0t s < u0n ∧ u1t s < u1n ∧ u2t s < u2n ∧ ulab s / 2 = u0p (u0t s) ∧ ulab s % 2 = u1p (u1t s)
  unfold nod at h; by_cases e : (ulab p + ulab r + ulab q + ulab s)%2 = 1
  --> h : (ulab p + ulab r + ulab q + ulab s) % 2 + (ulab p / 2 + ulab r / 2 + ulab q / 2 + ulab s / 2) % 2 ≠ 0
  --> e : (ulab p + ulab r + ulab q + ulab s) % 2 = 1
  · rw [u1Jz a.2.1 b.2.1 c.2.1 d.2.1 (by omega)]; /-> ⊢ few k * (… * 0 * …) = 0 -/ ring
  --> h : (ulab p + ulab r + ulab q + ulab s) % 2 + (ulab p / 2 + ulab r / 2 + ulab q / 2 + ulab s / 2) % 2 ≠ 0
  --> e : ¬(ulab p + ulab r + ulab q + ulab s) % 2 = 1
  · rw [u0Jz a.1 b.1 c.1 d.1 (by omega)]; /-> ⊢ few k * (0 * … * …) = 0 -/ ring
lemma uJ1 {p r q s} (a : p < uN) (b : r < uN) (c : q < uN) (d : s < uN) : uJ (upg p * upg r) (upg q * upg s) (uG (uPi p r) (uPi q s)) := by
  obtain ⟨a, e⟩ := PI.e F_uPPI a b upg; obtain ⟨b, f⟩ := PI.e F_uPPI c d upg; rw [← e, ← f, uG, uT0e, uT0e]; split_ifs
  --> a : uPa (uPi p r) < uN ∧ uPb (uPi p r) < uN
  --> e : upg (uPa (uPi p r)) * upg (uPb (uPi p r)) = upg p * upg r
  --> b : uPa (uPi q s) < uN ∧ uPb (uPi q s) < uN
  --> f : upg (uPa (uPi q s)) * upg (uPb (uPi q s)) = upg q * upg s;  h✝ : uPi p r < uPi q s
  --> ⊢ uJ (upg (uPa (uPi p r)) * upg (uPb (uPi p r))) (upg (uPa (uPi q s)) * upg (uPb (uPi q s))) (uT0f (uPi q s) (uPi p r))
  · exact J2.sw (uJ0 b.1 b.2 a.1 a.2) uks'
  --> a : uPa (uPi p r) < uN ∧ uPb (uPi p r) < uN
  --> e : upg (uPa (uPi p r)) * upg (uPb (uPi p r)) = upg p * upg r
  --> b : uPa (uPi q s) < uN ∧ uPb (uPi q s) < uN
  --> f : upg (uPa (uPi q s)) * upg (uPb (uPi q s)) = upg q * upg s;  h✝ : ¬uPi p r < uPi q s
  --> ⊢ uJ (upg (uPa (uPi p r)) * upg (uPb (uPi p r))) (upg (uPa (uPi q s)) * upg (uPb (uPi q s))) (uT0f (uPi p r) (uPi q s))
  · exact uJ0 a.1 a.2 b.1 b.2
lemma uhalf {P} {A : ℕ → ℕ → ℝ} (B : ℕ → ℝ) (h : ∀ q < uN, ∀ s < uN, uJ P (upg q * upg s) (A q s)) (e : ∀ v, B v = ∑ i ∈ rg (ucnt (uso (uQb v))), uC (uQb v) (uidx (uso (uQb v)) i) * A (uQa v) (uidx (uso (uQb v)) i)) {a b} (x : a < uM) (y : b < uM) :
    uJ P (uog a * uog b) (∑ i ∈ rg (ucnt (uso (uAb (uAi a b)))), uC (uAb (uAi a b)) (uidx (uso (uAb (uAi a b))) i) * B (uQi (uidx (uso (uAb (uAi a b))) i) (uAa (uAi a b)))) := by
  obtain ⟨l, f⟩ := PI.e F_uAPI x y uog; rw [← f]; generalize uAi a b = v at *
  --> v : ℕ;  l : uAa v < uM ∧ uAb v < uM;  f : uog (uAa v) * uog (uAb v) = uog a * uog b
  --> ⊢ uJ P (uog (uAa v) * uog (uAb v)) (∑ i ∈ rg (ucnt (uso (uAb v))), uC (uAb v) (uidx (uso (uAb v)) i) * B (uQi (uidx (uso (uAb v)) i) (uAa v)))
  refine J2.win F_uPt (F_uC _ l.2) (fun p => B (uQi p (uAa v))) fun p i _ => J2.cm ?_
  --> p : ℕ;  i : p < uN;  x✝ : ulab p = uso (uAb v)
  --> ⊢ J2 (m3 fun x => volume) uker P (upg p * uog (uAa v)) (B (uQi p (uAa v)))
  simp only [e, F_uQ p i _ l.1]
  --> ⊢ J2 (m3 fun x => volume) uker P (upg p * uog (uAa v)) (∑ x ∈ rg (ucnt (uso (uAa v))), uC (uAa v) (uidx (uso (uAa v)) x) * A p (uidx (uso (uAa v)) x))
  exact J2.win F_uPt (F_uC _ l.1) (A p) fun s j _ => h p i s j
lemma uW' {a b c d} (ha : a < uM) (hb : b < uM) (hc : c < uM) (hd : d < uM) : uJ (uog a * uog c) (uog b * uog d) (uW a b c d) := by
  unfold uW; split_ifs with h
  --> h : nod (uso a) (uso c) (uso b) (uso d) = 0
  --> ⊢ uJ (uog a * uog c) (uog b * uog d) (uT4m (uAi b d) (uAi a c))
  · rw [uT4e]; refine J2.sw (uhalf (A := fun p r => uT2m (uPi p r) (uAi b d)) (uT3m (uAi b d)) (fun p i r j => ?_) (fun v => uT3e _ _) ha hc) uks'
    --> p : ℕ;  i : p < uN;  r : ℕ;  j : r < uN
    --> ⊢ uJ (uog b * uog d) (upg p * upg r) (uT2m (uPi p r) (uAi b d))
    rw [uT2e]; /-> ⊢ uJ (uog b * uog d) (upg p * upg r) (uT2f (uPi p r) (uAi b d)) -/ exact J2.sw (uhalf (uT1m (uPi p r)) (fun q k s l => uJ1 i j k l) (fun v => uT1e _ _) hb hd) uks'
  --> h : ¬nod (uso a) (uso c) (uso b) (uso d) = 0  ⊢ uJ (uog a * uog c) (uog b * uog d) 0
  · refine J2.win0 F_uPt (F_uC _ hd) fun s l e1 => J2.cm <| J2.win0 F_uPt (F_uC _ hb) fun q k e2 => J2.cm <| J2.sw ?_ uks'
    --> s : ℕ;  l : s < uN;  e1 : ulab s = uso d;  q : ℕ;  k : q < uN;  e2 : ulab q = uso b
    --> ⊢ J2 (m3 fun x => volume) uker (upg q * upg s) (uog a * uog c) 0
    exact J2.win0 F_uPt (F_uC _ hc) fun r j e3 => J2.cm <| J2.win0 F_uPt (F_uC _ ha) fun p i e4 => J2.cm <| J2.sw (uJz i j k l (by rwa [e1, e2, e3, e4])) uks'
end

end
end
section
open MeasureTheory Finset
set_option maxHeartbeats 1000000
noncomputable section
open Numerics
section
variable [HF]
lemma uphs (p) : Sm (uph p) := pr3s (u0hs _) (u1hs _) (u2hs _)
lemma uohe (a x) : uoh a x = uog a x * (TH 1.8 (x 0) * TH 3.1 (x 1) * TH 7.5 (x 2)) := by
  simp only [uoh, uog, lc, sum_mul, uph, upg, pr3, u0he, u1he, u2he]; /-> ⊢ ∑ x_1 ∈ rg uN, uC a x_1 * (u0g (u0t x_1) (x.ofLp 0) * TH 1.8 (x.ofLp 0) * (u1g (u1t x_1) (x.ofLp 1) * TH 3.1 (x.ofLp 1)) * (u2g (u2t x_1) (x.ofLp 2) * TH 7.5 (x.ofLp 2))) = ∑ i ∈ rg uN, uC a i * (u0g (u0t i) (x.ofLp 0) * u1g (u1t i) (x.ofLp 1) * u2g (u2t i) (x.ofLp 2)) * … -/ exact sc fun _ _ => by ring
lemma uH1 (c) : H1 (mB L0) uka (UU flS) (lc uM c uoh) = qf uM uh c := by
  rw [show lc uM c uoh = lc uN (fun p => ∑ a ∈ rg uM, uC a p * c a) uph by funext x; simp only [lc, uoh, mul_sum, sum_mul]; rw [sum_comm]; exact sc fun _ _ => sc fun _ _ => by ring, H1q uphs (A := uH), ← qf_con]; /-> ⊢ qf uM (fun i j => ∑ a ∈ rg uN, uC i a * ∑ b ∈ rg uN, uH a b * uC j b) c = qf uM uh c -/ rfl
  --> ⊢ ∀ i < uN, ∀ j < uN, HI (mB L0) (fun r => uka * ∑ k, lineDeriv ℝ (uph i) r (ek k) * lineDeriv ℝ (uph j) r (ek k) - UU flS r * (uph i r * uph j r)) (uH i j)
  intro p a q b; have a := F_ut p a; have b := F_ut q b
  --> p : ℕ;  a✝ : p < uN;  q : ℕ;  b✝ : q < uN
  --> a : u0t p < u0n ∧ u1t p < u1n ∧ u2t p < u2n ∧ ulab p / 2 = u0p (u0t p) ∧ ulab p % 2 = u1p (u1t p)
  --> b : u0t q < u0n ∧ u1t q < u1n ∧ u2t q < u2n ∧ ulab q / 2 = u0p (u0t q) ∧ ulab q % 2 = u1p (u1t q)
  --> ⊢ HI (mB L0) (fun r => uka * ∑ k, lineDeriv ℝ (uph p) r (ek k) * lineDeriv ℝ (uph q) r (ek k) - UU flS r * (uph p r * uph q r)) (uH p q)
  have x := u0O' a.1 b.1; have y := u1O' a.2.1 b.2.1; have z := u2O' a.2.2.1 b.2.2.1
  --> x : HI (nu 1.8) (fun t => u0h (u0t p) t * u0h (u0t q) t) (u0O (u0t p) (u0t q))
  --> y : HI (nu 3.1) (fun t => u1h (u1t p) t * u1h (u1t q) t) (u1O (u1t p) (u1t q))
  --> z : HI (nu 7.5) (fun t => u2h (u2t p) t * u2h (u2t q) t) (u2O (u2t p) (u2t q))
  have P := @hp3 (fun i => nu (L0 i)) _
  --> P : ∀ {f g h : ℝ → ℝ} {u v w : ℝ}, HI (nu (L0 0)) f u → HI (nu (L0 1)) g v → HI (nu (L0 2)) h w → HI (m3 fun i => nu (L0 i)) (fun r => f (r.ofLp 0) * g (r.ofLp 1) * h (r.ofLp 2)) (u * v * w)
  refine (((((P (u0K' (u0t p) (u0t q)) y z).add (P x (u1K' (u1t p) (u1t q)) z)).add (P x y (u2K' (u2t p) (u2t q)))).mul uka).sub (HI.lin (n := flK) flw fun k _ => P (u0V' (u0t p) (u0t q) k) (u1V' (u1t p) (u1t q) k) (u2V' (u2t p) (u2t q) k))).cf fun r => ?_
  --> r : Space  ⊢ (long)
  rw [show flS = GS flK flw fla from rfl, UUe, sum_mul]; simp only [uph, pr3d (u0hs _) (u1hs _) (u2hs _), Fin.sum_univ_three]
  refine congrArg₂ _ (congrArg _ ?_) (sc fun _ _ => by simp only [pr3]; /-> x✝ : x✝¹ < flK  ⊢ (long) -/ ring)
  simp [ek, pr3]; ring
lemma uE' {i j} (h : j < un) : HE (EN - uhi) uh (fun a b c d => 1/2 * uW a b c d) (ul i) (ul j) = uE i j := by
  have e (n) (l k : ℕ → ℕ) : (∑ t ∈ rg n, if l t = k t then 0 else 1) = 0 ↔ ∀ t < n, l t = k t := by simp
  rw [HEf (F_u1 j h) fun p => min_le_left _ _]; simp only [uE, e]; rfl
theorem upper : ∃ ψ, SY.IsState ψ ∧ SY.energy ψ < uhi := by
  have ke : (fun x y : Space => feS ‖x-y‖) = uker := by
    funext x y; refine sc fun k _ => ?_; simp only [nsq, mul_add, Real.exp_add]; /-> x y : Space;  k : ℕ;  x✝ : k < feK  ⊢ few k * (Real.exp (-fea k * (x - y).ofLp 0 ^ 2) * Real.exp (-fea k * (x - y).ofLp 1 ^ 2) * Real.exp (-fea k * (x - y).ofLp 2 ^ 2)) = few k * (u0k k (x.ofLp 0) (y.ofLp 0) * u1k k (x.ofLp 1) (y.ofLp 1) * u2k k (x.ofLp 2) (y.ofLp 2)) -/ rfl
  have c := feA.1
  --> c : Continuous feS
  obtain ⟨ψ, s, h⟩ := uppE (w := fun x y => feS ‖x-y‖) (c := EN - uhi) (x := ux) uohb (fun a => ContDiff.sum (s := rg uN) (f := fun p x => uC a p * uph p x) fun p _ => contDiff_const.mul (uphs p)) (fun a r k h => by
      --> a : ℕ;  r : Space;  k : Fin 3;  h : |r.ofLp k| = L0 k  ⊢ uoh a r = 0
      have t {L x : ℝ} (h : |x| = L) : TH L x = 0 := by rcases eq_or_eq_neg_of_abs_eq h with e | e <;> simp [e, (THp L).1, (THp L).2.1]
      have := t h; rw [uohe]; /-> this : TH (L0 k) (r.ofLp k) = 0  ⊢ uog a r * (TH 1.8 (r.ofLp 0) * TH 3.1 (r.ofLp 1) * TH 7.5 (r.ofLp 2)) = 0 -/ fin_cases k <;> simp [L0] at this <;> simp [this])
    (by have := F_fe0.1; unfold uka; positivity) (UUc flA.1) (by fun_prop) (VSc flA.1 c) uon uH1
    (leak (W := uW) uohb (Bd.sum fun k => (Bd.const _).mul (bdg (by fun_prop) (feap k).le)) (fun _ _ => feSp _) uohe (fun x => by simp only [mul_pow]; /-> x : Space  ⊢ TH 1.8 (x.ofLp 0) ^ 2 * TH 3.1 (x.ofLp 1) ^ 2 * TH 7.5 (x.ofLp 2) ^ 2 ≤ 1 -/ exact mul_le_one₀ (mul_le_one₀ ((THp _).2.2 _) (sq_nonneg _) ((THp _).2.2 _)) (sq_nonneg _) ((THp _).2.2 _))
      fun a i b j c k d l => by rw [ke, ← m3v]; exact uW' i j k l) F_u0 (by rw [qf_cg fun i _ j h => uE' h, qf, sum_comm]; /-> ⊢ ∑ y ∈ rg un, ∑ x ∈ rg un, ux x * uE x y * ux y < 0 -/ exact F_u2)
  --> ψ : (Fin 9 → Space) → ℝ;  s : SY.IsState ψ
  --> h : En L0 uka (VV (UU flS) (fun x y => feS ‖x - y‖) (EN - uhi)) ψ < 0
  have := cmpE s (fun _ => le_rfl) (.inl rfl) flA feA uhi
  --> this : 1 * (SY.energy ψ - uhi - En L0 (1 / 2 + 1 * (44 * 0 + 18 * fed)) (VS flS feS (EN - uhi)) ψ) ≤ 0
  exact ⟨ψ, s, by unfold uka at h; unfold VS at this; /-> h : En L0 (1 / 2 + 1 * (44 * 0 + 18 * fed)) (VV (UU flS) (fun x y => feS ‖x - y‖) (EN - uhi)) ψ < 0;  this : 1 * (SY.energy ψ - uhi - En L0 (1 / 2 + 1 * (44 * 0 + 18 * fed)) (VV (UU flS) (fun x y => feS ‖x - y‖) (EN - uhi)) ψ) ≤ 0  ⊢ SY.energy ψ < uhi -/ linarith⟩
end

end
end
section
open MeasureTheory Finset
set_option maxHeartbeats 1000000
noncomputable section
open Numerics
section
variable [HF]
lemma bPS : PS (cq*d2m) bH := Pt.ps F_bPt (fun u a v b => by
  --> ⊢ blab u = blab v ∨ bH u v = 0
  refine or_iff_not_imp_left.2 fun h => ?_
  --> h : ¬blab u = blab v  ⊢ bH u v = 0
  obtain ⟨x,y,z⟩ := (F_b1 _ (Nat.div_lt_of_lt_mul (mul_comm cq _ ▸ a)) _ (Nat.div_lt_of_lt_mul (mul_comm cq _ ▸ b))).resolve_left h
  --> x : cTh (u / d2m) (v / d2m) = 0;  y : cMh (u / d2m) (v / d2m) = 0
  --> z : ∀ k < fuK, cGh k (u / d2m) (v / d2m) = 0
  simp only [bH, x, y]; rw [sz fun k h => by simp [z k h], sz fun p i => ite_eq_right_iff.2 fun e => by rw [(F_b2 v b p i).resolve_left (by rwa [e]), mul_zero]]; simp) F_b3
theorem low1 (f) (s : Sm f) (r : ∀ r, f r ≠ 0 → r ∈ region) : B1 LL lka (-nlam) (UU fuS) lM lm loh (fun l => lc lN (lk l) lph) lh f := by
  have cs : HasCompactSupport f := ((boxb L0).subset fun x a => regb (fun _ => le_rfl) (r x a)).isCompact_closure
  have fb := bdc s.continuous cs
  --> fb : Bd f
  obtain ⟨c, hc⟩ : ∃ c : Mx, c = fun u => C3 D0 D1 D2 (fun x y z => f (v3 x y z)) (u/d1m) (u%d1m) := ⟨_, rfl⟩
  have A := one3 (X := D0) (Y := D1) (Z := D2) F_lam F_fu1 fuap (fun _ => ⟨stb .., stb .., stb ..⟩) LLe d0Pot d1Pot d2Pot d0Kin d1Kin d2Kin s cs r hc
  --> A : KF (D0.m * D1.m) D2.m (fun u v => kr D1.m d0T dl u v + kr D1.m dl d1T u v) dl c + KF (D0.m * D1.m) D2.m dl d2T c + nlam * KF (D0.m * D1.m) D2.m dl dl c - ∑ k ∈ rg fuK, fuw k * KF (D0.m * D1.m) D2.m (kr D1.m (d0G k) (d1G k)) (d2G k) c ≤ H1 (mB (D0.L ∷ D1.L ∷ D2.L ∷ ![])) lka (UU (GS fuK fuw fua)) f + nlam * ∫ (r : Space), f r ^ 2 ∂mB (D0.L ∷ D1.L ∷ D2.L ∷ ![])
  have B := comp2 (n := d0m*d1m) (q := cq) (T := cT) (P := cP) (Th := cTh) (Mh := cMh) (G := cG) (Gh := cGh) (R := cR) F_lam F_fu1 F_d2K1 (fun k h => (F_d2P0 k h).2.2) F_c1 F_c2 F_c3 c
  have C := bPS fun u => ∑ i ∈ rg (d0m*d1m), cP (u/d2m) i * c i (u%d2m)
  --> C : 0 ≤ qf (cq * d2m) bH fun u => ∑ i ∈ rg (d0m * d1m), cP (u / d2m) i * c i (u % d2m)
  have M (p) (h : p < lN) : ∑ u ∈ rg (cq*d2m), bB p u * ∑ i ∈ rg (d0m*d1m), cP (u/d2m) i * c i (u%d2m) = ∫ y, lph p y * f y ∂mB LL := by
    obtain ⟨l, e⟩ := F_b0 p h
    --> l : lmi p < cq;  e : ∀ u < d0m * d1m, cP (lmi p) u = l0F (l0t p) (u / d1m) * l1F (l1t p) (u % d1m)
    refine (flat' cq d2m fun a z => (if lmi p = a then l2F (l2t p) z else 0) * ∑ i ∈ rg (d0m*d1m), cP a i * c i z).trans ?_
    --> ⊢ ∑ i ∈ rg cq, ∑ j ∈ rg d2m, (if lmi p = i then l2F (l2t p) j else 0) * ∑ i_1 ∈ rg (d0m * d1m), cP i i_1 * c i_1 j = ∫ (y : Space), lph p y * f y ∂mB LL
    rw [sum_comm]; simp only [ite_mul, zero_mul, sum_ite_eq, mem_range, l, if_true]
    --> ⊢ ∑ x ∈ rg d2m, l2F (l2t p) x * ∑ i ∈ rg (d0m * d1m), cP (lmi p) i * c i x = ∫ (y : Space), lph p y * f y ∂mB LL
    rw [lcm', sc fun u h => by rw [e u h], hc]
    --> ⊢ ∑ i ∈ rg (d0m * d1m), l0F (l0t p) (i / d1m) * l1F (l1t p) (i % d1m) * ∑ i_1 ∈ rg d2m, l2F (l2t p) i_1 * (fun u => C3 D0 D1 D2 (fun x y z => f (v3 x y z)) (u / d1m) (u % d1m)) i i_1 = ∫ (y : Space), lph p y * f y ∂mB LL
    refine (flat' d0m d1m fun i j => l0F (l0t p) i * l1F (l1t p) j * ∑ k ∈ rg d2m, l2F (l2t p) k * C3 D0 D1 D2 (fun x y z => f (v3 x y z)) i j k).trans ?_
    --> ⊢ ∑ i ∈ rg d0m, ∑ j ∈ rg d1m, l0F (l0t p) i * l1F (l1t p) j * ∑ k ∈ rg d2m, l2F (l2t p) k * C3 D0 D1 D2 (fun x y z => f (v3 x y z)) i j k = ∫ (y : Space), lph p y * f y ∂mB LL
    rw [i3 _ ((lphb p).mul fb)]
    --> ⊢ … = ∫ (x : ℝ), ∫ (y : ℝ), ∫ (z : ℝ), lph p (v3 x y z) * f (v3 x y z) ∂nu (LL 2) ∂nu (LL 1) ∂nu (LL 0)
    have t (X Y Z : Dir) (a b c : ℕ → ℝ) : ∑ i ∈ rg X.m, ∑ j ∈ rg Y.m, a i * b j * ∑ k ∈ rg Z.m, c k * C3 X Y Z (fun x y z => f (v3 x y z)) i j k = I3 X Y Z fun x y z => (∑ i ∈ rg X.m, a i * X.s i x) * (∑ i ∈ rg Y.m, b i * Y.s i y) * (∑ i ∈ rg Z.m, c i * Z.s i z) * f (v3 x y z) := by
      simp only [I3, mul_assoc, integral_const_mul, ← mul_sum]
      --> ⊢ ∑ x ∈ rg X.m, a x * ∑ i ∈ rg Y.m, b i * ∑ k ∈ rg Z.m, c k * C3 X Y Z (fun x y z => f (v3 x y z)) x i k = ∫ (x : ℝ), (∑ i ∈ rg X.m, a i * X.s i x) * ∫ (a : ℝ), (∑ i ∈ rg Y.m, b i * Y.s i a) * ∫ (a_1 : ℝ), (∑ i ∈ rg Z.m, c i * Z.s i a_1) * f (v3 x a a_1) ∂nu Z.L ∂nu Y.L ∂nu X.L
      simp (disch := (intros; bd)) only [ilc, C3]; /-> ⊢ ∑ x ∈ rg X.m, a x * ∑ i ∈ rg Y.m, b i * ∑ k ∈ rg Z.m, c k * ∫ (x_1 : ℝ), X.s x x_1 * ∫ (y : ℝ), Y.s i y * ∫ (z : ℝ), Z.s k z * f (v3 x_1 y z) ∂nu Z.L ∂nu Y.L ∂nu X.L = ∑ i ∈ rg X.m, a i * ∫ (x : ℝ), X.s i x * ∑ i ∈ rg Y.m, b i * ∫ (x_1 : ℝ), Y.s i x_1 * ∑ i ∈ rg Z.m, c i * ∫ (x_2 : ℝ), Z.s i x_2 * f (v3 x x_1 x_2) ∂nu Z.L ∂nu Y.L ∂nu X.L -/ simp (disch := (intros; bd)) only [irc]
    exact t D0 D1 D2 _ _ _
  have E : bH = fun u v => (kr d2m cTh dl u v + kr d2m cMh d2T u v + nlam * kr d2m cMh dl u v - ∑ k ∈ rg fuK, fuw k * kr d2m (cGh k) (d2G k) u v) - ∑ p ∈ rg lN, bB p u * ∑ q ∈ rg lN, bA p q * bB q v := by
    funext u v; refine congrArg₂ (· - ·) rfl (sc fun p _ => ?_); rw [bB, ite_mul, zero_mul]; /-> u v p : ℕ;  x✝ : p < lN  ⊢ (if lmi p = u / d2m then l2F (l2t p) (u % d2m) * bAB v p else 0) = if lmi p = u / d2m then l2F (l2t p) (u % d2m) * ∑ q ∈ rg lN, bA p q * bB q v else 0 -/ rfl
  rw [E, qf_sub, qf_con, qf_cx M, sub_nonneg] at C
  --> C : (qf lN bA fun i => ∫ (y : Space), lph i y * f y ∂mB LL) ≤ qf (cq * d2m) (fun u v => kr d2m cTh dl u v + kr d2m cMh d2T u v + nlam * kr d2m cMh dl u v - ∑ k ∈ rg fuK, fuw k * kr d2m (cGh k) (d2G k) u v) …
  have D : _ ≤ H1 (mB LL) lka (UU fuS) f + nlam * ∫ r, f r^2 ∂mB LL := (C.trans B).trans A
  --> D : (qf lN bA fun i => ∫ (y : Space), lph i y * f y ∂mB LL) ≤ H1 (mB LL) lka (UU fuS) f + nlam * ∫ (r : Space), f r ^ 2 ∂mB LL
  unfold bA bHC at D; rw [qf_add, qf_con] at D; simp only [qf_sum, qf_one, ← sq] at D
  --> D : (qf lM lh fun a => ∑ i ∈ rg lN, lC a i * ∫ (y : Space), lph i y * f y ∂mB LL) + ∑ x ∈ rg lm, (∑ i ∈ rg lN, lk x i * ∫ (y : Space), lph i y * f y ∂mB LL) ^ 2 ≤ …
  simp only [B1, KK, loh, lc, ilc lphb fb]; /-> ⊢ (-nlam * ∫ (y : Space), f y ^ 2 ∂mB LL + qf lM lh fun a => ∑ i ∈ rg lN, lC a i * ∫ (x : Space), lph i x * f x ∂mB LL) + ∑ x ∈ rg lm, (∑ i ∈ rg lN, lk x i * ∫ (x : Space), lph i x * f x ∂mB LL) ^ 2 ≤ H1 (mB LL) lka (UU fuS) f -/ linarith
end

end
end
section
open MeasureTheory Finset
set_option maxHeartbeats 1000000
noncomputable section
open Numerics
section
variable [HF]
 
def wg (u : ℕ) : SS → ℝ := if u < lM*lM then tp (_root_.log (u/lM)) (_root_.log (u%lM)) else M2 lN lpg (wY (u-lM*lM))
lemma wss (u) : wsg u * wsg u = 1 := by simp [wsg, nsg, ← mul_pow]
lemma wRX' {x p q} (h : x < wn) (a : p < lN) (b : q < lN) : RF LL lker (tp (lpg p) (lpg q)) (sym (wsg (lM*lM+x)) (M2 lN lpg (wY x))) (wRX x p q) := by
  wlog w : p ≤ q generalizing p q
  --> this : ∀ {p q : ℕ}, p < lN → q < lN → p ≤ q → RF LL lker (tp (lpg p) (lpg q)) (sym (wsg (lM * lM + x)) (M2 lN lpg (wY x))) (wRX x p q)
  --> w : ¬p ≤ q
  · have t := (this b a (by omega)).sw lks' (wss _)
    --> t : RF LL lker (fun p_1 => tp (lpg q) (lpg p) (Prod.swap p_1)) (sym (wsg (lM * lM + x)) (M2 lN lpg (wY x))) (wsg (lM * lM + x) * wRX x q p)
    rw [wRX, if_pos (by omega)] at t; rw [wRX, if_neg w]; /-> t : RF LL lker … … (wsg (lM * lM + x) * wRh q p x)  ⊢ RF LL lker (tp (lpg p) (lpg q)) (sym (wsg (lM * lM + x)) (M2 lN lpg (wY x))) (wsg (lM * lM + x) * wRh q p x) -/ exact HI.cf t fun _ => by simp only [tp, Prod.swap]; /-> x✝ : SS  ⊢ lker x✝.1 x✝.2 * (lpg q x✝.2 * lpg p x✝.1 * sym (wsg (lM * lM + x)) (M2 lN lpg (wY x)) x✝) = lker x✝.1 x✝.2 * (lpg p x✝.1 * lpg q x✝.2 * sym (wsg (lM * lM + x)) (M2 lN lpg (wY x)) x✝) -/ ring
  --> w : p ≤ q
  rw [symM, wRX, if_pos w, wRh]
  --> ⊢ RF LL lker (tp (lpg p) (lpg q)) (M2 lN lpg fun p q => wY x p q + wsg (lM * lM + x) * wY x q p) (if llab p = llab q ∧ p ≤ q then ∑ r ∈ rg lN, ∑ i ∈ rg (lcnt (llab r)), wX x r (lidx (llab r) i) * lG (lPi r p) (lPi (lidx (llab r) i) q) else 0)
  refine HI.cv (RF.m2 (wX x) fun r i s j => J2.rf (lJ1 i a j b)).cm ?_
  --> ⊢ ∑ p_1 ∈ rg lN, ∑ q_1 ∈ rg lN, wX x p_1 q_1 * lG (lPi p_1 p) (lPi q_1 q) = if llab p = llab q ∧ p ≤ q then … else 0
  split_ifs with e
  --> e : llab p = llab q ∧ p ≤ q
  --> ⊢ ∑ p_1 ∈ rg lN, ∑ q_1 ∈ rg lN, wX x p_1 q_1 * lG (lPi p_1 p) (lPi q_1 q) = ∑ r ∈ rg lN, ∑ i ∈ rg (lcnt (llab r)), wX x r (lidx (llab r) i) * lG (lPi r p) (lPi (lidx (llab r) i) q)
  · exact sc fun r i => Pt.win F_lPt (F_lPt.1 r i).1 fun s j n => by rw [(F_w0 x h r i s j).resolve_left n.symm, zero_mul]
  --> e : ¬(llab p = llab q ∧ p ≤ q)
  --> ⊢ ∑ p_1 ∈ rg lN, ∑ q_1 ∈ rg lN, wX x p_1 q_1 * lG (lPi p_1 p) (lPi q_1 q) = 0
  refine sz fun r i => sz fun s j => ?_
  --> r : ℕ;  i : r < lN;  s : ℕ;  j : s < lN  ⊢ wX x r s * lG (lPi r p) (lPi s q) = 0
  rcases F_w0 x h r i s j with z | z
  --> z : llab r = llab s
  · have := (F_lPt.1 p a).1; have := (F_lPt.1 q b).1
    --> this✝ : llab p < 4;  this : llab q < 4
    rw [(lJ1 i a j b).2.symm.trans (lJz i a j b (by unfold nod; omega)).2, mul_zero]
  --> z : wX x r s = 0
  · rw [z, zero_mul]
lemma wR2' (u) {v} (a : ¬ v < lM*lM) (b : v < lM*lM+wn) : RF LL lker (wg u) (sym (wsg v) (wg v)) (wR2 (v-lM*lM) u) := by
  have t := fun Y => RF.m2 Y fun p i q j => wRX' (x := v-lM*lM) (by omega) i j
  --> t : ∀ (Y : Mx), RF LL lker (M2 lN (fun p => lpg p) Y) (sym (wsg (lM * lM + (v - lM * lM))) (M2 lN lpg (wY (v - lM * lM)))) (∑ p ∈ rg lN, ∑ q ∈ rg lN, Y p q * wRX (v - lM * lM) p q)
  rw [Nat.add_sub_cancel' (by omega)] at t; rw [wg, wg, if_neg a, wR2]; split_ifs
  --> t : ∀ (Y : Mx), RF LL lker (M2 lN (fun p => lpg p) Y) (sym (wsg v) (M2 lN lpg (wY (v - lM * lM)))) …
  --> h✝ : u < lM * lM
  --> ⊢ RF LL lker (tp (log (u / lM)) (log (u % lM))) (sym (wsg v) (M2 lN lpg (wY (v - lM * lM)))) (∑ p ∈ rg lN, lC (u / lM) p * wR1 (v - lM * lM) (u % lM) p)
  · unfold _root_.log; rw [tpl]; /-> ⊢ RF LL lker (M2 lN lpg fun p q => lC (u / lM) p * lC (u % lM) q) … … -/ exact HI.cv (t _) (by simp only [wR1, mul_sum, mul_assoc])
  --> t : ∀ (Y : Mx), RF LL lker (M2 lN (fun p => lpg p) Y) (sym (wsg v) (M2 lN lpg (wY (v - lM * lM)))) …
  --> h✝ : ¬u < lM * lM
  --> ⊢ RF LL lker (M2 lN lpg (wY (u - lM * lM))) (sym (wsg v) (M2 lN lpg (wY (v - lM * lM)))) (∑ p ∈ rg lN, ∑ q ∈ rg lN, wY (u - lM * lM) p q * wRX (v - lM * lM) p q)
  · exact t _
lemma wR' (u) (a : u < lM*lM+wn) (v) (b : v < lM*lM+wn) : RF LL lker (sym (wsg u) (wg u)) (sym (wsg v) (wg v)) (wR u v) := by
  unfold wR; split_ifs with y x
  --> y : v < lM * lM;  x : u < lM * lM
  --> ⊢ RF LL lker (sym (wsg u) (wg u)) (sym (wsg v) (wg v)) ((1 + wsg u * wsg v) * (lW (u / lM) (u % lM) (v / lM) (v % lM) + wsg v * lW (u / lM) (u % lM) (v % lM) (v / lM)))
  · have m := fun u => Nat.mod_lt u (Nat.pos_of_lt_mul_left x); have i := Nat.div_lt_of_lt_mul x; have j := Nat.div_lt_of_lt_mul y
    --> m : ∀ (u : ℕ), u % lM < lM;  i : u / lM < lM;  j : v / lM < lM
    rw [wg, wg, if_pos x, if_pos y]
    --> ⊢ RF LL lker (sym (wsg u) (tp (log (u / lM)) (log (u % lM)))) (sym (wsg v) (tp (log (v / lM)) (log (v % lM)))) …
    exact ((J2.rf (lW' i (m u) j (m v))).ad (J2.rf (lW' i (m u) (m v) j))).sy lks' (wss _)
  --> y : v < lM * lM;  x : ¬u < lM * lM
  --> ⊢ RF LL lker (sym (wsg u) (wg u)) (sym (wsg v) (wg v)) ((1 + wsg u * wsg v) * wR2 (u - lM * lM) v)
  · rw [mul_comm (wsg u)]; /-> ⊢ RF LL lker (sym (wsg u) (wg u)) (sym (wsg v) (wg v)) ((1 + wsg v * wsg u) * wR2 (u - lM * lM) v) -/ exact ((wR2' v x a).sy lks' (wss _)).cm
  --> y : ¬v < lM * lM
  --> ⊢ RF LL lker (sym (wsg u) (wg u)) (sym (wsg v) (wg v)) ((1 + wsg u * wsg v) * wR2 (v - lM * lM) u)
  · exact (wR2' u y b).sy lks' (wss _)
theorem low2 (F) (b : Bd2 F) : B2 LL lM lm loh (fun l => lc lN (lk l) lph) wW (fun x y => rw1 ‖x-y‖) F := by
  obtain ⟨t, e⟩ := weff F_wPt (U := wU) F_w1 fun u => dd LL loh F (u/lM) (u%lM) + wsg u * dd LL loh F (u%lM) (u/lM)
  --> t : ℕ → ℝ
  --> e : (qf (lM * lM) (fun v w => if wlab v = wlab w then 2 * wU v (wloc w) - ∑ i ∈ rg (wcnt (wlab v)), wU v i * ∑ j ∈ rg (wcnt (wlab w)), wRN (widx (wlab w) i) (widx (wlab w) j) * wU w j else 0) fun u => dd LL loh F (u / lM) (u % lM) + wsg u * dd LL loh F (u % lM) (u / lM)) = 2 * ∑ u ∈ rg (lM * lM), t u * (dd LL loh F (u / lM) (u % lM) + wsg u * dd LL loh F (u % lM) (u / lM)) - qf (lM * lM + wn) wRN t
  have p (r) : 0 < rw1 r := by unfold rw1; /-> ⊢ 0 < (|r| + 1e-8)⁻¹ -/ positivity
  have wb : Bd2 fun x y : Space => rw1 ‖x-y‖ := ⟨by unfold rw1; fun_prop, 0.00000001⁻¹, fun x => by rw [abs_of_pos (p _)]; /-> x : Space × Space  ⊢ rw1 ‖x.1 - x.2‖ ≤ 1e-8⁻¹ -/ exact inv_anti₀ (by norm_num) (by simp)⟩
  have B := baz (m := lm) (M := lM) (MM := lM*lM) (n := wn) (σ := wsg) (g := wg) (O := wO) wb b lohb (fun l => lcb lphb lN (lk l)) (fun x l => lcb lphb lN (wxi x l)) (κ := lker) (L := LL) (fun x a y b => ⟨p _, by
    --> x : Space;  a : x ∈ bx3 LL;  y : Space;  b : y ∈ bx3 LL  ⊢ (rw1 ‖x - y‖)⁻¹ ≤ lker x y
    rw [rw1, inv_inv, abs_norm]
    --> ⊢ ‖x - y‖ + 1e-8 ≤ lker x y
    exact jen3 frA F_l0Xb F_l1Xb F_l2Xb (hatp F_d0M F_l0Pb (a 0)) (hatp F_d1M F_l1Pb (a 1)) (hatp F_d2M F_l2Pb (a 2)) (hatp F_d0M F_l0Pb (b 0)) (hatp F_d1M F_l1Pb (b 1)) (hatp F_d2M F_l2Pb (b 2))⟩)
    (fun u h => if_pos h) (fun x => by rw [sumM, wg, if_neg (by omega), Nat.add_sub_cancel_left]; rfl) wR' (fun x y => sc fun l _ => (lov _ _).symm) t
  refine le_of_eq_of_le ((pullq lM wsg wWe _).symm.trans ((qf_cg fun v _ w h => ?_).trans e)) B
  --> v : ℕ;  x✝ : v < lM * lM;  w : ℕ;  h : w < lM * lM
  --> ⊢ wWe v w = if wlab v = wlab w then 2 * wU v (wloc w) - ∑ i ∈ rg (wcnt (wlab v)), wU v i * ∑ j ∈ rg (wcnt (wlab w)), wRN (widx (wlab w) i) (widx (wlab w) j) * wU w j else 0
  unfold wWe; split_ifs with l
  --> l : wlab v = wlab w  ⊢ wWt v (wloc w) = …
  · simp only [wWt, l, (F_wPt.1 w (by omega)).2.2, h, if_true]; refine congrArg _ (sc fun i a => ?_)
    --> i : ℕ;  a : i < wcnt (wlab w)
    --> ⊢ wU v i * wRU w i = wU v i * ∑ j ∈ rg (wcnt (wlab w)), wRN (widx (wlab w) i) (widx (wlab w) j) * wU w j
    rw [wRU, if_pos a]; /-> ⊢ wU v i * ∑ j ∈ rg (wcnt (wlab w)), wRb (wlab w) i j * wU w j = … -/ exact congrArg _ (sc fun j b => by rw [wRb, if_pos ⟨a,b⟩])
  --> l : ¬wlab v = wlab w  ⊢ 0 = 0
  · rfl
lemma zQPS : PS (lM*lM) (fl lM zQ) := gps4 (A := zQZ) fun x => (gps F_zPt zQr zQL x).trans_eq (qf_cg fun u a v b => by
  --> ⊢ (if zlab u = zlab v then ∑ l ∈ rg (zQr (zlab u)), zQL u l * zQL (zidx (zlab u) (zloc v)) l else 0) = zQZ u v
  unfold zQZ; split_ifs with l m
  --> l : zlab u = zlab v;  m : zloc v ≤ zloc u
  --> ⊢ ∑ l ∈ rg (zQr (zlab u)), zQL u l * zQL (zidx (zlab u) (zloc v)) l = zQt u (zloc v)
  · simp only [zQt, m, if_true]
  --> l : zlab u = zlab v;  m : ¬zloc v ≤ zloc u
  --> ⊢ ∑ l ∈ rg (zQr (zlab u)), zQL u l * zQL (zidx (zlab u) (zloc v)) l = zQt v (zloc u)
  · simp only [zQt, if_pos (le_of_not_ge m)]; rw [l, (F_zPt.1 v b).2.2, ← l, (F_zPt.1 u a).2.2]; /-> ⊢ ∑ l ∈ rg (zQr (zlab u)), zQL u l * zQL v l = ∑ l ∈ rg (zQr (zlab u)), zQL v l * zQL u l -/ exact sc fun _ _ => mul_comm ..
  --> l : ¬zlab u = zlab v  ⊢ 0 = 0
  · rfl)
lemma zAPS : PS (lM*lM) (fl lM zA) := gps4 (A := zAZ) fun x => (gps F_zPt zAr zAL x).trans_eq (qf_cg fun u a v b => by
  --> ⊢ (if zlab u = zlab v then ∑ l ∈ rg (zAr (zlab u)), zAL u l * zAL (zidx (zlab u) (zloc v)) l else 0) = zAZ u v
  unfold zAZ; split_ifs with l m
  --> l : zlab u = zlab v;  m : zloc v ≤ zloc u
  --> ⊢ ∑ l ∈ rg (zAr (zlab u)), zAL u l * zAL (zidx (zlab u) (zloc v)) l = zAt u (zloc v)
  · simp only [zAt, m, if_true]
  --> l : zlab u = zlab v;  m : ¬zloc v ≤ zloc u
  --> ⊢ ∑ l ∈ rg (zAr (zlab u)), zAL u l * zAL (zidx (zlab u) (zloc v)) l = zAt v (zloc u)
  · simp only [zAt, if_pos (le_of_not_ge m)]; rw [l, (F_zPt.1 v b).2.2, ← l, (F_zPt.1 u a).2.2]; /-> ⊢ ∑ l ∈ rg (zAr (zlab u)), zAL u l * zAL v l = ∑ l ∈ rg (zAr (zlab u)), zAL v l * zAL u l -/ exact sc fun _ _ => mul_comm ..
  --> l : ¬zlab u = zlab v  ⊢ 0 = 0
  · rfl)
lemma zBPS : PS (lM*lM) (fl lM zB) := gps4 (A := zBZ) fun x => (gps F_zPt zBr zBL x).trans_eq (qf_cg fun u a v b => by
  --> ⊢ (if zlab u = zlab v then ∑ l ∈ rg (zBr (zlab u)), zBL u l * zBL (zidx (zlab u) (zloc v)) l else 0) = zBZ u v
  unfold zBZ; split_ifs with l m
  --> l : zlab u = zlab v;  m : zloc v ≤ zloc u
  --> ⊢ ∑ l ∈ rg (zBr (zlab u)), zBL u l * zBL (zidx (zlab u) (zloc v)) l = zBt u (zloc v)
  · simp only [zBt, m, if_true]
  --> l : zlab u = zlab v;  m : ¬zloc v ≤ zloc u
  --> ⊢ ∑ l ∈ rg (zBr (zlab u)), zBL u l * zBL (zidx (zlab u) (zloc v)) l = zBt v (zloc u)
  · simp only [zBt, if_pos (le_of_not_ge m)]; rw [l, (F_zPt.1 v b).2.2, ← l, (F_zPt.1 u a).2.2]; /-> ⊢ ∑ l ∈ rg (zBr (zlab u)), zBL u l * zBL v l = ∑ l ∈ rg (zBr (zlab u)), zBL v l * zBL u l -/ exact sc fun _ _ => mul_comm ..
  --> l : ¬zlab u = zlab v  ⊢ 0 = 0
  · rfl)
theorem low3 (Ψ : FS XX 9) : zE * ip (mX LL) Ψ Ψ ≤ P2 lM lh (R1 (mX LL) (sob lohb) Ψ) + P4 lM wW (R2 (mX LL) (sob lohb) Ψ) :=
  sdp (mX LL) (sob lohb) (soo LL lohb lon) (W := wW) (h := lh) (Y := zY) (f := zf) zQPS zAPS zBPS F_z0.2 F_z0.1 (Pt.ps (A := zD) F_zPt F_z1 F_z2) F_z3 Ψ
end

end
end
section
open MeasureTheory Finset
set_option maxHeartbeats 1000000
noncomputable section
open Numerics
section
variable [HF]
theorem lower {ψ} (s : SY.IsState ψ) : zlo ≤ SY.energy ψ := by
  have c := apr.1
  --> c : Continuous rw1
  have a := lowE (c := EN - zlo) lohb (UUc fuA.1) (by fun_prop) (fun l => lcb lphb lN (lk l)) low1 low2 (fun Ψ => by
    --> Ψ : ↥(FS XX 9)
    --> ⊢ 0 ≤ (EN - zlo + 9 * -nlam) * ((ip (mX LL)) Ψ) Ψ + P2 lM lh (R1 (mX LL) ⋯ Ψ) + P4 lM wW (R2 (mX LL) ⋯ Ψ)
    have : zlo ≤ EN - 9*nlam + zE := F_z4
    linarith [low3 Ψ, mul_le_mul_of_nonneg_right this (ipp (mX LL) Ψ)]) s
  --> a : 0 ≤ En LL lka (VV (UU fuS) (fun x y => rw1 ‖x - y‖) (EN - zlo)) ψ
  have b := cmpE s LLe (.inr rfl) (by rw [neg_neg]; exact fuA) apr zlo
  --> b : -1 * (SY.energy ψ - zlo - En LL (1 / 2 + -1 * (44 * fud + 18 * 0)) (VS fuS rw1 (EN - zlo)) ψ) ≤ 0
  unfold lka at a; unfold VS at b; /-> a : 0 ≤ En LL (1 / 2 + -1 * (44 * fud + 18 * 0)) (VV (UU fuS) (fun x y => rw1 ‖x - y‖) (EN - zlo)) ψ;  b : -1 * (SY.energy ψ - zlo - En LL (1 / 2 + -1 * (44 * fud + 18 * 0)) (VV (UU fuS) (fun x y => rw1 ‖x - y‖) (EN - zlo)) ψ) ≤ 0 -/ linarith
theorem both : zlo ≤ quantity ∧ quantity < uhi := by
  obtain ⟨ψ, s, h⟩ := upper
  --> ψ : (Fin 9 → Space) → ℝ;  s : SY.IsState ψ;  h : SY.energy ψ < uhi
  have l : ∀ e ∈ SY.energy '' {ψ | SY.IsState ψ}, zlo ≤ e := by rintro _ ⟨φ, s, rfl⟩; /-> φ : (Fin 9 → Space) → ℝ;  s : φ ∈ {ψ | SY.IsState ψ}  ⊢ zlo ≤ SY.energy φ -/ exact lower s
  exact ⟨le_csInf ⟨_, ψ, s, rfl⟩ l, (csInf_le ⟨_, l⟩ ⟨ψ, s, rfl⟩).trans_lt h⟩
end

end
end
theorem main : Facts → Claim (-39.19945) ∧ ¬Claim (-38.8765) := by
  intro h
  --> h : Facts
  haveI : HF := ⟨h⟩
  exact ⟨F_fin.1.trans both.1, not_le.2 (both.2.trans_le F_fin.2)⟩
```
